# Exponential moment of the longest common subsequence: bounds proved in Lean

## Problem

Take two independent, uniformly random words of length n over an alphabet of three letters, and let C(n) be the length of their longest common subsequence. The number is the limit of log E[4^C(n)] / n, with the natural logarithm. Such moments govern how unlikely it is that two unrelated sequences align well.

## Result

The exact value is between 1.0176960263 and 1.0176962092. The gap is 1.8e-7 of its size. This result is probabilistic: some of the numerical facts use random numbers, and the proof shows that the chance of a false bound passing is at most 10⁻⁹.

## The claim in Lean 4

```lean
import Mathlib

namespace Problem

noncomputable section

/-- The length of a longest common subsequence. A sublist needn't be contiguous. -/
def longestCommon (x y : List (Fin 3)) : ℕ :=
  (x.sublists.toFinset ∩ y.sublists.toFinset).sup List.length

def moment (n : ℕ) : ℝ :=
  (∑ x : Fin n → Fin 3, ∑ y : Fin n → Fin 3,
    (4 : ℝ) ^ longestCommon (List.ofFn x) (List.ofFn y)) / 9 ^ n

end

end Problem

noncomputable def value : ℝ :=
  Filter.limsup (fun n : ℕ => Real.log (Problem.moment n) / (n : ℝ)) Filter.atTop

def Lower (b : ℝ) : Prop := b ≤ value

def Upper (b : ℝ) : Prop := value ≤ b
```

## Numerical facts for the lower bound

The proof assumes some finite numerical facts, as the proposition `Facts`, with their definitions in the namespace `Numerics`. They were checked in ball arithmetic by a generated program, which isn't shown.

Some assertions are random. `Passes d` says that those hold for a draw `d` of independent uniform numbers, whose law is `Chance.law`. Of them, `Facts` says only that they hold with probability above 10⁻⁹.

## Proof for the lower bound

Comments that start with `-->` or `/->` are Lean's own output: what is new in the first goal and its hypotheses before the next tactic, apart from very long entries. In them, … is a subterm that hasn't changed since that goal or hypothesis was last shown.

```lean
section -- Common.Fast


/-! Support for the equations that `tools/fast.py` generates. -/

namespace Bits

theorem and_base (x y : ℕ) : x / 1 % 2 * (y / 1 % 2) % 2 * 1 = (x &&& y) % 2 := by
  have h : (x &&& y) % 2 = 1 ↔ _ := Nat.and_mod_two_eq_one
  --> h : (x &&& y) % 2 = 1 ↔ x % 2 = 1 ∧ y % 2 = 1
  rcases Nat.mod_two_eq_zero_or_one x with hx | hx <;> simp only [Nat.div_one, hx] <;> omega

theorem and_step {x y s q : ℕ} (k p : ℕ) (hp : p = 2 ^ k) (hq : q = 2 ^ (k + 1)) (h : s = (x &&& y) % p) :
    s % p + x / p % 2 * (y / p % 2) % 2 * p = (x &&& y) % q := by
  subst hp hq h
  --> ⊢ (x &&& y) % 2 ^ k % 2 ^ k + x / 2 ^ k % 2 * (y / 2 ^ k % 2) % 2 * 2 ^ k = (x &&& y) % 2 ^ (k + 1)
  rw [Nat.mod_pow_succ, Nat.and_div_two_pow, ← and_base]
  --> ⊢ … = (x &&& y) % 2 ^ k + 2 ^ k * (x / 2 ^ k / 1 % 2 * (y / 2 ^ k / 1 % 2) % 2 * 1)
  simp [mul_comm]

theorem xor_add_and (x y : ℕ) : (x ^^^ y) + 2 * (x &&& y) = x + y := by
  induction x using Nat.strong_induction_on generalizing y with | _ x ih =>
  --> ih : ∀ m < x, ∀ (y : ℕ), (m ^^^ y) + 2 * (m &&& y) = m + y
  rcases Nat.eq_zero_or_pos x with rfl | hx
  --> ih : ∀ m < 0, ∀ (y : ℕ), (m ^^^ y) + 2 * (m &&& y) = m + y  ⊢ (0 ^^^ y) + 2 * (0 &&& y) = 0 + y
  · simp
  --> hx : x > 0
  have h := ih (x / 2) (by omega) (y / 2)
  --> h : (x / 2 ^^^ y / 2) + 2 * (x / 2 &&& y / 2) = x / 2 + y / 2
  rw [← Nat.xor_div_two, ← Nat.and_div_two] at h
  --> h : (x ^^^ y) / 2 + 2 * ((x &&& y) / 2) = x / 2 + y / 2
  have h1 : (x &&& y) % 2 = 1 ↔ _ := Nat.and_mod_two_eq_one
  --> h1 : (x &&& y) % 2 = 1 ↔ x % 2 = 1 ∧ y % 2 = 1
  have h2 : (x ^^^ y) % 2 = 1 ↔ _ := Nat.xor_mod_two_eq_one
  --> h2 : (x ^^^ y) % 2 = 1 ↔ ¬(x % 2 = 1 ↔ y % 2 = 1)
  omega

theorem or_add_and (x y : ℕ) : (x ||| y) + (x &&& y) = x + y := by
  induction x using Nat.strong_induction_on generalizing y with | _ x ih =>
  --> ih : ∀ m < x, ∀ (y : ℕ), (m ||| y) + (m &&& y) = m + y
  rcases Nat.eq_zero_or_pos x with rfl | hx
  --> ih : ∀ m < 0, ∀ (y : ℕ), (m ||| y) + (m &&& y) = m + y  ⊢ (0 ||| y) + (0 &&& y) = 0 + y
  · simp
  --> hx : x > 0
  have h := ih (x / 2) (by omega) (y / 2)
  --> h : (x / 2 ||| y / 2) + (x / 2 &&& y / 2) = x / 2 + y / 2
  rw [← Nat.or_div_two, ← Nat.and_div_two] at h
  --> h : (x ||| y) / 2 + (x &&& y) / 2 = x / 2 + y / 2
  have h1 : (x &&& y) % 2 = 1 ↔ _ := Nat.and_mod_two_eq_one
  --> h1 : (x &&& y) % 2 = 1 ↔ x % 2 = 1 ∧ y % 2 = 1
  have h2 : (x ||| y) % 2 = 1 ↔ _ := Nat.or_mod_two_eq_one
  --> h2 : (x ||| y) % 2 = 1 ↔ x % 2 = 1 ∨ y % 2 = 1
  omega

theorem band_eq {a f b : ℕ → ℕ → ℕ} (ha : ∀ x y, a x y = (x &&& y) % 2 ^ 64)
    (hf : ∀ x y, f x y = if x = 0 then 0 else x % 2 * (y % 2) + 2 * f (x / 2) (y / 2))
    (hb : ∀ x y, b x y = if x ≤ 18446744073709551615 then a x y else f x y) : b = HAnd.hAnd := by
  have slow (x y : ℕ) : f x y = x &&& y := by
    induction x using Nat.strong_induction_on generalizing y with | _ x ih =>
    --> ih : ∀ m < x, ∀ (y : ℕ), f m y = m &&& y
    rw [hf]
    --> ⊢ (if x = 0 then 0 else x % 2 * (y % 2) + 2 * f (x / 2) (y / 2)) = x &&& y
    split_ifs with hx
    --> hx : x = 0  ⊢ 0 = x &&& y
    · simp [hx]
    --> hx : ¬x = 0  ⊢ x % 2 * (y % 2) + 2 * f (x / 2) (y / 2) = x &&& y
    rw [ih _ (by omega), ← Nat.and_div_two]
    --> ⊢ x % 2 * (y % 2) + 2 * ((x &&& y) / 2) = x &&& y
    have h : (x &&& y) % 2 = 1 ↔ _ := Nat.and_mod_two_eq_one
    --> h : (x &&& y) % 2 = 1 ↔ x % 2 = 1 ∧ y % 2 = 1
    rcases Nat.mod_two_eq_zero_or_one x with hx | hx <;> rw [hx] <;> omega
  ext x y
  --> x y : ℕ  ⊢ b x y = x &&& y
  have : x &&& y ≤ x := Nat.and_le_left
  rw [hb, ha, slow]
  --> ⊢ (if x ≤ 18446744073709551615 then (x &&& y) % 2 ^ 64 else x &&& y) = x &&& y
  split_ifs <;> omega

theorem bor_eq {a b : ℕ → ℕ → ℕ} (ha : a = HAnd.hAnd)
    (hb : ∀ x y, b x y = if x ≤ 18446744073709551615 ∧ y ≤ 18446744073709551615 then
      18446744073709551615 - a (18446744073709551615 - x) (18446744073709551615 - y) else x + y - a x y) :
    b = HOr.hOr := by
  ext x y
  --> x y : ℕ  ⊢ b x y = x ||| y
  rw [hb, ha]
  --> ⊢ (if x ≤ 18446744073709551615 ∧ y ≤ 18446744073709551615 then 18446744073709551615 - (18446744073709551615 - x &&& 18446744073709551615 - y) else x + y - (x &&& y)) = x ||| y
  split_ifs with h
  --> h : x ≤ 18446744073709551615 ∧ y ≤ 18446744073709551615
  --> ⊢ 18446744073709551615 - (18446744073709551615 - x &&& 18446744073709551615 - y) = x ||| y
  · have e : ∀ u v : BitVec 64, ~~~(~~~u &&& ~~~v) = u ||| v := by simp [BitVec.not_and]
    have hx : x < 2 ^ 64 := by omega
    have hy : y < 2 ^ 64 := by omega
    simpa using congrArg BitVec.toNat (e (.ofNatLT x hx) (.ofNatLT y hy))
  --> h : ¬(x ≤ 18446744073709551615 ∧ y ≤ 18446744073709551615)  ⊢ x + y - (x &&& y) = x ||| y
  · have := or_add_and x y
    --> this : (x ||| y) + (x &&& y) = x + y
    omega

theorem bxor_eq {a b : ℕ → ℕ → ℕ} (ha : a = HAnd.hAnd) (hb : ∀ x y, b x y = x - a x y + (y - a x y)) :
    b = HXor.hXor := by
  ext x y
  --> x y : ℕ  ⊢ b x y = x ^^^ y
  have := xor_add_and x y
  --> this : (x ^^^ y) + 2 * (x &&& y) = x + y
  have : x &&& y ≤ x := Nat.and_le_left
  have : x &&& y ≤ y := Nat.and_le_right
  rw [hb, ha]
  --> ⊢ x - (x &&& y) + (y - (x &&& y)) = x ^^^ y
  omega

section
variable {α : Type} {a b r : α} {c j k : ℕ}

theorem guard_on (hc : c = j) (h : Nat.beq j k = true) (e : a = r) : (if c = k then a else b) = r := by
  rw [if_pos (hc.trans (Nat.eq_of_beq_eq_true h)), e]

theorem guard_off (hc : c = j) (h : Nat.beq j k = false) (e : b = r) : (if c = k then a else b) = r := by
  rw [if_neg (hc ▸ Nat.ne_of_beq_eq_false h), e]

theorem guard_cache (h : c = j) : c - 0 = j := h

theorem guard_fuel (hc : ¬c = 0) (h : j = c - 1) (e : r = if j < c then a else b) : r = a := by
  rw [e, if_pos (by omega)]

theorem guard_sure (p : Prop) [Decidable p] (h : decide p = true) (e : r = if p then a else b) : r = a :=
  e.trans (if_pos (of_decide_eq_true h))

theorem guard_split (p : Prop) [Decidable p] (h : c = if p then j else k)
    (ha : p → c = j → r = a) (hb : ¬p → c = k → r = b) : r = if p then a else b := by
  split_ifs at h ⊢ with hp
  --> hp : p;  h : c = j  ⊢ r = a
  exacts [ha hp h, hb hp h]

end

open Lean Meta Elab Tactic

/-- `Eq.refl` for the left side of an equation. Only the kernel checks that it fits. -/
def reflFor (e : Expr) : MetaM Expr := do
  let some (α, a, _) := e.cleanupAnnotations.eq? | throwError "not an equation"
  return mkApp2 (.const ``Eq.refl [1]) α a

elab "kernel_rfl" : tactic => liftMetaFinishingTactic fun g => do
  g.assign (← reflFor (← instantiateMVars (← g.getType)))

elab "kernel_trans " t:term : tactic => withMainContext do
  let h ← instantiateMVars (← elabTerm t none)
  liftMetaTactic1 fun g => do
    let some (α, a, b) := (← inferType h).eq? | throwError "not an equation"
    let some (_, _, c) := (← instantiateMVars (← g.getType)).cleanupAnnotations.eq? | throwError "not an equation"
    let rest ← mkFreshExprSyntheticOpaqueMVar (mkApp3 (.const ``Eq [1]) α b c)
    g.assign (mkApp6 (.const ``Eq.trans [1]) α a b c h rest)
    return rest.mvarId!

/-- A term of a flattened loop, its value on one path, and a proof that they are equal. -/
structure Known where
  (flat value proof : Expr)
  deriving Inhabited

def slot : Expr → Option ℕ
  | .fvar ⟨.num `zv i⟩ | .fvar ⟨.num `zc i⟩ => i
  | _ => none

def slots (known : Array Known) (e : Expr) : Expr × Array Known :=
  let xs := ((collectFVars {} e).fvarIds.map Expr.fvar).filter (slot · |>.isSome)
  (e.abstract xs, xs.map fun x => known[(slot x).get!]!)

def flat (known : Array Known) (e : Expr) : Expr :=
  let (body, xs) := slots known e
  body.instantiateRev (xs.map (·.flat))

partial def follow (known : Array Known) (α e : Expr) : Known := Id.run do
  if let some i := slot e then return known[i]!
  if let (``ite, #[_, mkApp3 _ _ (.fvar ⟨.num `zc i⟩) k, _, a, b]) := e.getAppFnArgs then
    let c := known[i]!
    let hit := c.value == k
    let r := follow known α (if hit then a else b)
    return ⟨flat known e, r.value, mkAppN (.const (if hit then ``guard_on else ``guard_off) [])
      #[α, flat known a, flat known b, r.value, c.flat, c.value, k, c.proof, if hit then reflBoolTrue else reflBoolFalse, r.proof]⟩
  let (body, xs) := slots known e.headBeta.headBeta
  let f := xs.foldl (fun b _ => .lam `x Nat.mkType b .default) body
  let mut β := xs.foldl (fun b _ => .forallE `x Nat.mkType b .default) α
  let mut r : Known := ⟨f, f, mkApp2 (.const ``Eq.refl [1]) β f⟩
  for x in xs do
    β := β.bindingBody!
    r := ⟨r.flat.app x.flat, r.value.app x.value,
      mkAppN (.const ``congr [1, 1]) #[Nat.mkType, β, r.flat, r.value, x.flat, x.value, r.proof, x.proof]⟩
  return ⟨r.flat.headBeta, r.value.headBeta, r.proof⟩

/-- Skips a test `0 = 0 ∧ …` that only misleads g++. -/
def sure (e : Expr) : Expr :=
  if let (``ite, #[_, mkApp2 (.const ``And _) (mkApp3 (.const ``Eq _) _ x y) _, _, a, _]) := e.getAppFnArgs then if x == y then a else e else e

/-- Follows every path through the assignments. `fuel` is the hypothesis from the first test. -/
partial def paths (lets : Array (Name × Expr)) (α last : Expr) (known : Array Known) (fuel : Option Expr) : MetaM Known := do
  if let some c := known.back?.filter fun _ => lets[known.size - 1]!.1 == `zc then
    if let (``ite, #[_, p, inst, j, k]) := c.value.getAppFnArgs then
      let side (p j : Expr) : MetaM Known :=
        withLocalDeclD `h p fun h => withLocalDeclD `e (mkNatEq c.flat j) fun e => do
          let r ← paths lets α last (known.pop.push ⟨c.flat, j, e⟩) (fuel.getD h)
          return { r with proof := ← mkLambdaFVars #[h, e] r.proof }
      let a ← side p j
      let b ← side (mkNot p) k
      return ⟨a.flat, mkApp5 (.const ``ite [1]) α p inst a.value b.value,
        mkAppN (.const ``guard_split []) #[α, a.value, b.value, a.flat, c.flat, j, k, p, inst, c.proof, a.proof, b.proof]⟩
  if let some (_, e) := lets[known.size]? then
    let r := follow known Nat.mkType ((← delta? (e.getArg! 4)).get!.letBody!)
    return ← paths lets α last (known.push ⟨flat known e, r.value, mkApp3 (.const ``guard_cache []) (flat known (e.getArg! 4)) r.value r.proof⟩) fuel
  let r := follow known α last
  let (``ite, #[_, mkApp4 _ _ _ j@(.app (.const `Numerics.zpred _) _) n, _, a, b]) := (sure r.value).getAppFnArgs | return r
  let skip (e h : Expr) := if sure e == e then h else
    mkAppN (.const ``guard_sure []) #[α, sure e, e.appArg!, r.flat, e.getArg! 1, e.getArg! 2, reflBoolTrue, h]
  return ⟨r.flat, sure a, skip a <| mkAppN (.const ``guard_fuel []) #[α, a, b, r.flat, n, j, fuel.get!, ← mkEqRefl j, skip r.value r.proof]⟩

partial def unflatten (α : Expr) (lets : Array (Name × Expr)) : Expr → MetaM Known
  | .letE x _ v b _ =>
    match [`zv, `zc].find? (x.toString.startsWith ·.toString) with
    | some kind => unflatten α (lets.push (kind, v)) (b.instantiate1 (.fvar ⟨.num kind lets.size⟩))
    | none => unflatten α lets (b.instantiate1 v).headBeta
  | last => paths lets α last #[] none

/-- One unfolding of a loop. Lean's own `eq_def` would take minutes to replay. -/
partial def unfoldLoop (e : Expr) : MetaM Known := do
  let some next ← delta? e | throwError "not a loop"
  let (``WellFounded.Nat.fix, args@#[_, _, _, F, x]) := next.getAppFnArgs | unfoldLoop next
  let self ← forallBoundedTelescope (← inferType (F.app x)).bindingDomain! (some 2) fun ys _ =>
    mkLambdaFVars ys (e.appFn!.app ys[0]!)
  let body ← withConfig ({ · with zeta := false, zetaUnused := false }) (whnfCore (mkApp2 F x self))
  let body ← Core.transform body (post := fun e => return .done <| match e.getAppFnArgs with
    | (``dite, #[α, p, inst, a, b]) => mkApp5 (.const ``ite [1]) α p inst (a.beta #[p]).headBeta (b.beta #[p])
    | _ => e.consumeMData)
  return ⟨e, body, mkAppN (.const ``WellFounded.Nat.fix_eq next.getAppFn.constLevels!) args⟩

/-- Proves that a flattened loop satisfies the natural equation. -/
elab "flat_rfl" : tactic => liftMetaFinishingTactic fun g => do
  let some (α, a, _) := (← instantiateMVars (← g.getType)).cleanupAnnotations.eq? | throwError "not an equation"
  let first ← unfoldLoop a
  let rest ← unflatten α #[] first.value
  g.assign (mkApp6 (.const ``Eq.trans [1]) α a rest.flat rest.value first.proof rest.proof)

end Bits

end

section -- Generated.Lower.Eqs



-- Generated by tools/fast.py.
theorem E.zand (x y : ℕ) : Numerics.zand x y = (x &&& y) % 2 ^ 64 :=
  (by kernel_rfl : Numerics.zand x y = _).trans
    (Bits.and_step 63 9223372036854775808 rfl rfl (Bits.and_step 62 4611686018427387904 rfl rfl (Bits.and_step 61 2305843009213693952 rfl rfl (Bits.and_step 60 1152921504606846976 rfl rfl (Bits.and_step 59 576460752303423488 rfl rfl (Bits.and_step 58 288230376151711744 rfl rfl (Bits.and_step 57 144115188075855872 rfl rfl (Bits.and_step 56 72057594037927936 rfl rfl (Bits.and_step 55 36028797018963968 rfl rfl (Bits.and_step 54 18014398509481984 rfl rfl (Bits.and_step 53 9007199254740992 rfl rfl (Bits.and_step 52 4503599627370496 rfl rfl (Bits.and_step 51 2251799813685248 rfl rfl (Bits.and_step 50 1125899906842624 rfl rfl (Bits.and_step 49 562949953421312 rfl rfl (Bits.and_step 48 281474976710656 rfl rfl (Bits.and_step 47 140737488355328 rfl rfl (Bits.and_step 46 70368744177664 rfl rfl (Bits.and_step 45 35184372088832 rfl rfl (Bits.and_step 44 17592186044416 rfl rfl (Bits.and_step 43 8796093022208 rfl rfl (Bits.and_step 42 4398046511104 rfl rfl (Bits.and_step 41 2199023255552 rfl rfl (Bits.and_step 40 1099511627776 rfl rfl (Bits.and_step 39 549755813888 rfl rfl (Bits.and_step 38 274877906944 rfl rfl (Bits.and_step 37 137438953472 rfl rfl (Bits.and_step 36 68719476736 rfl rfl (Bits.and_step 35 34359738368 rfl rfl (Bits.and_step 34 17179869184 rfl rfl (Bits.and_step 33 8589934592 rfl rfl (Bits.and_step 32 4294967296 rfl rfl (Bits.and_step 31 2147483648 rfl rfl (Bits.and_step 30 1073741824 rfl rfl (Bits.and_step 29 536870912 rfl rfl (Bits.and_step 28 268435456 rfl rfl (Bits.and_step 27 134217728 rfl rfl (Bits.and_step 26 67108864 rfl rfl (Bits.and_step 25 33554432 rfl rfl (Bits.and_step 24 16777216 rfl rfl (Bits.and_step 23 8388608 rfl rfl (Bits.and_step 22 4194304 rfl rfl (Bits.and_step 21 2097152 rfl rfl (Bits.and_step 20 1048576 rfl rfl (Bits.and_step 19 524288 rfl rfl (Bits.and_step 18 262144 rfl rfl (Bits.and_step 17 131072 rfl rfl (Bits.and_step 16 65536 rfl rfl (Bits.and_step 15 32768 rfl rfl (Bits.and_step 14 16384 rfl rfl (Bits.and_step 13 8192 rfl rfl (Bits.and_step 12 4096 rfl rfl (Bits.and_step 11 2048 rfl rfl (Bits.and_step 10 1024 rfl rfl (Bits.and_step 9 512 rfl rfl (Bits.and_step 8 256 rfl rfl (Bits.and_step 7 128 rfl rfl (Bits.and_step 6 64 rfl rfl (Bits.and_step 5 32 rfl rfl (Bits.and_step 4 16 rfl rfl (Bits.and_step 3 8 rfl rfl (Bits.and_step 2 4 rfl rfl (Bits.and_step 1 2 rfl rfl (Bits.and_base x y))))))))))))))))))))))))))))))))))))))))))))))))))))))))))))))))
theorem E.band : Numerics.band = HAnd.hAnd :=
  Bits.band_eq E.zand (f := Numerics.zslow) Numerics.zslow.eq_def (by intros; /-> x✝ y✝ : ℕ  ⊢ Numerics.band x✝ y✝ = if x✝ ≤ 18446744073709551615 then Numerics.zand x✝ y✝ else Numerics.zslow x✝ y✝ -/ kernel_rfl)
theorem E.bor : Numerics.bor = HOr.hOr := Bits.bor_eq E.band (by intros; /-> x✝ y✝ : ℕ  ⊢ Numerics.bor x✝ y✝ = if x✝ ≤ 18446744073709551615 ∧ y✝ ≤ 18446744073709551615 then 18446744073709551615 - Numerics.band (18446744073709551615 - x✝) (18446744073709551615 - y✝) else x✝ + y✝ - Numerics.band x✝ y✝ -/ kernel_rfl)
theorem E.bxor : Numerics.bxor = HXor.hXor := Bits.bxor_eq E.band (by intros; /-> x✝ y✝ : ℕ  ⊢ Numerics.bxor x✝ y✝ = x✝ - Numerics.band x✝ y✝ + (y✝ - Numerics.band x✝ y✝) -/ kernel_rfl)

-- Left out here: 22 repetitive declarations (pick, Kchoose, move, …, game).
namespace Lcs
open List Filter

abbrev Word := List (Fin 3)

noncomputable def L (x y : Word) : ℕ := Problem.longestCommon x y

theorem le_L {s x y : Word} (hx : s <+ x) (hy : s <+ y) : s.length ≤ L x y :=
  Finset.le_sup (s := x.sublists.toFinset ∩ y.sublists.toFinset) (f := List.length) (by simp [hx, hy])

theorem exists_L (x y : Word) : ∃ s, s <+ x ∧ s <+ y ∧ L x y = s.length := by
  obtain ⟨s, hs, e⟩ := Finset.exists_mem_eq_sup (x.sublists.toFinset ∩ y.sublists.toFinset) ⟨[], by simp⟩ List.length
  --> s : List (Fin 3);  hs : s ∈ (sublists x).toFinset ∩ (sublists y).toFinset
  --> e : ((sublists x).toFinset ∩ (sublists y).toFinset).sup length = s.length
  simp only [Finset.mem_inter, mem_toFinset, mem_sublists] at hs
  --> hs : s <+ x ∧ s <+ y
  exact ⟨s, hs.1, hs.2, e⟩

theorem L_comm (x y : Word) : L x y = L y x := by
  unfold L Problem.longestCommon
  --> ⊢ ((sublists x).toFinset ∩ (sublists y).toFinset).sup length = ((sublists y).toFinset ∩ (sublists x).toFinset).sup length
  rw [Finset.inter_comm]

theorem L_mono {x y x' y' : Word} (hx : x <+ x') (hy : y <+ y') : L x y ≤ L x' y' := by
  obtain ⟨s, a, b, e⟩ := exists_L x y
  --> s : List (Fin 3);  a : s <+ x;  b : s <+ y;  e : L x y = s.length
  exact e ▸ le_L (a.trans hx) (b.trans hy)

theorem L_le_left (x y : Word) : L x y ≤ x.length := by
  obtain ⟨s, a, -, e⟩ := exists_L x y
  --> s : List (Fin 3);  a : s <+ x;  e : L x y = s.length
  exact e ▸ a.length_le

theorem L_le_right (x y : Word) : L x y ≤ y.length := L_comm y x ▸ L_le_left y x

@[simp] theorem L_nil_left (y : Word) : L [] y = 0 := Nat.le_zero.1 (L_le_left [] y)

@[simp] theorem L_nil_right (x : Word) : L x [] = 0 := Nat.le_zero.1 (L_le_right x [])

theorem L_append (x y x' y' : Word) : L x y + L x' y' ≤ L (x ++ x') (y ++ y') := by
  obtain ⟨s, a, b, e⟩ := exists_L x y
  --> s : List (Fin 3);  a : s <+ x;  b : s <+ y;  e : L x y = s.length
  obtain ⟨s', a', b', e'⟩ := exists_L x' y'
  --> s' : List (Fin 3);  a' : s' <+ x';  b' : s' <+ y';  e' : L x' y' = s'.length
  simpa [e, e'] using le_L (a.append a') (b.append b')

theorem L_cons_cons_le (c c' : Fin 3) (x y : Word) : L (c :: x) (c' :: y) ≤ L x y + 1 := by
  obtain ⟨s, a, b, e⟩ := exists_L (c :: x) (c' :: y)
  --> s : List (Fin 3);  a : s <+ c :: x;  b : s <+ c' :: y;  e : L (c :: x) (c' :: y) = s.length
  simpa [e] using le_L a.tail b.tail

@[simp] theorem L_cons_same (c : Fin 3) (x y : Word) : L (c :: x) (c :: y) = L x y + 1 := by
  obtain ⟨s, a, b, e⟩ := exists_L x y
  --> s : List (Fin 3);  a : s <+ x;  b : s <+ y;  e : L x y = s.length
  exact le_antisymm (L_cons_cons_le ..) (e ▸ le_L (a.cons_cons c) (b.cons_cons c))

theorem le_L_cons_left (c : Fin 3) (x y : Word) : L x y ≤ L (c :: x) y := L_mono (by simp) (by simp)

theorem le_L_cons_right (c : Fin 3) (x y : Word) : L x y ≤ L x (c :: y) := L_mono (by simp) (by simp)

theorem L_cons_left_le (c : Fin 3) (x y : Word) : L (c :: x) y ≤ L x y + 1 :=
  (le_L_cons_right c ..).trans (L_cons_cons_le ..)

theorem L_cons_right_le (c : Fin 3) (x y : Word) : L x (c :: y) ≤ L x y + 1 :=
  (le_L_cons_left c ..).trans (L_cons_cons_le ..)

theorem L_cons_ne {c c' : Fin 3} (h : c ≠ c') (x y : Word) :
    L (c :: x) (c' :: y) = max (L x (c' :: y)) (L (c :: x) y) := by
  refine le_antisymm ?_ (max_le (le_L_cons_left ..) (le_L_cons_right ..))
  --> ⊢ L (c :: x) (c' :: y) ≤ max (L x (c' :: y)) (L (c :: x) y)
  obtain ⟨s, a, b, e⟩ := exists_L (c :: x) (c' :: y)
  --> s : List (Fin 3);  a : s <+ c :: x;  b : s <+ c' :: y;  e : L (c :: x) (c' :: y) = s.length
  rw [e]
  --> ⊢ s.length ≤ max (L x (c' :: y)) (L (c :: x) y)
  obtain a' | ⟨r, rfl, -⟩ := sublist_cons_iff.1 a
  --> a' : s <+ x
  · exact le_max_of_le_left (le_L a' b)
  --> r : List (Fin 3);  a : c :: r <+ c :: x;  b : c :: r <+ c' :: y
  --> e : L (c :: x) (c' :: y) = (c :: r).length  ⊢ (c :: r).length ≤ max (L x (c' :: y)) (L (c :: x) y)
  obtain b' | ⟨r', e', -⟩ := sublist_cons_iff.1 b
  --> b' : c :: r <+ y
  · exact le_max_of_le_right (le_L a b')
  --> r' : List (Fin 3);  e' : c :: r = c' :: r'
  · simp_all

/-- The words of length `n`. -/
def words (n : ℕ) : Finset Word := Finset.univ.image fun x : Fin n → Fin 3 => ofFn x

@[simp] theorem mem_words {n : ℕ} {x : Word} : x ∈ words n ↔ x.length = n := by
  simp only [words, Finset.mem_image, Finset.mem_univ, true_and]
  --> ⊢ (∃ a, ofFn a = x) ↔ length x = n
  exact ⟨by rintro ⟨f, rfl⟩; simp, by rintro rfl; /-> ⊢ ∃ a, ofFn a = x -/ exact ⟨x.get, ofFn_get x⟩⟩

@[simp] theorem words_zero : words 0 = {[]} := by ext; /-> a✝ : Word  ⊢ a✝ ∈ words 0 ↔ a✝ ∈ {[]} -/ simp

@[simp] theorem card_words (n : ℕ) : (words n).card = 3 ^ n := by
  simp [words, Finset.card_image_of_injective _ ofFn_injective]

variable {M : Type*} [AddCommMonoid M]

theorem sum_words (n : ℕ) (f : Word → M) : ∑ x ∈ words n, f x = ∑ x : Fin n → Fin 3, f (ofFn x) :=
  Finset.sum_image ofFn_injective.injOn

theorem sum_words_succ (n : ℕ) (f : Word → M) : ∑ x ∈ words (n + 1), f x = ∑ c, ∑ x ∈ words n, f (c :: x) := by
  simp only [sum_words]
  --> ⊢ ∑ x, f (ofFn x) = ∑ x, ∑ x_1, f (x :: ofFn x_1)
  rw [← (Fin.consEquiv fun _ => Fin 3).sum_comp, Fintype.sum_prod_type]
  --> ⊢ ∑ x, ∑ y, f (ofFn ((Fin.consEquiv fun x => Fin 3) (x, y))) = ∑ x, ∑ x_1, f (x :: ofFn x_1)
  simp

theorem sum_words_add (m n : ℕ) (f : Word → M) :
    ∑ x ∈ words (m + n), f x = ∑ x ∈ words m, ∑ x' ∈ words n, f (x ++ x') := by
  induction m generalizing f with
  --> ⊢ ∑ x ∈ words (0 + n), f x = ∑ x ∈ words 0, ∑ x' ∈ words n, f (x ++ x')
  | zero => simp
  --> ih : ∀ (f : Word → M), ∑ x ∈ words (m + n), f x = ∑ x ∈ words m, ∑ x' ∈ words n, f (x ++ x')
  --> ⊢ ∑ x ∈ words (m + 1 + n), f x = ∑ x ∈ words (m + 1), ∑ x' ∈ words n, f (x ++ x')
  | succ m ih => simp only [Nat.add_right_comm m 1, sum_words_succ, ih, cons_append]

noncomputable def Z (i j : ℕ) : ℝ := ∑ x ∈ words i, ∑ y ∈ words j, 4 ^ L x y

theorem moment_eq (n : ℕ) : Problem.moment n = Z n n / 9 ^ n := by
  simp only [Z, sum_words, Problem.moment, L]

theorem Z_comm (i j : ℕ) : Z i j = Z j i := by
  rw [Z, Z, Finset.sum_comm]; /-> ⊢ ∑ y ∈ words j, ∑ x ∈ words i, 4 ^ L x y = ∑ x ∈ words j, ∑ y ∈ words i, 4 ^ L x y -/ simp only [L_comm]

theorem pow_le_Z (i j : ℕ) : 3 ^ i * 3 ^ j ≤ Z i j :=
  le_trans (by simp) (Finset.sum_le_sum fun _ _ => Finset.sum_le_sum fun _ _ => one_le_pow₀ (by norm_num))

theorem Z_pos (i j : ℕ) : 0 < Z i j := lt_of_lt_of_le (by positivity) (pow_le_Z i j)

theorem Z_le_crude (i j : ℕ) : Z i j ≤ 3 ^ i * (3 ^ j * 4 ^ i) :=
  le_trans (Finset.sum_le_sum fun x hx => Finset.sum_le_sum fun y _ =>
    pow_le_pow_right₀ (by norm_num) ((L_le_left x y).trans (mem_words.1 hx).le)) (by simp)

theorem Z_mul_le (i j i' j' : ℕ) : Z i j * Z i' j' ≤ Z (i + i') (j + j') := by
  simp only [Z, sum_words_add, Finset.sum_mul_sum, ← pow_add]
  --> ⊢ ∑ x ∈ words i, ∑ x_1 ∈ words i', ∑ x_2 ∈ words j, ∑ x_3 ∈ words j', 4 ^ (L x x_2 + L x_1 x_3) ≤ ∑ x ∈ words i, ∑ x' ∈ words i', ∑ x_1 ∈ words j, ∑ x'_1 ∈ words j', 4 ^ L (x ++ x') (x_1 ++ x'_1)
  gcongr
  --> x✝² : Word;  a✝³ : x✝² ∈ words i;  x✝¹ : Word;  a✝² : x✝¹ ∈ words i';  x✝ : Word;  a✝¹ : x✝ ∈ words j
  --> x : Word;  a✝ : x ∈ words j'  ⊢ 1 ≤ 4
  · norm_num
  --> x✝² : Word;  a✝³ : x✝² ∈ words i;  x✝¹ : Word;  a✝² : x✝¹ ∈ words i';  x✝ : Word;  a✝¹ : x✝ ∈ words j
  --> x : Word;  a✝ : x ∈ words j'  ⊢ L x✝² x✝ + L x✝¹ x ≤ L (x✝² ++ x✝¹) (x✝ ++ x)
  · exact L_append ..

theorem Z_pow_le (i j k : ℕ) : Z i j ^ k ≤ Z (i * k) (j * k) := by
  induction k with
  --> ⊢ Z i j ^ 0 ≤ Z (i * 0) (j * 0)
  | zero => simp [Z]
  --> ih : Z i j ^ k ≤ Z (i * k) (j * k)  ⊢ Z i j ^ (k + 1) ≤ Z (i * (k + 1)) (j * (k + 1))
  | succ k ih => exact (mul_le_mul_of_nonneg_right ih (Z_pos i j).le).trans (Z_mul_le ..)

/-- The sequence whose limit is `value`. -/
noncomputable def rate (n : ℕ) : ℝ := Real.log (Problem.moment n) / n

theorem Z_eq_rate (n : ℕ) : Z n n = (9 * Real.exp (rate n)) ^ n := by
  obtain rfl | hn := n.eq_zero_or_pos
  --> ⊢ Z 0 0 = (9 * Real.exp (rate 0)) ^ 0
  · simp [Z]
  --> hn : n > 0
  have := Z_pos n n
  --> this : 0 < Z n n
  rw [mul_pow, ← Real.exp_nat_mul, rate, mul_div_cancel₀ _ (by positivity), moment_eq, Real.exp_log (by positivity)]
  --> ⊢ Z n n = 9 ^ n * (Z n n / 9 ^ n)
  field_simp

theorem rate_le_iff {n : ℕ} (hn : n ≠ 0) (u : ℝ) : rate n ≤ u ↔ Z n n ≤ (9 * Real.exp u) ^ n := by
  rw [Z_eq_rate, pow_le_pow_iff_left₀ (by positivity) (by positivity) hn]; /-> ⊢ rate n ≤ u ↔ 9 * Real.exp (rate n) ≤ 9 * Real.exp u -/ simp

theorem le_rate_iff {n : ℕ} (hn : n ≠ 0) (u : ℝ) : u ≤ rate n ↔ (9 * Real.exp u) ^ n ≤ Z n n := by
  rw [Z_eq_rate, pow_le_pow_iff_left₀ (by positivity) (by positivity) hn]; /-> ⊢ u ≤ rate n ↔ 9 * Real.exp u ≤ 9 * Real.exp (rate n) -/ simp

theorem rate_nonneg (n : ℕ) : 0 ≤ rate n := by
  obtain rfl | hn := eq_or_ne n 0
  --> ⊢ 0 ≤ rate 0
  · simp [rate]
  --> hn : n ≠ 0
  refine (le_rate_iff hn 0).2 (le_trans ?_ (pow_le_Z n n))
  --> ⊢ (9 * Real.exp 0) ^ n ≤ 3 ^ n * 3 ^ n
  rw [← mul_pow]; /-> ⊢ (9 * Real.exp 0) ^ n ≤ (3 * 3) ^ n -/ norm_num

theorem rate_le_log (n : ℕ) : rate n ≤ Real.log 4 := by
  obtain rfl | hn := eq_or_ne n 0
  --> ⊢ rate 0 ≤ Real.log 4
  · simpa [rate] using Real.log_nonneg (x := 4) (by norm_num)
  --> hn : n ≠ 0
  refine (rate_le_iff hn _).2 ((Z_le_crude n n).trans ?_)
  --> ⊢ 3 ^ n * (3 ^ n * 4 ^ n) ≤ (9 * Real.exp (Real.log 4)) ^ n
  rw [← mul_pow, ← mul_pow, Real.exp_log] <;> norm_num

theorem rate_le_value {n : ℕ} (hn : n ≠ 0) : rate n ≤ value := by
  refine le_limsup_of_frequently_le (frequently_atTop.2 fun k => ⟨n * (k + 1), ?_, ?_⟩) (isBoundedUnder_of ⟨_, rate_le_log⟩)
  --> k : ℕ  ⊢ k ≤ n * (k + 1)
  · nlinarith [Nat.pos_of_ne_zero hn]
  --> k : ℕ  ⊢ rate n ≤ Real.log (Problem.moment (n * (k + 1))) / ↑(n * (k + 1))
  · refine (le_rate_iff (by positivity) _).2 ?_
    --> ⊢ (9 * Real.exp (rate n)) ^ (n * (k + 1)) ≤ Z (n * (k + 1)) (n * (k + 1))
    rw [pow_mul, ← Z_eq_rate]
    --> ⊢ Z n n ^ (k + 1) ≤ Z (n * (k + 1)) (n * (k + 1))
    exact Z_pow_le ..

/-- For lower bounds on `value`. -/
theorem Z_le (i j : ℕ) : Z i j ≤ (3 * Real.exp (value / 2)) ^ (i + j) := by
  by_cases hn : i + j = 0
  --> hn : i + j = 0
  · simp_all [Z]
  --> hn : ¬i + j = 0
  refine le_of_sq_le_sq ?_ (by positivity)
  --> ⊢ Z i j ^ 2 ≤ ((3 * Real.exp (value / 2)) ^ (i + j)) ^ 2
  calc Z i j ^ 2 ≤ Z (i + j) (i + j) := by simpa [sq, Z_comm j i, add_comm j i] using Z_mul_le i j j i
    _ ≤ (9 * Real.exp value) ^ (i + j) := (rate_le_iff hn _).1 (rate_le_value hn)
    _ = _ := by rw [pow_right_comm, mul_pow 3, ← Real.exp_nat_mul]; /-> ⊢ (9 * Real.exp value) ^ (i + j) = (3 ^ 2 * Real.exp (↑2 * (value / 2))) ^ (i + j) -/ congr 2 <;> ring_nf

/-- For upper bounds on `value`. -/
theorem value_le {u C : ℝ} (h : ∀ n, Z n n ≤ C * (9 * Real.exp u) ^ n) : value ≤ u := by
  refine limsup_le_of_le (isCoboundedUnder_le_of_le _ rate_nonneg) (eventually_atTop.2 ⟨1, fun n hn => ?_⟩)
  --> n : ℕ;  hn : 1 ≤ n  ⊢ Real.log (Problem.moment n) / ↑n ≤ u
  refine (rate_le_iff (by omega) u).2 (not_lt.1 fun hlt => ?_)
  --> hlt : (9 * Real.exp u) ^ n < Z n n  ⊢ False
  obtain ⟨k, hk⟩ := pow_unbounded_of_one_lt C ((one_lt_div (by positivity)).2 hlt)
  --> k : ℕ;  hk : C < (Z n n / (9 * Real.exp u) ^ n) ^ k
  rw [div_pow, lt_div_iff₀ (by positivity), ← pow_mul] at hk
  --> hk : C * (9 * Real.exp u) ^ (n * k) < Z n n ^ k
  exact hk.not_ge ((Z_pow_le n n k).trans (h _))

end Lcs

end

section -- Low.Green


/-! Below the critical fugacity, every backward kernel on pairs of words has a finite Green function. -/

namespace Low
open Lcs ENNReal
open scoped NNReal

/-- Two words, last letter first. An action is also a pair: the letters that it adds. -/
abbrev Pair := Word × Word

def extend (a p : Pair) : Pair := (a.1 ++ p.1, a.2 ++ p.2)

def shape (a : Pair) : ℕ × ℕ := (a.1.length, a.2.length)

def size (a : Pair) : ℕ := a.1.length + a.2.length

theorem sum_children {r ρ : ℝ≥0∞} (h : r * ρ = 1) (f : Pair → ℕ × ℕ → ℝ≥0∞) :
    ∑' p, r ^ size p * ∑' a, f (extend a p) (shape a) ≤ ∑' p, r ^ size p * ∑' μ : ℕ × ℕ, ρ ^ (μ.1 + μ.2) * f p μ := by
  have inj : Function.Injective fun q : Pair × Pair => (extend q.2 q.1, shape q.2) := by
    rintro ⟨⟨x, y⟩, a, b⟩ ⟨⟨x', y'⟩, a', b'⟩ e
    --> x y a b x' y' a' b' : Word
    --> e : (fun q => (extend q.2 q.1, shape q.2)) ((x, y), a, b) = (fun q => (extend q.2 q.1, shape q.2)) ((x', y'), a', b')
    --> ⊢ ((x, y), a, b) = ((x', y'), a', b')
    simp only [extend, shape, Prod.mk.injEq] at e
    --> e : (a ++ x = a' ++ x' ∧ b ++ y = b' ++ y') ∧ List.length a = List.length a' ∧ List.length b = List.length b'
    simp [List.append_inj e.1.1 e.2.1, List.append_inj e.1.2 e.2.2]
  simp only [← ENNReal.tsum_mul_left, ← ENNReal.tsum_prod]
  --> ⊢ ∑' (p : Pair × Pair), r ^ size p.1 * f (extend p.2 p.1) (shape p.2) ≤ ∑' (p : Pair × ℕ × ℕ), r ^ size p.1 * (ρ ^ (p.2.1 + p.2.2) * f p.1 p.2)
  refine le_of_eq_of_le (tsum_congr fun q => ?_) (tsum_comp_le_tsum_of_injective inj _)
  --> q : Pair × Pair
  --> ⊢ r ^ size q.1 * f (extend q.2 q.1) (shape q.2) = r ^ size (extend q.2 q.1, shape q.2).1 * (ρ ^ ((extend q.2 q.1, shape q.2).2.1 + (extend q.2 q.1, shape q.2).2.2) * f (extend q.2 q.1, shape q.2).1 (extend q.2 q.1, shape q.2).2)
  rw [← one_mul (r ^ size q.1), ← one_pow (size q.2), ← h]
  --> ⊢ (r * ρ) ^ size q.2 * r ^ size q.1 * f (extend q.2 q.1) (shape q.2) = …
  simp only [size, extend, shape, List.length_append]
  --> ⊢ (r * ρ) ^ (List.length q.2.1 + List.length q.2.2) * r ^ (List.length q.1.1 + List.length q.1.2) * f (q.2.1 ++ q.1.1, q.2.2 ++ q.1.2) (List.length q.2.1, List.length q.2.2) = r ^ (List.length q.2.1 + List.length q.1.1 + (List.length q.2.2 + List.length q.1.2)) * (ρ ^ (List.length q.2.1 + List.length q.2.2) * f (q.2.1 ++ q.1.1, q.2.2 ++ q.1.2) (List.length q.2.1, List.length q.2.2))
  ring

noncomputable def pairWt (z : ℝ) (x y : Word) : ℝ≥0∞ := .ofReal (z ^ (x.length + y.length) * 4 ^ L x y)

theorem tsum_words (f : Word → ℝ≥0∞) : ∑' x, f x = ∑' n, ∑ x ∈ words n, f x := by
  simp only [sum_eq_tsum_indicator f]
  --> ⊢ ∑' (x : Word), f x = ∑' (n : ℕ) (x : Word), (↑(words n)).indicator f x
  rw [ENNReal.tsum_comm]
  --> ⊢ ∑' (x : Word), f x = ∑' (b : Word) (a : ℕ), (↑(words a)).indicator f b
  exact tsum_congr fun x => by simp [Set.indicator_apply, mem_words, eq_comm (a := x.length)]

theorem sum_pairWt {z : ℝ} (hz : 0 < z) (h : z * (3 * Real.exp (value / 2)) < 1) :
    ∑' x, ∑' y, pairWt z x y < ∞ := by
  let q := ENNReal.ofReal (z * (3 * Real.exp (value / 2)))
  have hq : ∑' n, q ^ n < ∞ := tsum_geometric_lt_top.2 (ENNReal.ofReal_lt_one.2 h)
  refine lt_of_le_of_lt ?_ (ENNReal.mul_lt_top hq hq)
  --> ⊢ ∑' (x : Word) (y : Word), pairWt z x y ≤ (∑' (n : ℕ), q ^ n) * ∑' (n : ℕ), q ^ n
  rw [tsum_words, ← ENNReal.tsum_mul_right]
  --> ⊢ ∑' (n : ℕ), ∑ x ∈ words n, ∑' (y : Word), pairWt z x y ≤ ∑' (i : ℕ), q ^ i * ∑' (n : ℕ), q ^ n
  refine ENNReal.tsum_le_tsum fun i => ?_
  --> i : ℕ  ⊢ ∑ x ∈ words i, ∑' (y : Word), pairWt z x y ≤ q ^ i * ∑' (n : ℕ), q ^ n
  rw [← Summable.tsum_finsetSum fun _ _ => ENNReal.summable, tsum_words, ← ENNReal.tsum_mul_left]
  --> ⊢ ∑' (n : ℕ), ∑ x ∈ words n, ∑ i ∈ words i, pairWt z i x ≤ ∑' (i_1 : ℕ), q ^ i * q ^ i_1
  refine ENNReal.tsum_le_tsum fun j => ?_
  --> j : ℕ  ⊢ ∑ x ∈ words j, ∑ i ∈ words i, pairWt z i x ≤ q ^ i * q ^ j
  grw [← pow_add, ← ENNReal.ofReal_pow (by positivity), mul_pow, ← Z_le, Z, Finset.sum_comm]
  --> ⊢ ∑ y ∈ words i, ∑ x ∈ words j, pairWt z y x ≤ ENNReal.ofReal (z ^ (i + j) * ∑ x ∈ words i, ∑ y ∈ words j, 4 ^ L x y)
  rw [← Finset.sum_product', ← Finset.sum_product', Finset.mul_sum,
    ENNReal.ofReal_sum_of_nonneg fun _ _ => by positivity]
  --> ⊢ ∑ x ∈ words i ×ˢ words j, pairWt z x.1 x.2 ≤ ∑ i_1 ∈ words i ×ˢ words j, ENNReal.ofReal (z ^ (i + j) * 4 ^ L i_1.1 i_1.2)
  exact Finset.sum_le_sum fun p hp => by simp_all [pairWt, mem_words]

theorem exists_tilt {z : ℝ≥0} (hz : 0 < z) (h : z * (3 * Real.exp (value / 2)) < 1) :
    ∃ r ρ : ℝ≥0∞, r * ρ = 1 ∧ ρ < 1 ∧ ∑' p, r ^ size p * ↑(z ^ size p * 4 ^ L p.1 p.2) < ∞ := by
  obtain ⟨ρ, h0, h1⟩ := exists_between h
  --> ρ : ℝ;  h0 : ↑z * (3 * Real.exp (value / 2)) < ρ;  h1 : ρ < 1
  have hρ : 0 < ρ := lt_trans (by positivity) h0
  lift ρ to ℝ≥0 using hρ.le
  --> ρ : ℝ≥0;  h0 : ↑z * (3 * Real.exp (value / 2)) < ↑ρ;  h1 : ↑ρ < 1;  hρ : 0 < ↑ρ
  refine ⟨↑ρ⁻¹, ρ, mod_cast inv_mul_cancel₀ (a := ρ) (ne_of_gt hρ), mod_cast h1, lt_of_eq_of_lt ?_
    (sum_pairWt (z := (ρ⁻¹ * z : ℝ≥0)) (by push_cast; positivity) (by simpa [mul_assoc, inv_mul_lt_iff₀ hρ]))⟩
  --> ⊢ ∑' (p : Pair), ↑ρ⁻¹ ^ size p * ↑(z ^ size p * 4 ^ L p.1 p.2) = ∑' (x : Word) (y : Word), pairWt (↑(ρ⁻¹ * z)) x y
  rw [← ENNReal.tsum_prod]
  --> ⊢ … = ∑' (p : Word × Word), pairWt (↑(ρ⁻¹ * z)) p.1 p.2
  refine tsum_congr fun p => ?_
  --> p : Pair  ⊢ ↑ρ⁻¹ ^ size p * ↑(z ^ size p * 4 ^ L p.1 p.2) = pairWt (↑(ρ⁻¹ * z)) p.1 p.2
  rw [← coe_pow, ← coe_mul, ← ofReal_coe_nnreal, ← mul_assoc, ← mul_pow]
  --> ⊢ ENNReal.ofReal ↑((ρ⁻¹ * z) ^ size p * 4 ^ L p.1 p.2) = pairWt (↑(ρ⁻¹ * z)) p.1 p.2
  rfl

theorem exists_green {z : ℝ≥0} (hz : 0 < z) (h : z * (3 * Real.exp (value / 2)) < 1) (Θ : Pair → ℕ × ℕ → ℝ≥0)
    (h0 : ∀ p, Θ p (0, 0) = 0) (h1 : ∀ p M, ∑ μ ∈ M, Θ p μ ≤ 1) :
    ∃ F : Pair → ℕ × ℕ → ℝ≥0, ∀ p μ A, z ^ size p * 4 ^ L p.1 p.2 + Θ p μ * ∑ a ∈ A, F (extend a p) (shape a) ≤ F p μ := by
  obtain ⟨r, ρ, hr, hρ, hW⟩ := exists_tilt hz h
  --> r ρ : ℝ≥0∞;  hr : r * ρ = 1;  hρ : ρ < 1
  --> hW : ∑' (p : Pair), r ^ size p * ↑(z ^ size p * 4 ^ L p.1 p.2) < ∞
  let W (p : Pair) := z ^ size p * 4 ^ L p.1 p.2
  let S (f : Pair → ℕ × ℕ → ℝ≥0∞) (p : Pair) := ∑' a, f (extend a p) (shape a)
  let D (n : ℕ) : Pair → ℕ × ℕ → ℝ≥0∞ := n.rec (fun p _ => W p) fun _ f p μ => Θ p μ * S f p
  let norm (n : ℕ) := ∑' p, r ^ size p * S (D n) p
  have geo := tsum_geometric_lt_top.2 hρ
  --> geo : ∑' (n : ℕ), ρ ^ n < ∞
  have first : norm 0 < ∞ := by
    refine (sum_children hr _).trans_lt (lt_of_eq_of_lt ?_ (mul_lt_top (mul_lt_top geo geo) hW))
    --> ⊢ ∑' (p : Pair), r ^ size p * ∑' (μ : ℕ × ℕ), ρ ^ (μ.1 + μ.2) * D 0 p μ = ((∑' (n : ℕ), ρ ^ n) * ∑' (n : ℕ), ρ ^ n) * ∑' (p : Pair), r ^ size p * ↑(z ^ size p * 4 ^ L p.1 p.2)
    simp only [D, Nat.rec_zero, ENNReal.tsum_mul_right, mul_left_comm (r ^ _) (tsum _ * _), ENNReal.tsum_mul_left,
      ENNReal.tsum_prod' (α := ℕ), pow_add, W]
  have decay (n : ℕ) : norm n ≤ ρ ^ n * norm 0 := by
    induction n with
    --> ⊢ norm 0 ≤ ρ ^ 0 * norm 0
    | zero => simp
    | succ n ih =>
      --> ih : norm n ≤ ρ ^ n * norm 0  ⊢ norm (n + 1) ≤ ρ ^ (n + 1) * norm 0
      grw [pow_succ', mul_assoc, ← ih, ← ENNReal.tsum_mul_left]
      --> ⊢ norm (n + 1) ≤ ∑' (i : Pair), ρ * (r ^ size i * S (D n) i)
      refine (sum_children hr _).trans (ENNReal.tsum_le_tsum fun p => ?_)
      --> p : Pair
      --> ⊢ r ^ size p * ∑' (μ : ℕ × ℕ), ρ ^ (μ.1 + μ.2) * D (n + 1) p μ ≤ ρ * (r ^ size p * S (D n) p)
      have (μ : ℕ × ℕ) : ρ ^ (μ.1 + μ.2) * D (n + 1) p μ ≤ ρ * (Θ p μ * S (D n) p) := by
        by_cases e : μ = (0, 0)
        --> e : μ = (0, 0)
        · simp [D, e, h0]
        --> e : ¬μ = (0, 0)
        · exact mul_le_mul' (pow_le_of_le_one zero_le hρ.le (by simpa [Prod.ext_iff] using e)) le_rfl
      grw [ENNReal.tsum_le_tsum this, ENNReal.tsum_mul_left, ENNReal.tsum_mul_right,
        show ∑' μ, (Θ p μ : ℝ≥0∞) ≤ 1 from ENNReal.summable.tsum_le_of_sum_le fun M => mod_cast h1 p M,
        one_mul, mul_left_comm]
  have finite (p : Pair) : ∑' n, S (D n) p ≠ ∞ := by
    refine (lt_top_of_mul_ne_top_right (ne_top_of_le_ne_top (mul_lt_top geo first).ne ?_)
      (pow_ne_zero (size p) (left_ne_zero_of_mul_eq_one hr))).ne
    --> ⊢ r ^ size p * ∑' (n : ℕ), S (D n) p ≤ (∑' (n : ℕ), ρ ^ n) * norm 0
    rw [← ENNReal.tsum_mul_left, ← ENNReal.tsum_mul_right]
    --> ⊢ ∑' (i : ℕ), r ^ size p * S (D i) p ≤ ∑' (i : ℕ), ρ ^ i * norm 0
    exact ENNReal.tsum_le_tsum fun n => le_trans (ENNReal.le_tsum (f := fun p => r ^ size p * S (D n) p) p) (decay n)
  refine ⟨fun p μ => W p + Θ p μ * (∑' n, S (D n) p).toNNReal, fun p μ A => ?_⟩
  --> p : Pair;  μ : ℕ × ℕ;  A : Finset Pair
  --> ⊢ z ^ size p * 4 ^ L p.1 p.2 + Θ p μ * ∑ a ∈ A, (fun p μ => W p + Θ p μ * (∑' (n : ℕ), S (D n) p).toNNReal) (extend a p) (shape a) ≤ (fun p μ => W p + Θ p μ * (∑' (n : ℕ), S (D n) p).toNNReal) p μ
  refine add_le_add le_rfl (mul_le_mul' le_rfl (coe_le_coe.1 ?_))
  --> ⊢ ↑(∑ a ∈ A, …) ≤ ↑(∑' (n : ℕ), S (D n) p).toNNReal
  push_cast [coe_toNNReal (finite _)]
  --> ⊢ ∑ i ∈ A, (↑(W (extend i p)) + ↑(Θ (extend i p) (shape i)) * ∑' (n : ℕ), S (D n) (extend i p)) ≤ ∑' (n : ℕ), S (D n) p
  refine (ENNReal.sum_le_tsum A).trans_eq (Eq.trans (tsum_congr fun a => ?_) ENNReal.tsum_comm)
  --> a : Pair
  --> ⊢ ↑(W (extend a p)) + ↑(Θ (extend a p) (shape a)) * ∑' (n : ℕ), S (D n) (extend a p) = ∑' (b : ℕ), D b (extend a p) (shape a)
  rw [← ENNReal.tsum_mul_left, eq_comm, tsum_eq_zero_add' ENNReal.summable]
  --> ⊢ D 0 (extend a p) (shape a) + ∑' (b : ℕ), D (b + 1) (extend a p) (shape a) = ↑(W (extend a p)) + ∑' (i : ℕ), ↑(Θ (extend a p) (shape a)) * S (D i) (extend a p)
  rfl

end Low

end

section -- Low.Band


/-!
The LCS recurrence in a band that depends only on the two words, and not on the order in which their letters arrive.
Each word has an arbitrary controller, which kills far cells of the other arm and sees only the cells that it kills.
-/

namespace Low
open Lcs Relation

structure Cell where
  letter : Fin 3
  (tag hole : Bool)

/-- Nearest cell first. -/
abbrev Arm := List Cell

def carry (c : Fin 3) : Arm → Bool
  | [] => false
  | e :: r => e.hole && (carry c r || e.letter == c)

def cross (c : Fin 3) : Arm → Arm
  | [] => []
  | e :: r => { e with hole := carry c r || e.hole && !e.letter == c } :: cross c r

@[simp] theorem length_cross (c : Fin 3) (a : Arm) : (cross c a).length = a.length := by
  induction a <;> simp [cross, *]

/-- The arm holds the differences of lower bounds on `L · y`, of which the nearest is `ℓ`. -/
inductive Under (y : Word) : Arm → Word → ℕ → Prop
  | nil {x ℓ} : ℓ ≤ L x y → Under y [] x ℓ
  | cons {r x ℓ ℓ'} (e : Cell) : Under y r x ℓ → ℓ' = ℓ + (!e.hole).toNat → ℓ' ≤ L (e.letter :: x) y →
    Under y (e :: r) (e.letter :: x) ℓ'

variable {a : Arm} {x y x₁ y₁ : Word} {ℓ ℓ' : ℕ}

theorem Under.le (h : Under y a x ℓ) : ℓ ≤ L x y := by cases h <;> assumption

theorem Under.take (h : Under y a x ℓ) (n : ℕ) : Under y (a.take n) x ℓ := by
  induction h generalizing n with
  --> h : ℓ✝ ≤ L x✝ y  ⊢ Under y (List.take n []) x✝ ℓ✝
  | nil h => simpa using .nil h
  --> e : Cell;  a✝ : Under y r✝ x✝ ℓ✝;  he : ℓ'✝ = ℓ✝ + (!e.hole).toNat;  h : ℓ'✝ ≤ L (e.letter :: x✝) y
  --> ih : ∀ (n : ℕ), Under y (List.take n r✝) x✝ ℓ✝
  --> ⊢ Under y (List.take n (e :: r✝)) (e.letter :: x✝) ℓ'✝
  | cons e _ he h ih => cases n; /-> ⊢ Under y (List.take 0 (e :: r✝)) (e.letter :: x✝) ℓ'✝ -/ exacts [.nil h, .cons e (ih _) he h]

theorem Under.cross (h : Under y a x ℓ) (c : Fin 3) : Under (c :: y) (cross c a) x (ℓ + (carry c a).toNat) := by
  induction h with
  --> h : ℓ✝ ≤ L x✝ y  ⊢ Under (c :: y) (Low.cross c []) x✝ (ℓ✝ + (carry c []).toNat)
  | nil h => exact .nil (h.trans (le_L_cons_right ..))
  | @cons r x ℓ _ e hr he h ih =>
    --> r : Arm;  e : Cell;  hr : Under y r x ℓ;  he : ℓ'✝ = ℓ + (!e.hole).toNat
    --> h : ℓ'✝ ≤ L (e.letter :: x) y;  ih : Under (c :: y) (Low.cross c r) x (ℓ + (carry c r).toNat)
    --> ⊢ Under (c :: y) (Low.cross c (e :: r)) (e.letter :: x) (ℓ'✝ + (carry c (e :: r)).toNat)
    have h1 := ih.le.trans (le_L_cons_left e.letter ..)
    --> h1 : ℓ + (carry c r).toNat ≤ L (e.letter :: x) (c :: y)
    have h2 := h.trans (le_L_cons_right c ..)
    --> h2 : ℓ'✝ ≤ L (e.letter :: x) (c :: y)
    have h3 (h : e.letter == c) : ℓ < L (e.letter :: x) (c :: y) := by simpa [eq_of_beq h] using hr.le
    refine .cons ⟨e.letter, _, _⟩ ih ?_ ?_ <;> revert he h1 h3 <;> rw [carry] <;>
      cases e.hole <;> cases carry c r <;> cases e.letter == c <;> simp <;> omega

structure Controller (κ : Type) where
  init : κ
  /-- The tags of the next cells, below a leading 1. -/
  out : κ → ℕ
  cut : κ → ℕ
  see : κ → Arm → κ
  tick : κ → Fin 3 → κ

/-- A controller that has no tag left must kill `cut` cells before it takes another letter. -/
abbrev Controller.busy {κ : Type} (K : Controller κ) (c : κ) : Prop := K.out c < 2

abbrev State (κ : Type) := (Arm × κ) × (Arm × κ)

variable {κ : Type} (K : Controller κ)

def write (c : Fin 3) (s : State κ) : State κ :=
  ((⟨c, (K.out s.1.2).testBit 0, !carry c s.2.1⟩ :: s.1.1, K.tick s.1.2 c), cross c s.2.1, s.2.2)

def kill (s : State κ) : State κ :=
  ((s.1.1, K.see s.1.2 (s.2.1.drop (s.2.1.length - K.cut s.1.2))), s.2.1.take (s.2.1.length - K.cut s.1.2), s.2.2)

def Quiet (s : State κ) : Prop := ¬K.busy s.1.2 ∧ ¬K.busy s.2.2

def origin : State κ := (([], K.init), [], K.init)

inductive Reach : State κ → Pair → ℕ → Prop
  | init : Reach (origin K) ([], []) 0
  | swap {s p ℓ} : Reach s p ℓ → Reach s.swap p.swap ℓ
  | write {s p ℓ} (c) : Reach s p ℓ → ¬K.busy s.1.2 → Reach (write K c s) (c :: p.1, p.2) (ℓ + (carry c s.2.1).toNat)
  | kill {s p ℓ} : Reach s p ℓ → K.busy s.1.2 → K.cut s.1.2 ≤ s.2.1.length → Reach (kill K s) p ℓ

inductive Turn (s : State κ) : Word → State κ → Word → Prop
  | write {c : Fin 3} {x : Word} : ¬K.busy s.1.2 → Turn s (c :: x) (write K c s) x
  | kill {x : Word} : K.busy s.1.2 → K.cut s.1.2 ≤ s.2.1.length → Turn s x (kill K s) x

inductive Step : State κ × Pair → State κ × Pair → Prop
  | left {s x t x' y} : Turn K s x t x' → Step (s, x, y) (t, x', y)
  | right {s x t y' y} : Turn K s.swap y t.swap y' → Step (s, x, y) (t, x, y')

variable {K} {s t t' : State κ} {p : Pair}

theorem Reach.le (h : Reach K s p ℓ) : ℓ ≤ L p.1 p.2 := by
  suffices Under p.2 s.1.1 p.1 ℓ ∧ Under p.1 s.2.1 p.2 ℓ from this.1.le
  induction h with
  --> ⊢ Under ([], []).2 (origin K).1.1 ([], []).1 0 ∧ Under ([], []).1 (origin K).2.1 ([], []).2 0
  | init => exact ⟨.nil zero_le, .nil zero_le⟩
  --> a✝ : Reach K s✝ p✝ ℓ✝;  ih : Under p✝.2 s✝.1.1 p✝.1 ℓ✝ ∧ Under p✝.1 s✝.2.1 p✝.2 ℓ✝
  --> ⊢ Under (Prod.swap p✝).2 (Prod.swap s✝).1.1 (Prod.swap p✝).1 ℓ✝ ∧ Under (Prod.swap p✝).1 (Prod.swap s✝).2.1 (Prod.swap p✝).2 ℓ✝
  | swap _ ih => exact ih.symm
  --> c : Fin 3;  a✝¹ : Reach K s✝ p✝ ℓ✝;  a✝ : ¬K.busy s✝.1.2
  --> ih : Under p✝.2 s✝.1.1 p✝.1 ℓ✝ ∧ Under p✝.1 s✝.2.1 p✝.2 ℓ✝
  | write c _ _ ih => exact ⟨.cons ⟨c, _, _⟩ ih.1 (by simp) ((ih.2.cross c).le.trans_eq (L_comm ..)), ih.2.cross c⟩
  --> a✝² : Reach K s✝ p✝ ℓ✝;  a✝¹ : K.busy s✝.1.2;  a✝ : K.cut s✝.1.2 ≤ List.length s✝.2.1
  --> ih : Under p✝.2 s✝.1.1 p✝.1 ℓ✝ ∧ Under p✝.1 s✝.2.1 p✝.2 ℓ✝
  --> ⊢ Under p✝.2 (Low.kill K s✝).1.1 p✝.1 ℓ✝ ∧ Under p✝.1 (Low.kill K s✝).2.1 p✝.2 ℓ✝
  | kill _ _ _ ih => exact ⟨ih.1, ih.2.take _⟩

theorem Turn.unique (h : Turn K s x t x₁) (h' : Turn K s x t' y₁) : t = t' ∧ x₁ = y₁ := by
  cases h <;> cases h' <;> simp_all

theorem Turn.comm (h : Turn K s x t x₁) (h' : Turn K s.swap y t' y₁) :
    ∃ u, Turn K t'.swap x u x₁ ∧ ∃ v, Turn K t.swap y v y₁ ∧ v = u.swap := by
  obtain @⟨c, _, h⟩ | ⟨h, hc⟩ := h <;> obtain @⟨d, _, h'⟩ | ⟨h', hd⟩ := h'
  --> c : Fin 3;  h : ¬K.busy s.1.2;  d : Fin 3;  h' : ¬K.busy (Prod.swap s).1.2
  --> ⊢ ∃ u, Turn K (Prod.swap (Low.write K d (Prod.swap s))) (c :: x₁) u x₁ ∧ ∃ v, Turn K (Prod.swap (Low.write K c s)) (d :: y₁) v y₁ ∧ v = Prod.swap u
  · refine ⟨_, .write h, _, .write h', ?_⟩
    --> ⊢ Low.write K d (Prod.swap (Low.write K c s)) = Prod.swap (Low.write K c …)
    simp only [Low.write, Prod.swap, carry, cross, Bool.beq_comm (a := d)]
    cases carry c s.2.1 <;> cases carry d s.1.1 <;> cases c == d <;> rfl
  --> c : Fin 3;  h : ¬K.busy s.1.2;  h' : K.busy (Prod.swap s).1.2
  --> hd : K.cut (Prod.swap s).1.2 ≤ List.length (Prod.swap s).2.1
  --> ⊢ ∃ u, Turn K (Prod.swap (Low.kill K (Prod.swap s))) (c :: x₁) u x₁ ∧ ∃ v, Turn K (Prod.swap (Low.write K c s)) y v y ∧ v = Prod.swap u
  · exact ⟨_, .write h, _, .kill h' (Nat.le_succ_of_le hd), by simp_all [Low.write, Low.kill, Nat.succ_sub]⟩
  --> h : K.busy s.1.2;  hc : K.cut s.1.2 ≤ List.length s.2.1;  d : Fin 3;  h' : ¬K.busy (Prod.swap s).1.2
  --> ⊢ ∃ u, Turn K (Prod.swap (Low.write K d (Prod.swap s))) x u x ∧ ∃ v, Turn K (Prod.swap (Low.kill K s)) (d :: y₁) v y₁ ∧ v = Prod.swap u
  · exact ⟨_, .kill h (Nat.le_succ_of_le hc), _, .write h', by simp_all [Low.write, Low.kill, Nat.succ_sub]⟩
  --> h : K.busy s.1.2;  hc : K.cut s.1.2 ≤ List.length s.2.1;  h' : K.busy (Prod.swap s).1.2
  --> hd : K.cut (Prod.swap s).1.2 ≤ List.length (Prod.swap s).2.1
  --> ⊢ ∃ u, Turn K (Prod.swap (Low.kill K (Prod.swap s))) x u x ∧ ∃ v, Turn K (Prod.swap (Low.kill K s)) y v y ∧ v = Prod.swap u
  · exact ⟨_, .kill h hc, _, .kill h' hd, rfl⟩

theorem Step.diamond (a b c) (h : Step K a b) (h' : Step K a c) : ∃ d, ReflGen (Step K) b d ∧ ReflTransGen (Step K) c d := by
  obtain h | h := h <;> obtain h' | h' := h'
  --> s✝ : State κ;  x✝ : Word;  t✝¹ : State κ;  x'✝¹ y✝ : Word;  h : Turn K s✝ x✝ t✝¹ x'✝¹;  t✝ : State κ
  --> x'✝ : Word;  h' : Turn K s✝ x✝ t✝ x'✝
  --> ⊢ ∃ d, ReflGen (Step K) (t✝¹, x'✝¹, y✝) d ∧ ReflTransGen (Step K) (t✝, x'✝, y✝) d
  · obtain ⟨rfl, rfl⟩ := h.unique h'
    --> h : Turn K s✝ x✝ t✝ x'✝
    --> ⊢ ∃ d, ReflGen (Step K) (t✝, x'✝, y✝) d ∧ ReflTransGen (Step K) (t✝, x'✝, y✝) d
    exact ⟨_, .refl, .refl⟩
  --> s✝ : State κ;  x✝ : Word;  t✝¹ : State κ;  x'✝ y✝ : Word;  h : Turn K s✝ x✝ t✝¹ x'✝;  t✝ : State κ
  --> y'✝ : Word;  h' : Turn K (Prod.swap s✝) y✝ (Prod.swap t✝) y'✝
  --> ⊢ ∃ d, ReflGen (Step K) (t✝¹, x'✝, y✝) d ∧ ReflTransGen (Step K) (t✝, x✝, y'✝) d
  · obtain ⟨u, hu, _, hv, rfl⟩ := h.comm h'
    --> u : State κ;  hu : Turn K (Prod.swap t✝).swap x✝ u x'✝
    --> hv : Turn K (Prod.swap t✝¹) y✝ (Prod.swap u) y'✝
    exact ⟨_, .single (.right hv), .single (.left hu)⟩
  --> s✝ : State κ;  x✝ : Word;  t✝¹ : State κ;  y'✝ y✝ : Word
  --> h : Turn K (Prod.swap s✝) y✝ (Prod.swap t✝¹) y'✝;  t✝ : State κ;  x'✝ : Word
  --> h' : Turn K s✝ x✝ t✝ x'✝
  --> ⊢ ∃ d, ReflGen (Step K) (t✝¹, x✝, y'✝) d ∧ ReflTransGen (Step K) (t✝, x'✝, y✝) d
  · obtain ⟨u, hu, _, hv, rfl⟩ := h'.comm h
    --> u : State κ;  hu : Turn K (Prod.swap t✝¹).swap x✝ u x'✝
    --> hv : Turn K (Prod.swap t✝) y✝ (Prod.swap u) y'✝
    exact ⟨_, .single (.left hu), .single (.right hv)⟩
  --> s✝ : State κ;  x✝ : Word;  t✝¹ : State κ;  y'✝¹ y✝ : Word
  --> h : Turn K (Prod.swap s✝) y✝ (Prod.swap t✝¹) y'✝¹;  t✝ : State κ;  y'✝ : Word
  --> h' : Turn K (Prod.swap s✝) y✝ (Prod.swap t✝) y'✝
  --> ⊢ ∃ d, ReflGen (Step K) (t✝¹, x✝, y'✝¹) d ∧ ReflTransGen (Step K) (t✝, x✝, y'✝) d
  · obtain ⟨e, rfl⟩ := h.unique h'
    --> h : Turn K (Prod.swap s✝) y✝ (Prod.swap t✝¹) y'✝;  e : Prod.swap t✝¹ = Prod.swap t✝
    --> ⊢ ∃ d, ReflGen (Step K) (t✝¹, x✝, y'✝) d ∧ ReflTransGen (Step K) (t✝, x✝, y'✝) d
    exact ⟨_, .refl, Prod.swap_inj.1 e ▸ .refl⟩

theorem Reach.steps (h : Reach K s p ℓ) (x y : Word) :
    ReflTransGen (Step K) (origin K, p.1.reverseAux x, p.2.reverseAux y) (s, x, y) := by
  induction h generalizing x y with
  --> ⊢ ReflTransGen (Step K) (origin K, List.reverseAux ([], []).1 x, List.reverseAux ([], []).2 y) (origin K, x, y)
  | init => exact .refl
  | swap _ ih =>
    --> a✝ : Reach K s✝ p✝ ℓ✝
    --> ih : ∀ (x y : Word), ReflTransGen (Step K) (origin K, List.reverseAux p✝.1 x, List.reverseAux p✝.2 y) (s✝, x, y)
    --> ⊢ ReflTransGen (Step K) (origin K, List.reverseAux (Prod.swap p✝).1 x, List.reverseAux (Prod.swap p✝).2 y) (Prod.swap s✝, x, y)
    refine (ih y x).lift (p := Step K) (Prod.map .swap .swap) ?_
    --> ⊢ Step K ≤ Function.onFun (Step K) (Prod.map Prod.swap Prod.swap)
    rintro _ _ (h | h)
    --> a✝ : Reach K s✝¹ p✝ ℓ✝
    --> ih : ∀ (x y : Word), ReflTransGen (Step K) (origin K, List.reverseAux p✝.1 x, List.reverseAux p✝.2 y) (s✝¹, x, y)
    --> h : Turn K s✝ x✝ t✝ x'✝
    --> ⊢ Function.onFun (Step K) (Prod.map Prod.swap Prod.swap) (s✝, x✝, y✝) (t✝, x'✝, y✝)
    exacts [.right h, .left h]
  --> c : Fin 3;  a✝ : Reach K s✝ p✝ ℓ✝;  h : ¬K.busy s✝.1.2
  --> ih : ∀ (x y : Word), ReflTransGen (Step K) (origin K, List.reverseAux p✝.1 x, List.reverseAux p✝.2 y) (s✝, x, y)
  | write c _ h ih => exact (ih (c :: x) y).tail (.left (.write h))
  --> a✝ : Reach K s✝ p✝ ℓ✝;  h : K.busy s✝.1.2;  hc : K.cut s✝.1.2 ≤ List.length s✝.2.1
  --> ih : ∀ (x y : Word), ReflTransGen (Step K) (origin K, List.reverseAux p✝.1 x, List.reverseAux p✝.2 y) (s✝, x, y)
  --> ⊢ ReflTransGen (Step K) (origin K, List.reverseAux p✝.1 x, List.reverseAux p✝.2 y) (Low.kill K s✝, x, y)
  | kill _ h hc ih => exact (ih x y).tail (.left (.kill h hc))

/-- The state is a function of the two words. -/
theorem Reach.unique (h : Reach K s p ℓ) (h' : Reach K t p ℓ') (hs : Quiet K s) (ht : Quiet K t) : s = t := by
  have stuck {s d} (hs : Quiet K s) : ReflTransGen (Step K) (s, [], []) d ↔ d = _ := reflTransGen_iff_eq <| by
    --> h : Reach K s✝ p ℓ;  hs✝ : Quiet K s✝;  d : State κ × Pair
    --> ⊢ ∀ (b : State κ × Pair), ¬Step K (s, [], []) b
    have busy {s t x} (h : Turn K s [] t x) : K.busy s.1.2 := by cases h; /-> h : Reach K s✝¹ p ℓ;  h' : Reach K t p ℓ';  ht : Quiet K t;  a✝¹ : K.busy s.1.2;  a✝ : K.cut s.1.2 ≤ List.length s.2.1 -/ assumption
    rintro _ (h | h)
    --> x'✝ : Word;  h : Turn K s [] t✝ x'✝  ⊢ False
    exacts [hs.1 (busy h), hs.2 (busy h)]
  --> stuck : ∀ {s : State κ} {d : State κ × Pair}, Quiet K s → (ReflTransGen (Step K) (s, [], []) d ↔ d = (s, [], []))
  obtain ⟨d, e, e'⟩ := church_rosser Step.diamond (h.steps [] []) (h'.steps [] [])
  --> d : State κ × Pair;  e : ReflTransGen (Step K) (s, [], []) d
  --> e' : ReflTransGen (Step K) (t, [], []) d
  exact congrArg Prod.fst (((stuck hs).1 e).symm.trans ((stuck ht).1 e'))

end Low

end

section -- Common.Prob


/-!
Expectations of samplers on `Chance.Draw`, and the sequential betting test. See docs/PROB.md.

`Dep J X`: `X` takes finitely many values and reads only the numbers and parts with index in `J`.
`E f`: the expectation. `Fair f`: `0 ≤ f` and `E f ≤ 1`.
-/

namespace Prob
open Chance MeasureTheory ProbabilityTheory

variable {α β γ : Type*} {J J' : Set ℕ}

/-- The σ-algebra of the numbers and parts with index in `J`. -/
@[reducible] noncomputable def sigma (J : Set ℕ) : MeasurableSpace Draw :=
  ⨆ k ∈ (fun k : List ℕ × ℕ => k.1.headD k.2) ⁻¹' J,
    MeasurableSpace.comap (fun d : Draw => d k) inferInstance

theorem sigma_le (J : Set ℕ) : sigma J ≤ MeasurableSpace.pi :=
  iSup₂_le fun k _ => (measurable_pi_apply k).comap_le

theorem sigma_mono (h : J ⊆ J') : sigma J ≤ sigma J' := biSup_mono fun _ hk => h hk

theorem sigma_eval {k : List ℕ × ℕ} (h : k.1.headD k.2 ∈ J) :
    Measurable[sigma J] fun d : Draw => d k :=
  Measurable.of_comap_le (le_iSup₂ (f := fun k (_ : k ∈ (fun k : List ℕ × ℕ => k.1.headD k.2) ⁻¹' J) =>
    MeasurableSpace.comap (fun d : Draw => d k) inferInstance) k h)

theorem sigma_indep (h : Disjoint J J') : Indep (sigma J) (sigma J') law :=
  indep_iSup_of_disjoint (fun k => (measurable_pi_apply k).comap_le)
    (iIndepFun_infinitePi (X := … (left out)
    (h.preimage _)

/-- `X` takes finitely many values, and reads only `randint d j _` and `part d j` for `j ∈ J`. -/
structure Dep (J : Set ℕ) (X : Draw → α) : Prop where
  finite : (Set.range X).Finite
  meas : ∀ a, MeasurableSet[sigma J] {d | X d = a}

/-- The expectation. -/
noncomputable def E (f : Draw → ℝ) : ℝ := ∫ d, f d ∂law

/-! ### Building `Dep` -/

theorem Dep.const (a : α) : Dep J fun _ => a :=
  ⟨Set.finite_range_const, fun _ => MeasurableSet.const _⟩

theorem Dep.mono {X : Draw → α} (h : Dep J X) (hJ : J ⊆ J') : Dep J' X :=
  ⟨h.finite, fun a => sigma_mono hJ _ (h.meas a)⟩

theorem Dep.univ {X : Draw → α} (h : Dep J X) : Dep Set.univ X := h.mono (Set.subset_univ _)

theorem Dep.congr {X Y : Draw → α} (h : Dep J X) (e : ∀ d, Y d = X d) : Dep J Y :=
  funext e ▸ h

theorem Dep.bind {X : Draw → α} (hX : Dep J X) (F : α → Draw → β) (hF : ∀ e, Dep J (F (X e))) :
    Dep J fun d => F (X d) d := by
  have hF' : ∀ a ∈ Set.range X, Dep J (F a) := by rintro _ ⟨e, rfl⟩; /-> e : Draw  ⊢ Dep J (F (X e)) -/ exact hF e
  refine ⟨(hX.finite.biUnion fun a ha => (hF' a ha).finite).subset ?_, fun b => ?_⟩
  --> ⊢ (Set.range fun d => F (X d) d) ⊆ ⋃ i ∈ Set.range X, Set.range (F i)
  · rintro _ ⟨d, rfl⟩
    --> d : Draw  ⊢ (fun d => F (X d) d) d ∈ ⋃ i ∈ Set.range X, Set.range (F i)
    exact Set.mem_biUnion ⟨d, rfl⟩ ⟨d, rfl⟩
  --> b : β  ⊢ MeasurableSet {d | F (X d) d = b}
  · have : {d | F (X d) d = b} = ⋃ a ∈ Set.range X, {d | X d = a} ∩ {d | F a d = b} := by
      ext d
      --> d : Draw  ⊢ d ∈ {d | F (X d) d = b} ↔ d ∈ ⋃ a ∈ Set.range X, {d | X d = a} ∩ {d | F a d = b}
      refine ⟨fun h => Set.mem_biUnion ⟨d, rfl⟩ ⟨rfl, h⟩, fun h => ?_⟩
      --> h : d ∈ ⋃ a ∈ Set.range X, {d | X d = a} ∩ {d | F a d = b}  ⊢ d ∈ {d | F (X d) d = b}
      obtain ⟨a, -, rfl, h⟩ := Set.mem_iUnion₂.1 h
      --> h : d ∈ {d_1 | F (X d) d_1 = b}
      exact h
    rw [this]
    --> ⊢ MeasurableSet (⋃ a ∈ Set.range X, {d | X d = a} ∩ {d | F a d = b})
    exact hX.finite.measurableSet_biUnion fun a ha => (hX.meas a).inter ((hF' a ha).meas b)

theorem Dep.map {X : Draw → α} (hX : Dep J X) (g : α → β) : Dep J fun d => g (X d) :=
  hX.bind (fun a _ => g a) fun _ => .const _

theorem Dep.map₂ {X : Draw → α} {Y : Draw → β} (hX : Dep J X) (hY : Dep J Y) (g : α → β → γ) :
    Dep J fun d => g (X d) (Y d) :=
  hX.bind (fun a d => g a (Y d)) fun _ => hY.map _

theorem dep_randint {j : ℕ} (hj : j ∈ J) {n : ℕ} (hn : 0 < n) : Dep J fun d => randint d j n := by
  refine ⟨(Set.finite_Iio n).subset ?_, fun a => ?_⟩
  --> ⊢ (Set.range fun d => randint d j n) ⊆ Set.Iio n
  · rintro _ ⟨d, rfl⟩
    --> d : Draw  ⊢ (fun d => randint d j n) d ∈ Set.Iio n
    exact randint_lt d j hn
  --> a : ℕ  ⊢ MeasurableSet {d | randint d j n = a}
  · have : Measurable fun u : unitInterval => ⌊(n : ℝ) * u⌋₊ % n :=
      (measurable_from_nat (f := … (left out)
    exact this.comp (sigma_eval (k := ([], j)) hj) (measurableSet_singleton a)

/-- Draw a number, then continue with `F`. -/
theorem Dep.rand {j n : ℕ} (hj : j ∈ J) (hn : 0 < n) (F : ℕ → Draw → α) (hF : ∀ r < n, Dep J (F r)) :
    Dep J fun d => F (randint d j n) d :=
  (dep_randint hj hn).bind F fun e => hF _ (randint_lt e j hn)

theorem Dep.inPart {X : Draw → α} (hX : Dep J' X) {i : ℕ} (hi : i ∈ J) : Dep J fun d => X (part d i) := by
  refine ⟨hX.finite.subset (Set.range_comp_subset_range _ X), fun a => ?_⟩
  --> a : α  ⊢ MeasurableSet {d | X (part d i) = a}
  have : Measurable[sigma J] (part · i) :=
    @measurable_pi_lambda _ _ _ (sigma J) _ _ fun k => sigma_eval (k := (i :: k.1, k.2)) hi
  exact this (sigma_le _ _ (hX.meas a))

theorem Dep.sum {ι : Type*} [AddCommMonoid α] (s : Finset ι) {f : ι → Draw → α} (h : ∀ i ∈ s, Dep J (f i)) :
    Dep J fun d => ∑ i ∈ s, f i d := by
  simp only [← Finset.sum_apply]
  --> ⊢ Dep J fun d => (∑ c ∈ s, f c) d
  exact Finset.sum_induction f (Dep J) (fun _ _ a b => a.map₂ b (· + ·)) (.const 0) h

theorem Dep.prod {ι : Type*} [CommMonoid α] (s : Finset ι) {f : ι → Draw → α} (h : ∀ i ∈ s, Dep J (f i)) :
    Dep J fun d => ∏ i ∈ s, f i d := by
  simp only [← Finset.prod_apply]
  --> ⊢ Dep J fun d => (∏ c ∈ s, f c) d
  exact Finset.prod_induction f (Dep J) (fun _ _ a b => a.map₂ b (· * ·)) (.const 1) h

/-! ### Computing `E` -/

variable {f g : Draw → ℝ}

theorem Dep.measurable (h : Dep J f) : Measurable[sigma J] f :=
  @SimpleFunc.measurable _ _ (sigma J) _ (@SimpleFunc.mk _ (sigma J) _ f h.meas h.finite)

theorem Dep.integrable (h : Dep J f) : Integrable f law :=
  SimpleFunc.integrable_of_isFiniteMeasure ⟨f, fun a => sigma_le _ _ (h.meas a), h.finite⟩

@[simp] theorem E_const (c : ℝ) : E (fun _ => c) = c := by simp [E]

theorem E_congr (h : ∀ d, f d = g d) : E f = E g := congrArg E (funext h)

theorem E_const_mul (c : ℝ) (f : Draw → ℝ) : E (fun d => c * f d) = c * E f := integral_const_mul _ _

theorem E_mul_const (f : Draw → ℝ) (c : ℝ) : E (fun d => f d * c) = E f * c := integral_mul_const _ _

theorem E_div_const (f : Draw → ℝ) (c : ℝ) : E (fun d => f d / c) = E f / c := integral_div _ _

theorem E_add (hf : Dep J f) (hg : Dep J' g) : E (fun d => f d + g d) = E f + E g :=
  integral_add hf.integrable hg.integrable

theorem E_sub (hf : Dep J f) (hg : Dep J' g) : E (fun d => f d - g d) = E f - E g :=
  integral_sub hf.integrable hg.integrable

theorem E_affine (hf : Dep J f) (a b : ℝ) : E (fun d => a + b * f d) = a + b * E f := by
  rw [E_add (Dep.const (J := J) a) (hf.map (b * ·)), E_const, E_const_mul]

theorem E_sum {ι : Type*} (s : Finset ι) {f : ι → Draw → ℝ} (h : ∀ i ∈ s, Dep J (f i)) :
    E (fun d => ∑ i ∈ s, f i d) = ∑ i ∈ s, E (f i) :=
  integral_finsetSum s fun i hi => (h i hi).integrable

theorem E_mono (hf : Dep J f) (hg : Dep J' g) (h : ∀ d, f d ≤ g d) : E f ≤ E g :=
  integral_mono hf.integrable hg.integrable h

theorem E_nonneg (h : ∀ d, 0 ≤ f d) : 0 ≤ E f := integral_nonneg h

theorem E_part (hf : Dep J f) (i : ℕ) : E (fun d => f (part d i)) = E f := by
  unfold E
  --> ⊢ ∫ (d : Draw), (fun d => f (part d i)) d ∂law = ∫ (d : Draw), f d ∂law
  … (left out)

theorem E_mul (hJ : Disjoint J J') (hf : Dep J f) (hg : Dep J' g) : E (fun d => f d * g d) = E f * E g :=
  IndepFun.integral_fun_mul_eq_mul_integral
    (indep_of_indep_of_le_right (indep_of_indep_of_le_left (sigma_indep hJ) hf.measurable.comap_le)
      hg.measurable.comap_le) hf.integrable.1 hg.integrable.1

/-- Fubini: run `X`, then continue with `F` on other indices. -/
theorem E_bind (hJ : Disjoint J J') {X : Draw → α} (hX : Dep J X) (F : α → Draw → ℝ)
    (hF : ∀ e, Dep J' (F (X e))) : E (fun d => F (X d) d) = E fun d => E (F (X d)) := by
  classical
  have hF' : ∀ a ∈ hX.finite.toFinset, Dep J' (F a) := by simpa using hF
  have hI (a : α) : Dep J fun d => if X d = a then (1 : ℝ) else 0 := hX.map (if · = a then 1 else 0)
  have key (G : α → ℝ) (d : Draw) : G (X d) = ∑ a ∈ hX.finite.toFinset, (if X d = a then 1 else 0) * G a := by
    simp
  rw [E_congr fun d => key (F · d) d, E_congr (key fun a => E (F a)),
    E_sum _ fun a ha => (hI a).univ.map₂ (hF' a ha).univ (· * ·), E_sum _ fun a _ => (hI a).map (· * E (F a))]
  --> ⊢ (∑ i ∈ ⋯.toFinset, E fun d => (if X d = i then 1 else 0) * F i d) = ∑ i ∈ ⋯.toFinset, E fun d => (if X d = i then 1 else 0) * E (F i)
  exact Finset.sum_congr rfl fun a ha => by rw [E_mul hJ (hI a) (hF' a ha), E_mul_const]

theorem E_randint (j : ℕ) {n : ℕ} (hn : 0 < n) (G : ℕ → ℝ) :
    E (fun d => G (randint d j n)) = (∑ r ∈ Finset.range n, G r) / n := by
  have hX := dep_randint (Set.mem_univ j) hn
  --> hX : Dep Set.univ fun d => randint d j n
  have key (d : Draw) : G (randint d j n) = ∑ r ∈ Finset.range n, if randint d j n = r then G r else 0 := by
    simp [randint_lt d j hn]
  rw [E_congr key, E_sum _ fun r _ => hX.map (if · = r then G r else 0), Finset.sum_div]
  --> ⊢ (∑ i ∈ Finset.range n, E fun d => if randint d j n = i then G i else 0) = ∑ i ∈ Finset.range n, G i / ↑n
  refine Finset.sum_congr rfl fun r hr => ?_
  --> r : ℕ;  hr : r ∈ Finset.range n  ⊢ (E fun d => if randint d j n = r then G r else 0) = G r / ↑n
  have := integral_indicator_const (μ := law) (G r) (sigma_le _ _ (hX.meas r))
  --> this : ∫ (x : Draw), {d | randint d j n = r}.indicator (fun x => G r) x ∂law = law.real {d | randint d j n = r} • G r
  rw [law_randint j (Finset.mem_range.1 hr)] at this
  --> this : ∫ (x : Draw), {d | randint d j n = r}.indicator (fun x => G r) x ∂law = (1 / ↑n) • G r
  simpa [E, Set.indicator_apply, div_eq_inv_mul] using this

/-- Draw a number, then continue with `F`, which doesn't read index `j` again. -/
theorem E_rand {j n : ℕ} (hj : j ∉ J) (hn : 0 < n) (F : ℕ → Draw → ℝ) (hF : ∀ r < n, Dep J (F r)) :
    E (fun d => F (randint d j n) d) = (∑ r ∈ Finset.range n, E (F r)) / n := by
  rw [E_bind (Set.disjoint_singleton_left.2 hj) (dep_randint (Set.mem_singleton j) hn) F
    fun e => hF _ (randint_lt e j hn), E_randint j hn fun r => E (F r)]

/-- Two choices from one number. -/
theorem sum_range_mul (a b : ℕ) (G : ℕ → ℝ) :
    ∑ r ∈ Finset.range (a * b), G r = ∑ u ∈ Finset.range a, ∑ v ∈ Finset.range b, G (u + a * v) := by
  rw [Finset.sum_comm]
  --> ⊢ ∑ r ∈ Finset.range (a * b), G r = ∑ y ∈ Finset.range b, ∑ x ∈ Finset.range a, G (x + a * y)
  induction b with
  --> ⊢ ∑ r ∈ Finset.range (a * 0), G r = ∑ y ∈ Finset.range 0, ∑ x ∈ Finset.range a, G (x + a * y)
  | zero => simp
  --> ih : ∑ r ∈ Finset.range (a * b), G r = ∑ y ∈ Finset.range b, ∑ x ∈ Finset.range a, G (x + a * y)
  --> ⊢ ∑ r ∈ Finset.range (a * (b + 1)), G r = ∑ y ∈ Finset.range (b + 1), ∑ x ∈ Finset.range a, G (x + a * y)
  | succ b ih => rw [Nat.mul_succ, Finset.sum_range_add, ih, Finset.sum_range_succ]; /-> ⊢ ∑ y ∈ Finset.range b, ∑ x ∈ Finset.range a, G (x + a * y) + ∑ x ∈ Finset.range a, G (a * b + x) = ∑ x ∈ Finset.range b, ∑ x_1 ∈ Finset.range a, G (x_1 + a * x) + ∑ x ∈ Finset.range a, G (x + a * b) -/ simp only [add_comm]

theorem sum_mod_div (a b : ℕ) (G : ℕ → ℕ → ℝ) :
    ∑ r ∈ Finset.range (a * b), G (r % a) (r / a) = ∑ u ∈ Finset.range a, ∑ v ∈ Finset.range b, G u v := by
  rw [sum_range_mul]
  --> ⊢ ∑ u ∈ Finset.range a, ∑ v ∈ Finset.range b, G ((u + a * v) % a) ((u + a * v) / a) = …
  refine Finset.sum_congr rfl fun u hu => Finset.sum_congr rfl fun v _ => ?_
  --> u : ℕ;  hu : u ∈ Finset.range a;  v : ℕ;  x✝ : v ∈ Finset.range b
  --> ⊢ G ((u + a * v) % a) ((u + a * v) / a) = G u v
  rw [Finset.mem_range] at hu
  --> hu : u < a
  rw [Nat.add_mul_mod_self_left, Nat.add_mul_div_left _ _ (by omega), Nat.mod_eq_of_lt hu,
    Nat.div_eq_of_lt hu, zero_add]

/-! ### Streams of uniform digits, several per `randint` -/

/-- The number with the first `t` digits of `ω`. -/
def number (B : ℕ) (ω : ℕ → ℕ) : ℕ → ℕ
  | 0 => 0
  | t + 1 => number B ω t + B ^ t * ω t

theorem number_lt {B : ℕ} {ω : ℕ → ℕ} (h : ∀ t, ω t < B) (t : ℕ) : number B ω t < B ^ t := by
  induction t with
  --> ⊢ number B ω 0 < B ^ 0
  | zero => simp [number]
  --> ih : number B ω t < B ^ t  ⊢ number B ω (t + 1) < B ^ (t + 1)
  | succ t ih => rw [number, pow_succ]; /-> ⊢ number B ω t + B ^ t * ω t < B ^ t * B -/ nlinarith [Nat.mul_le_mul_left (B ^ t) (h t)]

theorem number_mod {B : ℕ} {ω : ℕ → ℕ} (h : ∀ t, ω t < B) {s t : ℕ} (hs : s ≤ t) :
    number B ω t % B ^ s = number B ω s := by
  induction t, hs using Nat.le_induction with
  --> ⊢ number B ω s % B ^ s = number B ω s
  | base => exact Nat.mod_eq_of_lt (number_lt h s)
  | succ t ht ih =>
    --> ht : s ≤ t;  ih : number B ω t % B ^ s = number B ω s  ⊢ number B ω (t + 1) % B ^ s = number B ω s
    obtain ⟨c, hc⟩ := pow_dvd_pow B ht
    --> c : ℕ;  hc : B ^ t = B ^ s * c
    rw [number, hc, mul_assoc, Nat.add_mul_mod_self_left, ih]

theorem number_div {B : ℕ} {ω : ℕ → ℕ} (h : ∀ t, ω t < B) (t : ℕ) : number B ω (t + 1) / B ^ t = ω t := by
  have := number_lt h t
  --> this : number B ω t < B ^ t
  rw [number, Nat.add_mul_div_left _ _ (by omega), Nat.div_eq_of_lt this, zero_add]

theorem number_digit {B : ℕ} {ω : ℕ → ℕ} (h : ∀ t, ω t < B) {s t : ℕ} (hs : s < t) :
    number B ω t / B ^ s % B = ω s := by
  rw [← Nat.mod_mul_right_div_self, ← pow_succ, number_mod h hs, number_div h]

/-- `ρ d 0, ρ d 1, …` are independent and uniform below `B`. -/
structure IID (B : ℕ) (ρ : Draw → ℕ → ℕ) : Prop where
  lt : ∀ d t, ρ d t < B
  dep : ∀ t, Dep Set.univ fun d => number B (ρ d) t
  mean : ∀ t (G : ℕ → ℝ), E (fun d => G (number B (ρ d) t)) = (∑ r ∈ Finset.range (B ^ t), G r) / B ^ t

theorem iid_randint {B : ℕ} (hB : 0 < B) : IID B fun d t => randint d t B := by
  have hD (t : ℕ) : Dep (Set.Iio t) fun d => number B (randint d · B) t := by
    induction t with
    --> ⊢ Dep (Set.Iio 0) fun d => number B (fun x => randint d x B) 0
    | zero => exact .const 0
    | succ t ih =>
      --> ih : Dep (Set.Iio t) fun d => number B (fun x => randint d x B) t
      --> ⊢ Dep (Set.Iio (t + 1)) fun d => number B (fun x => randint d x B) (t + 1)
      exact (ih.mono (Set.Iio_subset_Iio t.le_succ)).map₂ (dep_randint (Set.mem_Iio.2 t.lt_succ_self) hB)
        (· + B ^ t * ·)
  refine ⟨fun d t => randint_lt d t hB, fun t => (hD t).univ, fun t => ?_⟩
  --> t : ℕ
  --> ⊢ ∀ (G : ℕ → ℝ), (E fun d => G (number B (fun t => randint d t B) t)) = (∑ r ∈ Finset.range (B ^ t), G r) / ↑B ^ t
  induction t with
  --> ⊢ ∀ (G : ℕ → ℝ), (E fun d => G (number B (fun t => randint d t B) 0)) = (∑ r ∈ Finset.range (B ^ 0), G r) / ↑B ^ 0
  | zero => simp [number]
  | succ t ih =>
    --> ih : ∀ (G : ℕ → ℝ), (E fun d => G (number B (fun t => randint d t B) t)) = (∑ r ∈ Finset.range (B ^ t), G r) / ↑B ^ t
    --> ⊢ ∀ (G : ℕ → ℝ), (E fun d => G (number B (fun t => randint d t B) (t + 1))) = (∑ r ∈ Finset.range (B ^ (t + 1)), G r) / ↑B ^ (t + 1)
    intro G
    --> G : ℕ → ℝ
    simp only [number]
    --> ⊢ (E fun d => G (number B (fun t => randint d t B) t + B ^ t * randint d t B)) = …
    rw [E_bind (J' := {t}) (by simp) (hD t) (fun u d => G (u + B ^ t * randint d t B))
      fun e => (dep_randint (Set.mem_singleton t) hB).map fun r => G (_ + B ^ t * r),
      ih fun u => E fun d => G (u + B ^ t * randint d t B), pow_succ, sum_range_mul]
    --> ⊢ (∑ r ∈ Finset.range (B ^ t), E fun d => G (r + B ^ t * randint d t B)) / ↑B ^ t = (∑ u ∈ Finset.range (B ^ t), ∑ v ∈ Finset.range B, G (u + B ^ t * v)) / ↑B ^ (t + 1)
    simp only [fun u => E_randint t hB fun r => G (u + B ^ t * r), ← Finset.sum_div]
    --> ⊢ (∑ i ∈ Finset.range (B ^ t), ∑ r ∈ Finset.range B, G (i + B ^ t * r)) / ↑B / ↑B ^ t = (∑ i ∈ Finset.range (B ^ t), ∑ r ∈ Finset.range B, G (i + B ^ t * r)) / ↑B ^ (t + 1)
    ring

/-- Each number below `B ^ m` gives `m` digits below `B`. -/
theorem IID.digits {B m : ℕ} {ρ : Draw → ℕ → ℕ} (h : IID (B ^ m) ρ) (hB : 0 < B) (hm : 0 < m) :
    IID B fun d t => ρ d (t / m) / B ^ (t % m) % B := by
  have hlt (d : Draw) (t : ℕ) : ρ d (t / m) / B ^ (t % m) % B < B := Nat.mod_lt _ hB
  have whole (d : Draw) (k : ℕ) :
      number B (fun t => ρ d (t / m) / B ^ (t % m) % B) (m * k) = number (B ^ m) (ρ d) k := by
    induction k with
    --> ⊢ number B (fun t => ρ d (t / m) / B ^ (t % m) % B) (m * 0) = number (B ^ m) (ρ d) 0
    | zero => rfl
    | succ k ih =>
      --> ih : number B (fun t => ρ d (t / m) / B ^ (t % m) % B) (m * k) = number (B ^ m) (ρ d) k
      --> ⊢ number B (fun t => ρ d (t / m) / B ^ (t % m) % B) (m * (k + 1)) = number (B ^ m) (ρ d) (k + 1)
      suffices ∀ i ≤ m, number B (fun t => ρ d (t / m) / B ^ (t % m) % B) (m * k + i)
          = number (B ^ m) (ρ d) k + (B ^ m) ^ k * (ρ d k % B ^ i) by
        --> this : ∀ i ≤ m, number B (fun t => ρ d (t / m) / B ^ (t % m) % B) (m * k + i) = number (B ^ m) (ρ d) k + (B ^ m) ^ k * (ρ d k % B ^ i)
        rw [Nat.mul_succ, this m le_rfl, Nat.mod_eq_of_lt (h.lt d k), number]
      intro i hi
      --> i : ℕ;  hi : i ≤ m
      induction i with
      --> hi : 0 ≤ m  ⊢ number B … (m * k + 0) = number (B ^ m) (ρ d) k + (B ^ m) ^ k * (ρ d k % B ^ 0)
      | zero => simpa [Nat.mod_one] using ih
      | succ i ih =>
        --> ih : i ≤ m → number B … (m * k + i) = number (B ^ m) (ρ d) k + (B ^ m) ^ k * (ρ d k % B ^ i)
        --> hi : i + 1 ≤ m
        --> ⊢ number B … (m * k + (i + 1)) = number (B ^ m) (ρ d) k + (B ^ m) ^ k * (ρ d k % B ^ (i + 1))
        rw [← add_assoc, number, ih (by omega), Nat.mul_add_div hm, Nat.mul_add_mod, Nat.div_eq_of_lt hi,
          Nat.mod_eq_of_lt hi, Nat.mod_pow_succ]
        --> ⊢ number (B ^ m) (ρ d) k + (B ^ m) ^ k * (ρ d k % B ^ i) + B ^ (m * k + i) * (ρ d (k + 0) / B ^ i % B) = number (B ^ m) (ρ d) k + (B ^ m) ^ k * (ρ d k % B ^ i + B ^ i * (ρ d k / B ^ i % B))
        ring_nf
  have key (d : Draw) (t : ℕ) :
      number B (fun t => ρ d (t / m) / B ^ (t % m) % B) t = number (B ^ m) (ρ d) t % B ^ t := by
    rw [← whole, number_mod (hlt d) (Nat.le_mul_of_pos_left t hm)]
  refine ⟨hlt, fun t => ((h.dep t).map (· % B ^ t)).congr (key · t), fun t G => ?_⟩
  --> t : ℕ;  G : ℕ → ℝ
  --> ⊢ (E fun d => G (number B (fun t => ρ d (t / m) / B ^ (t % m) % B) t)) = (∑ r ∈ Finset.range (B ^ t), G r) / ↑B ^ t
  obtain ⟨c, hc⟩ : B ^ t ∣ (B ^ m) ^ t := pow_dvd_pow_of_dvd (dvd_pow_self B hm.ne') t
  have hc0 : 0 < c := Nat.pos_of_mul_pos_left (show 0 < B ^ t * c by rw [← hc]; /-> ⊢ 0 < (B ^ m) ^ t -/ positivity)
  simp only [key]
  --> ⊢ (E fun d => G (number (B ^ m) (ρ d) t % B ^ t)) = (∑ r ∈ Finset.range (B ^ t), G r) / ↑B ^ t
  rw [h.mean t fun r => G (r % B ^ t), ← Nat.cast_pow, hc, sum_mod_div _ _ fun u _ => G u]
  --> ⊢ (∑ u ∈ Finset.range (B ^ t), ∑ v ∈ Finset.range c, G u) / ↑(B ^ t * c) = …
  simp only [Finset.sum_const, Finset.card_range, nsmul_eq_mul, ← Finset.mul_sum]
  --> ⊢ (↑c * ∑ i ∈ Finset.range (B ^ t), G i) / ↑(B ^ t * c) = (∑ i ∈ Finset.range (B ^ t), G i) / ↑B ^ t
  push_cast
  --> ⊢ (↑c * ∑ i ∈ Finset.range (B ^ t), G i) / (↑B ^ t * ↑c) = (∑ i ∈ Finset.range (B ^ t), G i) / ↑B ^ t
  field_simp

/-- `G` reads only the first `t` digits. -/
def Before (t : ℕ) (G : (ℕ → ℕ) → α) : Prop := ∀ ω ω' : ℕ → ℕ, (∀ s < t, ω s = ω' s) → G ω = G ω'

/-- Given the earlier digits, digit `t` is uniform. -/
theorem IID.next {B t : ℕ} {ρ : Draw → ℕ → ℕ} (h : IID B ρ) {G : (ℕ → ℕ) → ℕ → ℝ} (hG : Before t G) :
    E (fun d => G (ρ d) (ρ d t)) = E fun d => (∑ r ∈ Finset.range B, G (ρ d) r) / B := by
  have key (d : Draw) : G (ρ d) = G (number B (ρ d) t / B ^ · % B) :=
    hG _ _ fun _ hs => (number_digit (h.lt d) hs).symm
  have h1 := h.mean (t + 1) fun r => G (r % B ^ t / B ^ · % B) (r / B ^ t)
  --> h1 : (E fun d => G (fun x => number B (ρ d) (t + 1) % B ^ t / B ^ x % B) (number B (ρ d) (t + 1) / B ^ t)) = (∑ r ∈ Finset.range (B ^ (t + 1)), G (fun x => r % B ^ t / B ^ x % B) (r / B ^ t)) / ↑B ^ (t + 1)
  have h2 := h.mean t fun u => (∑ r ∈ Finset.range B, G (u / B ^ · % B) r) / B
  --> h2 : (E fun d => (∑ r ∈ Finset.range B, G (fun x => number B (ρ d) t / B ^ x % B) r) / ↑B) = (∑ r ∈ Finset.range (B ^ t), (∑ r_1 ∈ Finset.range B, G (fun x => r / B ^ x % B) r_1) / ↑B) / ↑B ^ t
  simp only [number_mod (h.lt _) t.le_succ, number_div (h.lt _), ← key] at h1 h2
  --> h1 : (E fun d => G (ρ d) (ρ d t)) = …;  h2 : (E fun d => (∑ x ∈ Finset.range B, G (ρ d) x) / ↑B) = …
  rw [h1, h2, pow_succ, sum_mod_div _ _ fun u => G (u / B ^ · % B), ← Finset.sum_div]
  --> ⊢ (∑ u ∈ Finset.range (B ^ t), ∑ v ∈ Finset.range B, G (fun x => u / B ^ x % B) v) / ↑B ^ (t + 1) = (∑ i ∈ Finset.range (B ^ t), ∑ r ∈ Finset.range B, G (fun x => i / B ^ x % B) r) / ↑B / ↑B ^ t
  ring

/-! ### Betting -/

/-- A bet that is fair or worse: it multiplies the capital by `f d`. -/
structure Fair (f : Draw → ℝ) : Prop where
  dep : Dep Set.univ f
  nonneg : ∀ d, 0 ≤ f d
  mean : E f ≤ 1

theorem Fair.congr (h : Fair f) (e : ∀ d, g d = f d) : Fair g := funext e ▸ h

/-- Staking only a part of the capital. -/
theorem Fair.mix (h : Fair f) {l : ℝ} (h0 : 0 ≤ l) (h1 : l ≤ 1) : Fair fun d => 1 + l * (f d - 1) := by
  refine ⟨h.dep.map fun z => 1 + l * (z - 1), fun d => by nlinarith [h.nonneg d], ?_⟩
  --> ⊢ (E fun d => 1 + l * (f d - 1)) ≤ 1
  rw [E_congr (g := fun d => (1 - l) + l * f d) fun d => by ring, E_affine h.dep]
  --> ⊢ 1 - l + l * E f ≤ 1
  nlinarith [h.mean]

/-- Independent bets in parallel. -/
theorem Fair.prod {f : ℕ → Draw → ℝ} {m : ℕ} (h : ∀ i < m, Fair (f i)) :
    Fair fun d => ∏ i ∈ Finset.range m, f i (part d i) := by
  refine ⟨.prod _ fun i hi => (h i (Finset.mem_range.1 hi)).dep.inPart trivial,
    fun d => Finset.prod_nonneg fun i hi => (h i (Finset.mem_range.1 hi)).nonneg _, ?_⟩
  --> ⊢ (E fun d => ∏ i ∈ Finset.range m, f i (part d i)) ≤ 1
  induction m with
  --> h : ∀ i < 0, Fair (f i)  ⊢ (E fun d => ∏ i ∈ Finset.range 0, f i (part d i)) ≤ 1
  | zero => simp
  | succ m ih =>
    --> ih : (∀ i < m, Fair (f i)) → (E fun d => ∏ i ∈ Finset.range m, f i (part d i)) ≤ 1
    --> h : ∀ i < m + 1, Fair (f i)  ⊢ (E fun d => ∏ i ∈ Finset.range (m + 1), f i (part d i)) ≤ 1
    have hm := h m (by omega)
    --> hm : Fair (f m)
    simp only [Finset.prod_range_succ]
    --> ⊢ (E fun d => (∏ i ∈ Finset.range m, f i (part d i)) * f m (part d m)) ≤ 1
    rw [E_mul (J := Set.Iio m) (J' := {m}) (by simp)
      (.prod _ fun i hi => (h i (by simp at hi; omega)).dep.inPart (by simpa using hi))
      (hm.dep.inPart (Set.mem_singleton m)), E_part hm.dep]
    --> ⊢ (E fun d => ∏ i ∈ Finset.range m, f i (part d i)) * E (f m) ≤ 1
    exact mul_le_one₀ (ih fun i hi => h i (by omega)) (E_nonneg hm.nonneg) hm.mean

/-- Markov's inequality with a final lottery, in which a capital `w` wins with probability `w / 10⁹`. -/
theorem lottery {j : ℕ} (hj : j ∉ J) (hf : Dep J f) (h0 : ∀ d, 0 ≤ f d) (hE : E f ≤ 1) :
    law.real {d | ((randint d j 1000000000 + 1 : ℕ) : ℝ) ≤ f d} ≤ 1 / 10 ^ 9 := by
  rw [show (10 : ℝ) ^ 9 = (1000000000 : ℕ) by norm_num]
  --> ⊢ law.real {d | ↑(randint d j 1000000000 + 1) ≤ f d} ≤ 1 / ↑1000000000
  have hn : 0 < 1000000000 := by norm_num
  generalize 1000000000 = n at hn
  --> n : ℕ;  hn : 0 < n  ⊢ law.real {d | ↑(randint d j n + 1) ≤ f d} ≤ 1 / ↑n
  let win (w : ℝ) (r : ℕ) : ℝ := if ((r + 1 : ℕ) : ℝ) ≤ w then 1 else 0
  have hs : MeasurableSet {d | ((randint d j n + 1 : ℕ) : ℝ) ≤ f d} :=
    measurableSet_le (by fun_prop) (hf.measurable.mono (sigma_le J) le_rfl)
  have h1 : law.real {d | ((randint d j n + 1 : ℕ) : ℝ) ≤ f d} = E fun d => win (f d) (randint d j n) := by
    rw [← integral_indicator_one hs]
    --> ⊢ ∫ (x : Draw), {d | ↑(randint d j n + 1) ≤ f d}.indicator 1 x ∂law = E fun d => win (f d) (randint d j n)
    exact E_congr fun d => by simp only [Set.indicator_apply, win]; /-> d : Draw  ⊢ (if d ∈ {d | ↑(randint d j n + 1) ≤ f d} then 1 d else 0) = if ↑(randint d j n + 1) ≤ f d then 1 else 0 -/ rfl
  have h2 (w : ℝ) (hw : 0 ≤ w) (n : ℕ) : ∑ r ∈ Finset.range n, win w r ≤ w ∧ ∑ r ∈ Finset.range n, win w r ≤ n := by
    induction n with
    --> hn : 0 < n;  hs : MeasurableSet {d | ↑(randint d j n + 1) ≤ f d}
    --> h1 : law.real {d | ↑(randint d j n + 1) ≤ f d} = E fun d => win (f d) (randint d j n)
    --> ⊢ ∑ r ∈ Finset.range 0, win w r ≤ w ∧ ∑ r ∈ Finset.range 0, win w r ≤ ↑0
    | zero => simpa
    | succ n ih =>
      --> ih : ∑ r ∈ Finset.range n, win w r ≤ w ∧ ∑ r ∈ Finset.range n, win w r ≤ ↑n
      --> ⊢ ∑ r ∈ Finset.range (n + 1), win w r ≤ w ∧ ∑ r ∈ Finset.range (n + 1), win w r ≤ ↑(n + 1)
      rw [Finset.sum_range_succ, show win w n = if _ then _ else _ from rfl]
      --> ⊢ (∑ x ∈ Finset.range n, win w x + if ↑(n + 1) ≤ w then 1 else 0) ≤ w ∧ (∑ x ∈ Finset.range n, win w x + if ↑(n + 1) ≤ w then 1 else 0) ≤ ↑(n + 1)
      push_cast
      --> ⊢ (∑ x ∈ Finset.range n, win w x + if ↑n + 1 ≤ w then 1 else 0) ≤ w ∧ (∑ x ∈ Finset.range n, win w x + if ↑n + 1 ≤ w then 1 else 0) ≤ ↑n + 1
      split_ifs <;> constructor <;> linarith [ih.1, ih.2]
  rw [h1, E_bind (Set.disjoint_singleton_right.2 hj) hf (fun w d => win w (randint d j n))
    fun e => (dep_randint (Set.mem_singleton j) hn).map _]
  --> ⊢ (E fun d => E fun d_1 => win (f d) (randint d_1 j n)) ≤ 1 / ↑n
  simp only [fun w => E_randint j hn (win w)]
  --> ⊢ (E fun d => (∑ r ∈ Finset.range n, win (f d) r) / ↑n) ≤ 1 / ↑n
  rw [E_div_const]
  --> ⊢ (E fun d => ∑ r ∈ Finset.range n, win (f d) r) / ↑n ≤ 1 / ↑n
  gcongr
  --> ⊢ (E fun d => ∑ r ∈ Finset.range n, win (f d) r) ≤ 1
  exact (E_mono (hf.map fun w => ∑ r ∈ Finset.range n, win w r) hf fun d => (h2 _ (h0 d) n).1).trans hE

/-- Ville's inequality. `play d k w` is the final capital, starting from `w` with `k` rounds left.
Depending on `k` and `w`, a round stops, or makes any fair bet on `part d k`. -/
theorem betting (play : Draw → ℕ → ℝ → ℝ) (h0 : ∀ d w, play d 0 w = w)
    (hs : ∀ k w, 0 ≤ w → (∀ d, play d (k + 1) w = w) ∨
      ∃ f, Fair f ∧ ∀ d, play d (k + 1) w = play d k (w * f (part d (k + 1)))) (K : ℕ) :
    law.real {d | ((randint d 0 1000000000 + 1 : ℕ) : ℝ) ≤ play d K 1} ≤ 1 / 10 ^ 9 := by
  suffices h : ∀ w, 0 ≤ w → Dep (Set.Icc 1 K) (play · K w) ∧ (∀ d, 0 ≤ play d K w) ∧ E (play · K w) ≤ w by
    --> h : ∀ (w : ℝ), 0 ≤ w → (Dep (Set.Icc 1 K) fun x => play x K w) ∧ (∀ (d : Draw), 0 ≤ play d K w) ∧ (E fun x => play x K w) ≤ w
    obtain ⟨a, b, c⟩ := h 1 zero_le_one
    --> a : Dep (Set.Icc 1 K) fun x => play x K 1;  b : ∀ (d : Draw), 0 ≤ play d K 1
    --> c : (E fun x => play x K 1) ≤ 1
    exact lottery (by simp) a b c
  induction K with
  --> ⊢ ∀ (w : ℝ), 0 ≤ w → (Dep (Set.Icc 1 0) fun x => play x 0 w) ∧ (∀ (d : Draw), 0 ≤ play d 0 w) ∧ (E fun x => play x 0 w) ≤ w
  | zero => exact fun w hw => by simpa [h0, hw] using Dep.const w
  | succ k ih =>
    --> k : ℕ
    --> ih : ∀ (w : ℝ), 0 ≤ w → (Dep (Set.Icc 1 k) fun x => play x k w) ∧ (∀ (d : Draw), 0 ≤ play d k w) ∧ (E fun x => play x k w) ≤ w
    --> ⊢ ∀ (w : ℝ), 0 ≤ w → (Dep (Set.Icc 1 (k + 1)) fun x => play x (k + 1) w) ∧ (∀ (d : Draw), 0 ≤ play d (k + 1) w) ∧ (E fun x => play x (k + 1) w) ≤ w
    intro w hw
    --> w : ℝ;  hw : 0 ≤ w
    obtain h | ⟨f, hf, h⟩ := hs k w hw
    --> h : ∀ (d : Draw), play d (k + 1) w = w
    · simpa [h, hw] using Dep.const w
    --> f : Draw → ℝ;  hf : Fair f;  h : ∀ (d : Draw), play d (k + 1) w = play d k (w * f (part d (k + 1)))
    have ih := fun d => ih _ (mul_nonneg hw (hf.nonneg (part d (k + 1))))
    --> ih : ∀ (d : Draw), (Dep (Set.Icc 1 k) fun x => play x k (w * f (part d (k + 1)))) ∧ (∀ (d_1 : Draw), 0 ≤ play d_1 k (w * f (part d (k + 1)))) ∧ (E fun x => play x k (w * f (part d (k + 1)))) ≤ w * f (part d (k + 1))
    have hX := hf.dep.inPart (Set.mem_singleton (k + 1))
    --> hX : Dep {k + 1} fun d => f (part d (k + 1))
    simp only [h]
    --> ⊢ (Dep (Set.Icc 1 (k + 1)) fun x => play x k (w * f (part x (k + 1)))) ∧ (∀ (d : Draw), 0 ≤ play d k (w * f (part d (k + 1)))) ∧ (E fun x => play x k (w * f (part x (k + 1)))) ≤ w
    refine ⟨(hX.mono (by simp)).bind (fun z d => play d k (w * z))
      fun e => (ih e).1.mono (Set.Icc_subset_Icc_right k.le_succ), fun d => (ih d).2.1 d, ?_⟩
    --> ⊢ (E fun x => play x k (w * f (part x (k + 1)))) ≤ w
    rw [E_bind (by simp) hX (fun z d => play d k (w * z)) fun e => (ih e).1]
    --> ⊢ (E fun d => E fun d_1 => play d_1 k (w * f (part d (k + 1)))) ≤ w
    refine (E_mono (hX.map fun z => E (play · k (w * z))) (hX.map (w * ·)) fun d => (ih d).2.2).trans ?_
    --> ⊢ (E fun d => w * f (part d (k + 1))) ≤ w
    rw [E_const_mul, E_part hf.dep]
    --> ⊢ w * E f ≤ w
    exact mul_le_of_le_one_right hw hf.mean

end Prob

end

section -- Low.Walk



/-! The weighted random walk in the band. Its weight, times the price of its state, is a supermartingale. -/

namespace Low
open Lcs Prob Chance Finset
open scoped NNReal
noncomputable section

def digit (p : ℕ) : Fin 3 := ⟨p % 4 - 1, by omega⟩

/-- Actions are written in octal, with the digits 1, 2, 3 for letters of x and 5, 6, 7 for letters of y. -/
def decode (p : ℕ) : Pair :=
  if p = 0 then ([], []) else extend (decode (p / 8)) (if p % 8 < 4 then ([digit p], []) else ([], [digit p]))

def count (o : ℕ) : ℕ := max (o / 34359738368) 1

def credit (o : ℕ) : ℕ := o / 32 % 1073741824

/-- A move has an action in its low 4 bits, and then a label. It multiplies the weight by `credit / count`. -/
def payoff (f : ℕ → ℝ≥0) (o : ℕ) : ℝ≥0 := credit o * f (o % 32) / count o

def flow (X : Draw → ℕ) (f : ℕ → ℝ≥0) : ℝ≥0 := .mk (E (payoff f <| X ·)) (E_nonneg fun _ => NNReal.coe_nonneg _)

/-- The random moves from the two labels together collect each price at most once. -/
structure Honest (t : ℕ) (X : ℕ → Draw → ℕ) : Prop where
  dep : ∀ b < 2, Dep {j | j / 4 = t} (X b)
  le : ∀ f, flow (X 0) f + flow (X 1) f ≤ ∑ a ∈ range 16, (f a + f (a + 16))

/-- Operations on two sides of type `σ`. The fugacity is `num / den`. -/
structure Ops (σ : Type) where
  (out cut len : σ → ℕ)
  gain : Fin 3 → σ → ℕ
  kill : σ × σ → σ × σ
  write : Fin 3 → σ × σ → σ × σ
  policy : σ × σ → (t r label : ℕ) → Draw → ℕ
  gauge : σ × σ → ℕ → ℕ
  code : ℕ → ℕ
  (room num den : ℕ)

/-- The policy's last output, the letters still to write, the weight `m / 256 ^ k`, and the state. -/
structure Walker (σ : Type) where
  (o p m k : ℕ)
  s : σ × σ

variable {σ β κ : Type}

def Walker.weight (w : Walker σ) : ℝ≥0 := w.m / 256 ^ w.k

def Walker.start (s : σ × σ) (o p m k : ℕ) : Walker σ :=
  ⟨o, p, if m < 17179869184 then m * 256 else if m < 4398046511104 then m else min (m / 256) 4398046511103,
    if m < 17179869184 then k + 1 else if m < 4398046511104 then k else k - 1, s⟩

def Walker.wrote (w : Walker σ) (O : Ops σ) (other : σ) (s : σ × σ) : Walker σ :=
  ⟨w.o, w.p / 8, w.m * (O.num + O.gain (digit w.p) other * (3 * O.num)) / O.den, w.k, s⟩

def Walker.next (w : Walker σ) (O : Ops σ) (warm t o : ℕ) : Walker σ :=
  let x := min (w.m * O.gauge w.s (w.o % 16) / count w.o) 18014398509481984
  .start w.s o (O.code (o % 16)) (if warm < t then 274877906944 else x / 2097152 * credit o + x % 2097152 * credit o / 2097152)
    (if warm < t then 32 else w.k)

/-- One turn of the loop, with `t` actions left out of `r`. The weight counts once `t ≤ warm`. -/
def body (O : Ops σ) (warm : ℕ) (d : Draw) (fail : β) (done : Walker σ → β) (go : ℕ → ℕ → Walker σ → β)
    (t r : ℕ) (w : Walker σ) : β :=
  if O.out w.s.1 < 2 then
    if O.cut w.s.1 ≤ O.len w.s.2 then go t r { w with s := O.kill w.s } else fail
  else if O.out w.s.2 < 2 then
    if O.cut w.s.2 ≤ O.len w.s.1 then go t r { w with s := (O.kill w.s.swap).swap } else fail
  else if w.p = 0 then
    if t = 0 then if 16 ≤ w.o % 32 then fail else done w else go (t - 1) r (w.next O warm t (O.policy w.s t r (w.o / 16 % 2) d))
  else if w.p % 8 < 4 then
    if O.len w.s.1 < O.room then go t r (w.wrote O w.s.2 (O.write (digit w.p) w.s)) else fail
  else if O.len w.s.2 < O.room then go t r (w.wrote O w.s.1 (O.write (digit w.p) w.s.swap).swap) else fail

def exec (O : Ops σ) (warm : ℕ) (d : Draw) : ℕ → ℕ → ℕ → Walker σ → Option (ℕ × Walker σ)
  | 0 => fun _ _ _ => none
  | n + 1 => body O warm d none (some ⟨n, ·⟩) (exec O warm d n)

theorem dep_ite {J : Set ℕ} {c : Prop} [Decidable c] {f g : Draw → β} (hf : Dep J f) (hg : ¬c → Dep J g) :
    Dep J fun d => if c then f d else g d := by
  by_cases h : c <;> simp [*]

theorem exec_dep {O : Ops σ} (h : ∀ s t r, Honest t (O.policy s t r)) (warm n t r : ℕ) (w : Walker σ) :
    Dep (Set.Ioc 0 (4 * t + 3)) (exec O warm · n t r w) := by
  induction n generalizing t r w with
  --> ⊢ Dep (Set.Ioc 0 (4 * t + 3)) fun x => exec O warm x 0 t r w
  | zero => exact .const none
  | succ n ih =>
    --> ih : ∀ (t r : ℕ) (w : Walker σ), Dep (Set.Ioc 0 (4 * t + 3)) fun x => exec O warm x n t r w
    --> ⊢ Dep (Set.Ioc 0 (4 * t + 3)) fun x => exec O warm x (n + 1) t r w
    have go {c : Prop} [Decidable c] {w} := dep_ite (c := c) (ih t r w) fun _ => .const none
    --> go : ∀ {c : Prop} [inst : Decidable c] {w : Walker σ}, Dep (Set.Ioc 0 (4 * t + 3)) fun d => if c then exec O warm d n t r w else none
    refine dep_ite go fun _ => dep_ite go fun _ => dep_ite (dep_ite (.const _) fun ht => ?_) fun _ => dep_ite go fun _ => go
    --> x✝¹ : ¬O.out w.s.1 < 2;  x✝ : ¬O.out w.s.2 < 2;  ht : ¬t = 0
    --> ⊢ Dep (Set.Ioc 0 (4 * t + 3)) fun x => exec O warm x n (t - 1) r (w.next O warm t (O.policy w.s t r (w.o / 16 % 2) x))
    exact (((h w.s t r).dep (w.o / 16 % 2) (by omega)).mono (by grind)).bind
      (fun o d => exec O warm d n (t - 1) r (w.next O warm t o)) fun _ => (ih ..).mono (by grind)

theorem mean_ite {c : Prop} [Decidable c] {f g : Draw → ℝ} {b : ℝ} (hf : c → E f ≤ b) (hg : ¬c → E g ≤ b) :
    E (fun d => if c then f d else g d) ≤ b := by
  by_cases h : c <;> simp [*]

theorem weight_start (s : σ × σ) (o p m k : ℕ) : (Walker.start s o p m k).weight ≤ m / 256 ^ k := by
  simp only [Walker.weight, Walker.start]
  --> ⊢ (↑(if m < 17179869184 then m * 256 else if m < 4398046511104 then m else min (m / 256) 4398046511103) / 256 ^ if m < 17179869184 then k + 1 else if m < 4398046511104 then k else k - 1) ≤ ↑m / 256 ^ k
  split_ifs
  --> h✝ : m < 17179869184  ⊢ ↑(m * 256) / 256 ^ (k + 1) ≤ ↑m / 256 ^ k
  · push_cast; /-> ⊢ ↑m * 256 / 256 ^ (k + 1) ≤ ↑m / 256 ^ k -/ rw [pow_succ, mul_div_mul_right _ _ (by simp)]
  --> h✝¹ : ¬m < 17179869184;  h✝ : m < 4398046511104  ⊢ ↑m / 256 ^ k ≤ ↑m / 256 ^ k
  · rfl
  --> h✝¹ : ¬m < 17179869184;  h✝ : ¬m < 4398046511104
  --> ⊢ ↑(min (m / 256) 4398046511103) / 256 ^ (k - 1) ≤ ↑m / 256 ^ k
  · grw [min_le_left, Nat.cast_div_le, div_div, Nat.cast_ofNat, ← pow_succ']
    --> ⊢ ↑m / 256 ^ (k - 1 + 1) ≤ ↑m / 256 ^ k
    gcongr
    --> ⊢ 1 ≤ 256
    exacts [by norm_num, by omega]

theorem weight_next (w : Walker σ) (O : Ops σ) {warm t : ℕ} (ht : t ≤ warm) (o : ℕ) :
    (w.next O warm t o).weight ≤ w.weight * O.gauge w.s (w.o % 16) / count w.o * credit o / (2097152 : ℕ) := by
  have (x y B : ℕ) (h : 0 < B) : x / B * y + x % B * y / B = x * y / B := by
    rw [← Nat.mul_add_div h, ← mul_assoc, ← add_mul, Nat.div_add_mod]
  simp only [Walker.next, if_neg ht.not_gt, this _ _ 2097152 (by positivity)]
  --> ⊢ (Walker.start w.s o (O.code (o % 16)) (min (w.m * O.gauge w.s (w.o % 16) / count w.o) 18014398509481984 * credit o / 2097152) w.k).weight ≤ …
  generalize 2097152 = B
  --> B : ℕ  ⊢ (Walker.start w.s o (O.code (o % 16)) (… / B) w.k).weight ≤ … / ↑B
  grw [weight_start, min_le_left, Nat.cast_div_le, Nat.cast_mul, Nat.cast_div_le, Nat.cast_mul, Walker.weight]
  --> ⊢ ↑w.m * ↑(O.gauge w.s (w.o % 16)) / ↑(count w.o) * ↑(credit o) / ↑B / 256 ^ w.k ≤ ↑w.m / 256 ^ w.k * ↑(O.gauge w.s (w.o % 16)) / ↑(count w.o) * ↑(credit o) / ↑B
  exact le_of_eq (by ring)

structure Machine (κ : Type) extends Controller κ where
  policy : State κ → (t r label : ℕ) → Draw → ℕ
  gauge : State κ → ℕ → ℕ
  code : ℕ → ℕ
  (room num den : ℕ)

variable (M : Machine κ)

def Machine.ops : Ops (Arm × κ) :=
  ⟨(M.out ·.2), (M.cut ·.2), (·.1.length), fun c b => (carry c b.1).toNat, kill M.1, write M.1,
    M.policy, M.gauge, M.code, M.room, M.num, M.den⟩

def Machine.z : ℝ≥0 := M.num / M.den

/-- `g` is a backward kernel: the share of the last action depends only on its shape, and the shares sum to `B`. -/
def Kernel (B : ℕ) (code : ℕ → ℕ) (g : ℕ → ℕ) : Prop :=
  ∃ Θ : ℕ × ℕ → ℕ, Θ (0, 0) = 0 ∧ (∀ M, ∑ μ ∈ M, Θ μ ≤ B) ∧ ∀ a, g a ≤ Θ (shape (decode (code a)))

structure Machine.Valid : Prop where
  pos : 0 < M.z
  small : M.z * (3 * Real.exp (value / 2)) < 1
  distinct : ∀ a < 16, ∀ b < 16, decode (M.code a) = decode (M.code b) → a = b
  honest : ∀ s t r, Honest t (M.ops.policy s t r)
  kernel : ∀ s, Kernel 2097152 M.code (M.gauge s)

def Machine.Fits (s : State κ) : Prop := s.1.1.length ≤ M.room ∧ s.2.1.length ≤ M.room ∧ ∃ p ℓ, Reach M.1 s p ℓ

/-- `P t` is the price of a pair and its last move, with `t` moves to go. -/
def Machine.Green (r : ℕ) (P : ℕ → Pair → ℕ → ℝ≥0) : Prop :=
  ∀ {s p ℓ}, Reach M.1 s p ℓ → Quiet M.1 s → ∀ t o, P (t + 1) p (o % 32) = M.ops.gauge s (o % 16) / (2097152 : ℕ) *
    flow (M.ops.policy s (t + 1) r (o / 16 % 2)) fun v => P t (extend (decode (M.code (v % 16))) p) v

def Machine.price (F : Pair → ℕ → ℝ≥0) (o pending : ℕ) (p : Pair) (ℓ : ℕ) : ℝ≥0 :=
  F (extend (decode pending) p) (o % 32) / count o / (M.z ^ size p * 4 ^ ℓ)

variable {M} {s : State κ} {w : Walker (Arm × κ)} {p : Pair} {ℓ warm n t r : ℕ} {F : Pair → ℕ → ℝ≥0}

theorem Machine.Fits.swap : M.Fits s → M.Fits s.swap := fun ⟨a, b, _, _, h⟩ => ⟨b, a, _, _, h.swap⟩

theorem Machine.Fits.kill (hb : M.busy s.1.2) (hc : M.cut s.1.2 ≤ s.2.1.length) : M.Fits s → M.Fits (kill M.1 s) :=
  fun ⟨a, b, _, _, h⟩ => ⟨a, (List.length_take_le' ..).trans b, _, _, h.kill hb hc⟩

theorem Machine.Fits.write (c) (hb : ¬M.busy s.1.2) (hc : s.1.1.length < M.room) : M.Fits s → M.Fits (write M.1 c s) :=
  fun ⟨_, b, _, _, h⟩ => ⟨hc, (length_cross ..).trans_le b, _, _, h.write c hb⟩

theorem Machine.Fits.exec (h : M.Fits w.s) {d x} (e : exec M.ops warm d n t r w = some x) : M.Fits x.2.s := by
  induction n generalizing t r w with
  --> e : Low.exec M.ops warm d 0 t r w = some x
  | zero => cases e
  | succ n ih =>
    --> ih : ∀ {w : Walker (Arm × κ)} {t r : ℕ}, M.Fits w.s → Low.exec M.ops warm d n t r w = some x → M.Fits x.2.s
    --> e : Low.exec M.ops warm d (n + 1) t r w = some x
    simp only [Low.exec, body, ite_eq_iff, reduceCtorEq, and_false, or_false, false_or] at e
    obtain ⟨a, c, e⟩ | ⟨a, ⟨b, c, e⟩ | ⟨b, ⟨-, ⟨-, -, ⟨⟩⟩ | ⟨-, e⟩⟩ | ⟨-, ⟨-, c, e⟩ | ⟨-, c, e⟩⟩⟩⟩ := e
    --> a : M.ops.out w.s.1 < 2;  c : M.ops.cut w.s.1 ≤ M.ops.len w.s.2
    --> e : Low.exec M.ops warm d n t r { o := w.o, p := w.p, m := w.m, k := w.k, s := M.ops.kill w.s } = some x
    exacts [ih (by exact h.kill a c) e, ih (by exact (h.swap.kill b c).swap) e, h, ih (by exact h) e,
      ih (by exact h.write _ a c) e, ih (by exact (Fits.write (s := w.s.swap) (M := M) _ b c h.swap).swap) e]

theorem Machine.Valid.green (hM : M.Valid) : ∃ F : Pair → ℕ → ℝ≥0, (∀ p o, M.z ^ size p * 4 ^ L p.1 p.2 ≤ F p o) ∧
    ∀ r, ∃ P, M.Green r P ∧ (∀ p, ∀ o < 16, P 0 p o = F p o) ∧ ∀ t p o, P t p (o % 32) ≤ F p (o % 32) := by
  obtain ⟨hz, small, distinct, honest, kernel⟩ := hM
  --> hz : 0 < M.z;  small : ↑M.z * (3 * Real.exp (value / 2)) < 1
  --> distinct : ∀ a < 16, ∀ b < 16, decode (M.code a) = decode (M.code b) → a = b
  --> honest : ∀ (s : (Arm × κ) × Arm × κ) (t r : ℕ), Honest t (M.ops.policy s t r)
  --> kernel : ∀ (s : State κ), Kernel 2097152 M.code (M.gauge s)
  unfold Machine.Green
  --> ⊢ ∃ F, … ∧ ∀ (r : ℕ), ∃ P, (∀ {s : State κ} {p : Pair} {ℓ : ℕ}, Reach M.toController s p ℓ → Quiet M.toController s → ∀ (t o : ℕ), P (t + 1) p (o % 32) = ↑(M.ops.gauge s (o % 16)) / ↑2097152 * flow (M.ops.policy s (t + 1) r (o / 16 % 2)) fun v => P t (extend (decode (M.code (v % 16))) p) v) ∧ …
  generalize 2097152 = B at *
  --> B : ℕ;  kernel : ∀ (s : State κ), Kernel B M.code (M.gauge s)
  --> ⊢ ∃ F, … ∧ ∀ (r : ℕ), ∃ P, (∀ {s : State κ} {p : Pair} {ℓ : ℕ}, Reach M.toController s p ℓ → Quiet M.toController s → ∀ (t o : ℕ), P (t + 1) p (o % 32) = ↑(M.ops.gauge s (o % 16)) / ↑B * …) ∧ …
  choose Θ h0 h1 h using kernel
  --> Θ : State κ → ℕ × ℕ → ℕ;  h0 : ∀ (s : State κ), Θ s (0, 0) = 0
  --> h1 : ∀ (s : State κ) (M : Finset (ℕ × ℕ)), ∑ μ ∈ M, Θ s μ ≤ B
  --> h : ∀ (s : State κ) (a : ℕ), M.gauge s a ≤ Θ s (shape (decode (M.code a)))
  have (p : Pair) : ∃ s, ∀ s' ℓ, Reach M.1 s' p ℓ → Quiet M.1 s' → s = s' := by
    by_cases e : ∃ s ℓ, Reach M.1 s p ℓ ∧ Quiet M.1 s
    --> e : ∃ s ℓ, Reach M.toController s p ℓ ∧ Quiet M.toController s
    exacts [e.imp fun s ⟨_, h, q⟩ _ _ h' q' => h.unique h' q q', ⟨origin M.1, fun s ℓ h q => (e ⟨s, ℓ, h, q⟩).elim⟩]
  choose state hs using this
  --> state : Pair → State κ
  --> hs : ∀ (p : Pair) (s' : State κ) (ℓ : ℕ), Reach M.toController s' p ℓ → Quiet M.toController s' → state p = s'
  obtain ⟨F, hF⟩ := exists_green hz small (fun p μ => Θ (state p) μ / B) (by simp [h0])
    fun p A => by rw [← sum_div]; /-> p : Pair;  A : Finset (ℕ × ℕ)  ⊢ (∑ i ∈ A, ↑(Θ (state p) i)) / ↑B ≤ 1 -/ exact div_le_one_of_le₀ (mod_cast h1 _ A) zero_le
  --> F : Pair → ℕ × ℕ → ℝ≥0
  --> hF : ∀ (p : Pair) (μ : ℕ × ℕ) (A : Finset Pair), M.z ^ size p * 4 ^ L p.1 p.2 + ↑(Θ (state p) μ) / ↑B * ∑ a ∈ A, F (extend a p) (shape a) ≤ F p μ
  let action (a : ℕ) := decode (M.code a)
  refine ⟨fun p o => F p (shape (action (o % 16))), fun p o => le_self_add.trans (hF p _ ∅), fun r => ?_⟩
  --> r : ℕ
  --> ⊢ ∃ P, … ∧ (∀ (p : Pair), ∀ o < 16, P 0 p o = (fun p o => F p (shape (action (o % 16)))) p o) ∧ ∀ (t : ℕ) (p : Pair) (o : ℕ), P t p (o % 32) ≤ (fun p o => F p (shape (action (o % 16)))) p (o % 32)
  obtain ⟨P, zero, succ⟩ : ∃ P : ℕ → Pair → ℕ → ℝ≥0, (P 0 = fun p o => if o < 16 then F p (shape (action o)) else 0) ∧
      ∀ t, P (t + 1) = fun p o => M.gauge (state p) (o % 16) / B *
        flow (M.ops.policy (state p) (t + 1) r (o / 16)) fun v => P t (extend (action (v % 16)) p) v :=
    (fun a f => ⟨Nat.rec a f, rfl, fun _ => rfl⟩ : ∀ a (f : ℕ → _ → Pair → ℕ → ℝ≥0), ∃ P : ℕ → _, P 0 = a ∧ ∀ t, P (t + 1) = f t (P t))
      _ fun t P p o => M.gauge (state p) (o % 16) / B * flow (M.ops.policy (state p) (t + 1) r (o / 16)) fun v => P (extend (action (v % 16)) p) v
  have le (t p a) (ha : a < 16) : P t p a + P t p (a + 16) ≤ F p (shape (action a)) := by
    induction t generalizing p a with
    --> ⊢ P 0 p a + P 0 p (a + 16) ≤ F p (shape (action a))
    | zero => simp [zero, ha]
    | succ t ih =>
      --> ih : ∀ (p : Pair), ∀ a < 16, P t p a + P t p (a + 16) ≤ F p (shape (action a))
      --> ⊢ P (t + 1) p a + P (t + 1) p (a + 16) ≤ F p (shape (action a))
      simp only [succ, show a % 16 = a ∧ (a + 16) % 16 = a ∧ a / 16 = 0 ∧ (a + 16) / 16 = 1 by omega]
      --> ⊢ ((↑(M.gauge (state p) a) / ↑B * flow (M.ops.policy (state p) (t + 1) r 0) fun v => P t (extend (action (v % 16)) p) v) + ↑(M.gauge (state p) a) / ↑B * flow (M.ops.policy (state p) (t + 1) r 1) fun v => P t (extend (action (v % 16)) p) v) ≤ F p (shape (action a))
      grw [← mul_add, (honest ..).le, h, ← hF p _ ((range 16).image action), ← le_add_self (b := _ * _),
        sum_image fun a ha b hb => distinct a (by grind) b (by grind)]
      --> ⊢ ↑(Θ (state p) (shape (decode (M.code a)))) / ↑B * ∑ a ∈ range 16, (P t (extend (action (a % 16)) p) a + P t (extend (action ((a + 16) % 16)) p) (a + 16)) ≤ ↑(Θ (state p) (shape (action a))) / ↑B * ∑ x ∈ range 16, F (extend (decode (M.code x)) p) (shape (decode (M.code x)))
      gcongr with b hb
      --> b : ℕ;  hb : b ∈ range 16
      --> ⊢ P t (extend (action (b % 16)) p) b + P t (extend (action ((b + 16) % 16)) p) (b + 16) ≤ F (extend (decode (M.code b)) p) (shape (decode (M.code b)))
      simpa [Nat.mod_eq_of_lt (mem_range.1 hb)] using ih _ b (mem_range.1 hb)
  refine ⟨P, fun hr hq t o => ?_, by simp +contextual [zero, Nat.mod_eq_of_lt], fun t p o => le_trans ?_ (le t p _ (by omega))⟩
  --> s✝ : State κ;  p✝ : Pair;  hr : Reach M.toController s✝ p✝ ℓ✝;  hq : Quiet M.toController s✝;  t o : ℕ
  --> ⊢ P (t + 1) p✝ (o % 32) = ↑(M.ops.gauge s✝ (o % 16)) / ↑B * flow (M.ops.policy s✝ (t + 1) r (o / 16 % 2)) fun v => P t (extend (decode (M.code (v % 16))) p✝) v
  · simp only [succ, hs _ _ _ hr hq, show o % 32 % 16 = o % 16 ∧ o % 32 / 16 = o / 16 % 2 by omega]; /-> ⊢ (↑(M.gauge s✝ (o % 16)) / ↑B * flow … fun v => P t (extend (action (v % 16)) p✝) v) = ↑(M.ops.gauge s✝ (o % 16)) / ↑B * flow (M.ops.policy s✝ (t + 1) r (o / 16 % 2)) … -/ rfl
  --> t : ℕ;  p : Pair;  o : ℕ  ⊢ P t p (o % 32) ≤ P t p (o % 32 % 16) + P t p (o % 32 % 16 + 16)
  · obtain e | e : o % 32 % 16 = o % 32 ∨ o % 32 % 16 + 16 = o % 32 := by omega
    all_goals rw [e]; simp

theorem weight_wrote (hz : 0 < M.z) {q : Pair} (he : extend (decode (w.p / 8)) q = extend (decode w.p) p)
    (hs : size q = size p + 1) (b : Arm × κ) :
    (w.wrote M.ops b s).weight * M.price F w.o (w.p / 8) q (ℓ + (carry (digit w.p) b.1).toNat)
      ≤ w.weight * M.price F w.o w.p p ℓ := by
  have : (w.wrote M.ops b s).weight ≤ w.weight * M.z * 4 ^ (carry (digit w.p) b.1).toNat := by
    simp only [Walker.weight, Walker.wrote, Machine.ops, Machine.z]
    --> ⊢ ↑(w.m * (M.num + (carry (digit w.p) b.1).toNat * (3 * M.num)) / M.den) / 256 ^ w.k ≤ ↑w.m / 256 ^ w.k * (↑M.num / ↑M.den) * 4 ^ (carry (digit w.p) b.1).toNat
    grw [Nat.cast_div_le]
    --> ⊢ ↑(w.m * …) / ↑M.den / 256 ^ w.k ≤ …
    cases carry (digit w.p) b.1 <;> apply le_of_eq <;> simp <;> ring
  grw [this, Machine.price, Machine.price, he, hs, pow_succ, pow_add]
  --> ⊢ w.weight * M.z * 4 ^ (carry (digit w.p) b.1).toNat * (F (extend (decode w.p) p) (w.o % 32) / ↑(count w.o) / (M.z ^ size p * M.z * (4 ^ ℓ * 4 ^ (carry (digit w.p) b.1).toNat))) ≤ w.weight * (F (extend (decode w.p) p) (w.o % 32) / ↑(count w.o) / (M.z ^ size p * 4 ^ ℓ))
  field_simp; /-> ⊢ w.weight * … / ↑(count w.o) ≤ w.weight * … / ↑(count w.o) -/ rfl

theorem exec_mean (hM : M.Valid) {P} (hP : M.Green r P) {h : ℕ → State κ → ℝ≥0}
    (hh : ∀ o s p ℓ, Reach M.1 s p ℓ → o % 32 < 16 → h o s ≤ M.price (P 0) o 0 p ℓ) (ht : t ≤ warm) (hr : Reach M.1 w.s p ℓ) :
    E (fun d => (exec M.ops warm d n t r w).elim 0 fun x => (x.2.weight * h x.2.o x.2.s : ℝ≥0))
      ≤ (w.weight * M.price (P t) w.o w.p p ℓ : ℝ≥0) := by
  have fail {b : ℝ≥0} : E (fun _ => 0) ≤ b := (E_const 0).trans_le b.2
  --> fail : ∀ {b : ℝ≥0}, (E fun x => 0) ≤ ↑b
  induction n generalizing t w p ℓ with
  --> ⊢ (E fun d => (exec M.ops warm d 0 t r w).elim 0 …) ≤ …
  | zero => exact fail
  | succ n ih =>
    --> ih : ∀ {w : Walker (Arm × κ)} {p : Pair} {ℓ t : ℕ}, t ≤ warm → Reach M.toController w.s p ℓ → (E fun d => (exec M.ops warm d n t r w).elim 0 fun x => ↑(x.2.weight * h x.2.o x.2.s)) ≤ ↑(w.weight * M.price (P t) w.o w.p p ℓ)
    --> ⊢ (E fun d => (exec M.ops warm d (n + 1) t r w).elim 0 …) ≤ …
    generalize hV : (fun x : Option (ℕ × Walker _) => x.elim (0 : ℝ) fun x => (x.2.weight * h x.2.o x.2.s : ℝ≥0)) = V
    --> V : Option (ℕ × Walker (Arm × κ)) → ℝ
    --> hV : (fun x => x.elim 0 fun x => ↑(x.2.weight * h x.2.o x.2.s)) = V
    simp only [congrFun hV] at ih ⊢
    --> ih : ∀ {w : Walker (Arm × κ)} {p : Pair} {ℓ t : ℕ}, t ≤ warm → Reach M.toController w.s p ℓ → (E fun d => V (exec M.ops warm d n t r w)) ≤ …
    --> ⊢ (E fun d => V (exec M.ops warm d (n + 1) t r w)) ≤ ↑(w.weight * M.price (P t) w.o w.p p ℓ)
    simp only [exec, body, apply_ite V, ← congrFun hV none, ← congrFun hV (some (n, w))]
    refine mean_ite (fun a => mean_ite (fun c => ih ht (by exact hr.kill a c)) fun _ => fail) fun a => ?_
    --> a : ¬M.ops.out w.s.1 < 2  ⊢ (long)
    refine mean_ite (fun b => mean_ite (fun c => ih ht (by exact (hr.swap.kill b c).swap)) fun _ => fail) fun b => ?_
    --> b : ¬M.ops.out w.s.2 < 2  ⊢ (long)
    refine mean_ite (fun hp => mean_ite (fun _ => ?_) fun t0 => ?_) fun hp => mean_ite (fun hx => ?_) fun hx => ?_
    --> hp : w.p = 0;  x✝ : t = 0
    --> ⊢ (E fun d => if 16 ≤ w.o % 32 then none.elim 0 fun x => ↑(x.2.weight * h x.2.o x.2.s) else (some (n, w)).elim 0 fun x => ↑(x.2.weight * h x.2.o x.2.s)) ≤ …
    · refine mean_ite (fun _ => fail) fun ho => ?_
      --> ho : ¬16 ≤ w.o % 32  ⊢ (E fun d => …) ≤ …
      grw [E_const, ‹t = 0›, hp, ← hh _ _ _ _ hr (by omega)]; /-> ⊢ ((some (n, w)).elim 0 fun x => ↑(x.2.weight * h x.2.o x.2.s)) ≤ ↑(w.weight * h w.o w.s) -/ rfl
    --> hp : w.p = 0;  t0 : ¬t = 0
    --> ⊢ (E fun d => V (exec M.ops warm d n (t - 1) r (w.next M.ops warm t (M.ops.policy w.s t r (w.o / 16 % 2) d)))) ≤ …
    · obtain ⟨t, rfl⟩ := Nat.exists_eq_add_one_of_ne_zero t0
      --> ht : t + 1 ≤ warm;  t0 : ¬t + 1 = 0
      --> ⊢ (E fun d => V (exec M.ops warm d n (t + 1 - 1) r (w.next M.ops warm (t + 1) (M.ops.policy w.s (t + 1) r (w.o / 16 % 2) d)))) ≤ ↑(w.weight * M.price (P (t + 1)) w.o w.p p ℓ)
      have dep := (hM.honest w.s (t + 1) r).dep (w.o / 16 % 2) (by omega)
      --> dep : Dep {j | j / 4 = t + 1} (M.ops.policy w.s (t + 1) r (w.o / 16 % 2))
      let G (o : ℕ) (d : Draw) := V (exec M.ops warm d n t r (w.next M.ops warm (t + 1) o))
      let f (v : ℕ) := P t (extend (decode (M.code (v % 16))) p) v
      let x := w.weight * M.ops.gauge w.s (w.o % 16) / (2097152 : ℕ) / count w.o / (M.z ^ size p * 4 ^ ℓ)
      have key (o) : E (G o) ≤ x * payoff f o := by
        refine (ih (w := w.next ..) (by omega) hr).trans (NNReal.coe_le_coe.2 (?_ : _ ≤ x * payoff f o))
        --> ⊢ (w.next M.ops warm (t + 1) o).weight * M.price (P t) (w.next M.ops warm (t + 1) o).o (w.next M.ops warm (t + 1) o).p p ℓ ≤ x * payoff f o
        grw [weight_next _ _ ht]
        --> ⊢ w.weight * ↑(M.ops.gauge w.s (w.o % 16)) / ↑(count w.o) * ↑(credit o) / ↑2097152 * … ≤ x * payoff f o
        simp only [Walker.next, Walker.start, Machine.price, payoff, x, f, show M.ops.code = M.code from rfl,
          show o % 32 % 16 = o % 16 by omega]
        --> ⊢ … * (P t (extend (decode (M.code (o % 16))) p) (o % 32) / ↑(count o) / (M.z ^ size p * 4 ^ ℓ)) ≤ w.weight * ↑(M.ops.gauge w.s (w.o % 16)) / ↑2097152 / ↑(count w.o) / (M.z ^ size p * 4 ^ ℓ) * (↑(credit o) * P t (extend (decode (M.code (o % 16))) p) (o % 32) / ↑(count o))
        exact le_of_eq (by ring)
      refine (E_bind (by grind) dep G fun _ => (exec_dep hM.honest _ _ t ..).map V).trans_le ?_
      --> ⊢ (E fun d => E (G …)) ≤ …
      grw [E_mono (dep.map (E <| G ·)) (dep.map fun o => (x : ℝ) * payoff f o) fun _ => key _, E_const_mul, Machine.price, hp,
        show extend (decode 0) p = p by rw [decode]; rfl, hP hr ⟨a, b⟩]
      --> ⊢ (↑x * E fun d => ↑(payoff f …)) ≤ ↑(w.weight * ((↑(M.ops.gauge w.s (w.o % 16)) / ↑2097152 * flow (M.ops.policy w.s (t + 1) r (w.o / 16 % 2)) fun v => P t (extend (decode (M.code (v % 16))) p) v) / ↑(count w.o) / (M.z ^ size p * 4 ^ ℓ)))
      push_cast [x, f, flow]
      --> ⊢ (↑w.weight * ↑(M.ops.gauge w.s (w.o % 16)) / 2097152 / ↑(count w.o) / (↑M.z ^ size p * 4 ^ ℓ) * E fun d => ↑(payoff (fun v => …) (M.ops.policy w.s (t + 1) r (w.o / 16 % 2) d))) ≤ ↑w.weight * ((↑(M.ops.gauge w.s (w.o % 16)) / 2097152 * E fun x => ↑(payoff (fun v => P t (extend (decode (M.code (v % 16))) p) v) (M.ops.policy w.s (t + 1) r (w.o / 16 % 2) x))) / ↑(count w.o) / (↑M.z ^ size p * 4 ^ ℓ))
      exact le_of_eq (by ring)
    --> hp : ¬w.p = 0;  hx : w.p % 8 < 4
    --> ⊢ (E fun d => if M.ops.len w.s.1 < M.ops.room then V (exec M.ops warm d n t r (w.wrote M.ops w.s.2 (M.ops.write (digit w.p) w.s))) else none.elim 0 fun x => ↑(x.2.weight * h x.2.o x.2.s)) ≤ …
    · refine mean_ite (fun _ => (ih ht (by exact hr.write _ a)).trans (weight_wrote hM.pos ?_ ?_ _)) fun _ => fail
      --> x✝ : M.ops.len w.s.1 < M.ops.room
      --> ⊢ extend (decode (w.p / 8)) (digit w.p :: p.1, p.2) = extend (decode w.p) p
      · rw [decode.eq_1 w.p]; /-> ⊢ … = extend (if w.p = 0 then ([], []) else extend (decode (w.p / 8)) (if w.p % 8 < 4 then ([digit w.p], []) else ([], [digit w.p]))) p -/ simp [hp, hx, extend]
      --> x✝ : M.ops.len w.s.1 < M.ops.room  ⊢ size (digit w.p :: p.1, p.2) = size p + 1
      · exact Nat.succ_add ..
    --> hp : ¬w.p = 0;  hx : ¬w.p % 8 < 4
    --> ⊢ (E fun d => if M.ops.len w.s.2 < M.ops.room then V (exec M.ops warm d n t r (w.wrote M.ops w.s.1 (M.ops.write (digit w.p) w.s.swap).swap)) else none.elim 0 fun x => ↑(x.2.weight * h x.2.o x.2.s)) ≤ …
    · refine mean_ite (fun _ => (ih ht (by exact (hr.swap.write _ b).swap)).trans (weight_wrote hM.pos ?_ rfl _)) fun _ => fail
      --> x✝ : M.ops.len w.s.2 < M.ops.room
      --> ⊢ extend (decode (w.p / 8)) (digit w.p :: (Prod.swap p).1, (Prod.swap p).2).swap = extend (decode w.p) p
      rw [decode.eq_1 w.p]; simp [hp, hx, extend]

theorem Machine.Valid.prices (hM : M.Valid) : ∃ h : ℕ → State κ → ℝ≥0, ∀ o s, M.Fits s → 0 < h o s ∧
    ∀ warm n t r m k, t ≤ warm →
      E (fun d => (exec M.ops warm d n t r ⟨o, 0, m, k, s⟩).elim 0 fun x => (x.2.weight * h x.2.o x.2.s : ℝ≥0))
        ≤ m / 256 ^ k * h o s := by
  obtain ⟨F, stop, hF⟩ := hM.green
  --> F : Pair → ℕ → ℝ≥0;  stop : ∀ (p : Pair) (o : ℕ), M.z ^ size p * 4 ^ L p.1 p.2 ≤ F p o
  --> hF : ∀ (r : ℕ), ∃ P, M.Green r P ∧ (∀ (p : Pair), ∀ o < 16, P 0 p o = F p o) ∧ ∀ (t : ℕ) (p : Pair) (o : ℕ), P t p (o % 32) ≤ F p (o % 32)
  have hz := hM.pos
  --> hz : 0 < M.z
  let h (o s) := ⨅ x : {x : Pair × ℕ // Reach M.1 s x.1 x.2}, M.price F o 0 x.1.1 x.1.2
  refine ⟨h, fun o s ⟨_, _, p, ℓ, hr⟩ => ?_⟩
  --> o : ℕ;  s : State κ;  x✝ : M.Fits s;  left✝¹ : List.length s.1.1 ≤ M.room
  --> left✝ : List.length s.2.1 ≤ M.room;  p : Pair;  ℓ : ℕ;  hr : Reach M.toController s p ℓ
  have : Nonempty {x : Pair × ℕ // Reach M.1 s x.1 x.2} := ⟨(p, ℓ), hr⟩
  refine ⟨lt_of_lt_of_le (b := 1 / (count o : ℝ≥0)) (by simp [count]) (le_ciInf fun ⟨(p, ℓ), hr⟩ => ?_), fun warm n t r m k ht => ?_⟩
  --> hr✝ : Reach M.toController s p✝ ℓ✝;  x✝ : { x // Reach M.toController s x.1 x.2 }
  --> hr : Reach M.toController s (p, ℓ).1 (p, ℓ).2
  --> ⊢ 1 / ↑(count o) ≤ M.price F o 0 (↑⟨(p, ℓ), hr⟩).1 (↑⟨(p, ℓ), hr⟩).2
  · grw [Machine.price, show extend (decode 0) p = p by rw [decode]; rfl, ← stop, ← hr.le]
    --> ⊢ 1 / ↑(count o) ≤ M.z ^ size p * 4 ^ (p, ℓ).2 / ↑(count o) / (M.z ^ size (↑⟨(p, ℓ), hr⟩).1 * 4 ^ (↑⟨(p, ℓ), hr⟩).2)
    exacts [le_of_eq (by field_simp), by norm_num]
  --> warm n t r m k : ℕ;  ht : t ≤ warm
  · rw [NNReal.coe_iInf, Real.mul_iInf_of_nonneg (by positivity)]
    --> ⊢ … ≤ ⨅ i, ↑m / 256 ^ k * ↑(M.price F o 0 (↑i).1 (↑i).2)
    obtain ⟨P, hP, zero, le⟩ := hF r
    --> P : ℕ → Pair → ℕ → ℝ≥0;  hP : M.Green r P;  zero : ∀ (p : Pair), ∀ o < 16, P 0 p o = F p o
    --> le : ∀ (t : ℕ) (p : Pair) (o : ℕ), P t p (o % 32) ≤ F p (o % 32)
    refine le_ciInf fun x => (exec_mean (w := ⟨o, 0, m, k, s⟩) (h := h) hM hP (fun o s p ℓ hr ho => ?_) ht x.2).trans ?_
    --> x✝ : M.Fits s✝;  left✝¹ : List.length s✝.1.1 ≤ M.room;  left✝ : List.length s✝.2.1 ≤ M.room
    --> hr✝ : Reach M.toController s✝ p✝ ℓ✝;  this : Nonempty { x // Reach M.toController s✝ x.1 x.2 }
    --> x : { x // Reach M.toController s✝ x.1 x.2 };  ho : o % 32 < 16  ⊢ h o s ≤ M.price (P 0) o 0 p ℓ
    · exact (ciInf_le' _ ⟨(p, ℓ), hr⟩).trans_eq (by simp only [Machine.price, zero _ _ ho])
    --> x : { x // Reach M.toController s x.1 x.2 }
    --> ⊢ ↑(….weight * M.price (P t) { o := o, p := 0, m := m, k := k, s := s }.o { o := o, p := 0, m := m, k := k, s := s }.p (↑x).1 (↑x).2) ≤ ↑m / 256 ^ k * ↑(M.price F o 0 (↑x).1 (↑x).2)
    · grw [Machine.price, le]; /-> ⊢ ↑(… * (F (extend (decode …) (↑x).1) ({ o := o, p := 0, m := m, k := k, s := s }.o % 32) / ↑(count { o := o, p := 0, m := m, k := k, s := s }.o) / (M.z ^ size (↑x).1 * 4 ^ (↑x).2))) ≤ … -/ rfl

end
end Low

end

section -- Common.Bits


/-! Bit-parallel LCS. A row of `w` cells is a number whose bit `i` is set when cell `i` is a hole (no increment).
The carry enters at bit 0 (far) and leaves at bit `w - 1` (near). `m` has the cells that match the new letter. -/

namespace Bits

/-- The holes of the next row. -/
def crossV (w v m u : ℕ) : ℕ := (v + (v &&& m) + u) % 2 ^ w ||| v - (v &&& m)

/-- The carry out. -/
def crossU (w v m u : ℕ) : ℕ := (v + (v &&& m) + u) / 2 ^ w

variable {w v m u : ℕ}

theorem testBit_limbs {a : ℕ} (b : ℕ) (ha : a < 2 ^ w) (i : ℕ) :
    (a + 2 ^ w * b).testBit i = if i < w then a.testBit i else b.testBit (i - w) := by
  rw [add_comm, Nat.testBit_two_pow_mul_add _ ha]

theorem and_limbs {a c : ℕ} (b d : ℕ) (ha : a < 2 ^ w) (hc : c < 2 ^ w) :
    (a + 2 ^ w * b) &&& (c + 2 ^ w * d) = (a &&& c) + 2 ^ w * (b &&& d) := by
  refine Nat.eq_of_testBit_eq fun i => ?_
  --> i : ℕ  ⊢ (a + 2 ^ w * b &&& c + 2 ^ w * d).testBit i = ((a &&& c) + 2 ^ w * (b &&& d)).testBit i
  rw [Nat.testBit_and, testBit_limbs _ ha, testBit_limbs _ hc, testBit_limbs _ (Nat.and_lt_two_pow _ hc)]
  --> ⊢ ((if i < w then a.testBit i else b.testBit (i - w)) && if i < w then c.testBit i else d.testBit (i - w)) = if i < w then (a &&& c).testBit i else (b &&& d).testBit (i - w)
  split_ifs <;> simp

theorem or_limbs {a c : ℕ} (b d : ℕ) (ha : a < 2 ^ w) (hc : c < 2 ^ w) :
    (a + 2 ^ w * b) ||| (c + 2 ^ w * d) = (a ||| c) + 2 ^ w * (b ||| d) := by
  refine Nat.eq_of_testBit_eq fun i => ?_
  --> i : ℕ  ⊢ (a + 2 ^ w * b ||| c + 2 ^ w * d).testBit i = ((a ||| c) + 2 ^ w * (b ||| d)).testBit i
  rw [Nat.testBit_or, testBit_limbs _ ha, testBit_limbs _ hc, testBit_limbs _ (Nat.or_lt_two_pow ha hc)]
  --> ⊢ ((if i < w then a.testBit i else b.testBit (i - w)) || if i < w then c.testBit i else d.testBit (i - w)) = if i < w then (a ||| c).testBit i else (b ||| d).testBit (i - w)
  split_ifs <;> simp

theorem limbs_lt {a b k : ℕ} (ha : a < 2 ^ w) (hb : b < 2 ^ k) : a + 2 ^ w * b < 2 ^ (w + k) := by
  rw [pow_add]; /-> ⊢ a + 2 ^ w * b < 2 ^ w * 2 ^ k -/ nlinarith

theorem sum_limbs (v' m' u : ℕ) (hv : v < 2 ^ w) (hm : m < 2 ^ w) :
    v + 2 ^ w * v' + ((v + 2 ^ w * v') &&& (m + 2 ^ w * m')) + u
      = v + (v &&& m) + u + 2 ^ w * (v' + (v' &&& m')) := by
  rw [and_limbs _ _ hv hm]; /-> ⊢ v + 2 ^ w * v' + ((v &&& m) + 2 ^ w * (v' &&& m')) + u = v + (v &&& m) + u + 2 ^ w * (v' + (v' &&& m')) -/ ring

theorem crossU_limbs (k v' m' u : ℕ) (hv : v < 2 ^ w) (hm : m < 2 ^ w) :
    crossU (w + k) (v + 2 ^ w * v') (m + 2 ^ w * m') u = crossU k v' m' (crossU w v m u) := by
  unfold crossU
  --> ⊢ (v + 2 ^ w * v' + (v + 2 ^ w * v' &&& m + 2 ^ w * m') + u) / 2 ^ (w + k) = (v' + (v' &&& m') + (v + (v &&& m) + u) / 2 ^ w) / 2 ^ k
  rw [sum_limbs _ _ _ hv hm, pow_add, ← Nat.div_div_eq_div_mul, Nat.add_mul_div_left _ _ (Nat.two_pow_pos w),
    add_comm]

theorem crossV_limbs (k v' m' u : ℕ) (hv : v < 2 ^ w) (hm : m < 2 ^ w) :
    crossV (w + k) (v + 2 ^ w * v') (m + 2 ^ w * m') u
      = crossV w v m u + 2 ^ w * crossV k v' m' (crossU w v m u) := by
  have h : v &&& m ≤ v := Nat.and_le_left
  have h' := Nat.mul_le_mul_left (2 ^ w) (Nat.and_le_left (n := v') (m := m'))
  --> h' : 2 ^ w * (v' &&& m') ≤ 2 ^ w * v'
  unfold crossV crossU
  --> ⊢ (v + 2 ^ w * v' + (v + 2 ^ w * v' &&& m + 2 ^ w * m') + u) % 2 ^ (w + k) ||| v + 2 ^ w * v' - (v + 2 ^ w * v' &&& m + 2 ^ w * m') = ((v + (v &&& m) + u) % 2 ^ w ||| v - (v &&& m)) + 2 ^ w * ((v' + (v' &&& m') + (v + (v &&& m) + u) / 2 ^ w) % 2 ^ k ||| v' - (v' &&& m'))
  rw [← or_limbs _ _ (Nat.mod_lt _ (Nat.two_pow_pos w)) (by omega), sum_limbs _ _ _ hv hm, pow_add, Nat.mod_mul,
    Nat.add_mul_div_left _ _ (Nat.two_pow_pos w), Nat.add_mul_mod_self_left, and_limbs _ _ hv hm, Nat.mul_sub,
    add_comm (_ / _)]
  --> ⊢ (v + (v &&& m) + u) % 2 ^ w + 2 ^ w * (… % 2 ^ k) ||| v + 2 ^ w * v' - ((v &&& m) + 2 ^ w * (v' &&& m')) = (v + (v &&& m) + u) % 2 ^ w + 2 ^ w * ((v' + (v' &&& m') + (v + (v &&& m) + u) / 2 ^ w) % 2 ^ k) ||| v - (v &&& m) + (2 ^ w * v' - 2 ^ w * (v' &&& m'))
  congr 1
  --> ⊢ v + 2 ^ w * v' - ((v &&& m) + 2 ^ w * (v' &&& m')) = v - (v &&& m) + (2 ^ w * v' - 2 ^ w * (v' &&& m'))
  omega

/-- The complement, to get the third letter's mask from the other two. -/
theorem testBit_compl (hv : v < 2 ^ w) (i : ℕ) : (2 ^ w - 1 - v).testBit i = (decide (i < w) && !v.testBit i) := by
  rw [← Nat.testBit_two_pow_sub_succ hv]
  --> ⊢ (2 ^ w - 1 - v).testBit i = (2 ^ w - (v + 1)).testBit i
  congr 1
  --> ⊢ 2 ^ w - 1 - v = 2 ^ w - (v + 1)
  omega

end Bits

end

section -- Low.Words



/-! The band in machine words: four bit planes per arm, with 63 cells per word and the nearest cell at bit 62 of word 0. -/

namespace Low
open Chance
noncomputable section

def word (f : Cell → Bool) : ℕ → Arm → ℕ
  | w + 1, e :: r => word f w r + 2 ^ w * (f e).toNat
  | _, _ => 0

def limb (f : Cell → Bool) (a : Arm) (k : ℕ) : ℕ := word f 63 (a.drop (63 * k))

structure Side (κ : Type) where
  (h l g t : ℕ → ℕ)
  n : ℕ
  c : κ

variable {κ : Type}

def enc (a : Arm × κ) : Side κ :=
  ⟨limb Cell.hole a.1, limb (·.letter == 1) a.1, limb (·.letter == 2) a.1, limb Cell.tag a.1, a.1.length, a.2⟩

def shift (A n b : ℕ) (w : ℕ → ℕ) (k : ℕ) : ℕ :=
  let s := (w k + (match k with | 0 => b | k + 1 => w k % 2) * 2 ^ 63) / 2
  match A - k with
  | 0 => if n < 63 * k then w k else s
  | _ + 1 => s

def nth (w : ℕ → ℕ) (q : ℕ) : ℕ → ℕ
  | 0 => 0
  | k + 1 => if q = k then w k else nth w q k

def keep (W n : ℕ) (w : ℕ → ℕ) (k : ℕ) : ℕ :=
  if k < n / 63 then w k else if k = n / 63 then nth w (n / 63) W - nth w (n / 63) W % 2 ^ (63 - n % 63) else 0

def window (W n : ℕ) (w : ℕ → ℕ) : ℕ :=
  nth w (n / 63) W % 2 ^ (63 - n % 63) * 2 ^ (n % 63) + nth w (n / 63 + 1) W / 2 ^ (63 - n % 63)

def mask (c l g : ℕ) : ℕ := (2 ^ 64 - 1 - (l + g)) * ((2 - c) / 2) + l * (c % 2) + g * (c / 2)

def crossWord (c h l g u : ℕ) : ℕ := h + (h &&& mask c l g) + u ||| h - (h &&& mask c l g)

abbrev Crossing := ℕ → ℕ → ℕ → ℕ → ℕ → ℕ

def crossLimb (X : Crossing) (A c : ℕ) (b : Side κ) (k u : ℕ) : ℕ :=
  let s := X c (b.h k) (b.l k) (b.g k) u
  match A - k with
  | 0 => if b.n ≤ 63 * k then 0 else s
  | _ + 1 => s

def carries (X : Crossing) (A c : ℕ) (b : Side κ) : ℕ → ℕ → ℕ
  | 0, _ => 0
  | j + 1, k => crossLimb X A c b k (carries X A c b j (k + 1)) / 2 ^ 63

def Side.words (a : Side κ) (W : ℕ) : List ℕ :=
  a.n :: ((List.range W).map a.h ++ (List.range W).map a.l ++ (List.range W).map a.g ++ (List.range W).map a.t)

variable {f : Cell → Bool} {a : Arm} {W : ℕ}

@[simp] theorem word_nil (w : ℕ) : word f w [] = 0 := by simp [word]

@[simp] theorem word_zero : word f 0 a = 0 := by simp [word]

theorem word_lt (f : Cell → Bool) (w : ℕ) (a : Arm) : word f w a < 2 ^ w := by
  fun_induction word
  --> e✝ : Cell;  r✝ : List Cell;  ih1✝ : word f w✝ r✝ < 2 ^ w✝
  --> ⊢ word f w✝ r✝ + 2 ^ w✝ * (f e✝).toNat < 2 ^ w✝.succ
  exacts [Bits.limbs_lt (k := 1) ‹_› (Bool.toNat_lt _), by positivity]

theorem word_add (f : Cell → Bool) (v w : ℕ) (a : Arm) : word f (v + w) a = word f v (a.drop w) + 2 ^ v * word f w a := by
  induction w generalizing a <;> cases a <;> simp [word, *]
  --> a✝ : ∀ (a : Arm), word f (v + n✝) a = word f v (List.drop n✝ a) + 2 ^ v * word f n✝ a;  head✝ : Cell
  --> tail✝ : List Cell
  --> ⊢ word f v (List.drop n✝ tail✝) + 2 ^ v * word f n✝ tail✝ + 2 ^ (v + n✝) * (f head✝).toNat = word f v (List.drop n✝ tail✝) + 2 ^ v * (word f n✝ tail✝ + 2 ^ n✝ * (f head✝).toNat)
  ring

theorem word_mod_div (f : Cell → Bool) {v w n : ℕ} (h : v + w = n) (a : Arm) :
    word f n a % 2 ^ v = word f v (a.drop w) ∧ word f n a / 2 ^ v = word f w a :=
  ((Nat.div_mod_unique (by positivity)).2 ⟨h ▸ (word_add ..).symm, word_lt ..⟩).symm

theorem word_take (w n : ℕ) : word f w (a.take n) = 2 ^ (w - n) * word f (min w n) a := by
  induction a generalizing w n <;> cases w <;> cases n <;> simp [word, *, mul_add, ← mul_assoc, ← pow_add]

theorem limb_zero {k : ℕ} (h : a.length ≤ 63 * k) : limb f a k = 0 := by simp [limb, List.drop_of_length_le h]

theorem nth_limb (h : a.length ≤ 63 * W) (q : ℕ) : nth (limb f a) q W = limb f a q := by
  replace h (hq : W ≤ q) : limb f a q = 0 := limb_zero (by omega)
  induction W <;> grind [nth]

theorem limb_cons (A : ℕ) (e : Cell) : limb f (e :: a) = shift A a.length (f e).toNat (limb f a) := by
  have (a : Arm) : word f 63 a = (word f 63 (a.drop 1) + word f 1 a * 2 ^ 63) / 2 := by
    rw [word_add f 62 1, ← (word_mod_div f (v := 1) (w := 62) (n := 63) rfl _).2]; /-> ⊢ word f 63 (List.drop 1 a) / 2 ^ 1 + 2 ^ 62 * word f 1 a = … -/ omega
  ext k
  --> k : ℕ  ⊢ limb f (e :: a) k = shift A (List.length a) (f e).toNat (limb f a) k
  unfold shift
  --> ⊢ limb f (e :: a) k = have s := (limb f a k + (match k with | 0 => (f e).toNat | k.succ => limb f a k % 2) * 2 ^ 63) / 2; match A - k with | 0 => if List.length a < 63 * k then limb f a k else s | n.succ => s
  extract_lets s
  --> s : ℕ
  --> ⊢ limb f (e :: a) k = match A - k with | 0 => if List.length a < 63 * k then limb f a k else s | n.succ => s
  suffices limb f (e :: a) k = s by grind [limb_zero]
  unfold s
  --> ⊢ limb f (e :: a) k = (limb f a k + (match k with | 0 => (f e).toNat | k.succ => limb f a k % 2) * 2 ^ 63) / 2
  cases k <;> rw [limb, this] <;> dsimp only
  --> ⊢ (word f 63 (List.drop 1 (List.drop (63 * 0) (e :: a))) + word f 1 (List.drop (63 * 0) (e :: a)) * 2 ^ 63) / 2 = (limb f a 0 + (f e).toNat * 2 ^ 63) / 2
  · rw [show word f 1 (List.drop (63 * 0) (e :: a)) = (f e).toNat by simp [word]]; /-> ⊢ (… + (f e).toNat * 2 ^ 63) / 2 = … -/ rfl
  --> ⊢ (word f 63 (List.drop 1 (List.drop (63 * (n✝ + 1)) (e :: a))) + word f 1 (List.drop (63 * (n✝ + 1)) (e :: a)) * 2 ^ 63) / 2 = (limb f a (n✝ + 1) + limb f a n✝ % 2 * 2 ^ 63) / 2
  · rw [limb, limb, show word f 63 _ % 2 = _ from (word_mod_div f (v := 1) (w := 62) rfl _).1]
    --> ⊢ … = (word f 63 (List.drop (63 * (n✝ + 1)) a) + word f 1 (List.drop 62 (List.drop (63 * n✝) a)) * 2 ^ 63) / 2
    rw [List.drop_drop, List.drop_drop, List.drop_succ_cons, Nat.mul_succ, List.drop_succ_cons]

theorem limb_take (h : a.length ≤ 63 * W) (n : ℕ) : limb f (a.take n) = keep W n (limb f a) := by
  ext k
  --> k : ℕ  ⊢ limb f (List.take n a) k = keep W n (limb f a) k
  rw [keep, nth_limb h, limb, List.drop_take, word_take]
  --> ⊢ 2 ^ (63 - (n - 63 * k)) * word f (min 63 (n - 63 * k)) (List.drop (63 * k) a) = if k < n / 63 then limb f a k else if k = n / 63 then limb f a (n / 63) - limb f a (n / 63) % 2 ^ (63 - n % 63) else 0
  split_ifs with h1 h2
  --> h1 : k < n / 63
  --> ⊢ 2 ^ (63 - (n - 63 * k)) * word f (min 63 (n - 63 * k)) (List.drop (63 * k) a) = limb f a k
  · rw [min_eq_left (by omega), Nat.sub_eq_zero_of_le (by omega), limb]; /-> ⊢ 2 ^ 0 * word f 63 (List.drop (63 * k) a) = word f 63 (List.drop (63 * k) a) -/ simp
  --> h1 : ¬k < n / 63;  h2 : k = n / 63
  --> ⊢ 2 ^ (63 - (n - 63 * k)) * word f (min 63 (n - 63 * k)) (List.drop (63 * k) a) = limb f a (n / 63) - limb f a (n / 63) % 2 ^ (63 - n % 63)
  · rw [← Nat.mul_div_self_eq_mod_sub_self, limb, (word_mod_div f (w := n % 63) (by omega) _).2, h2, ← Nat.mod_eq_sub,
      min_eq_right (by omega)]
  --> h1 : ¬k < n / 63;  h2 : ¬k = n / 63
  --> ⊢ 2 ^ (63 - (n - 63 * k)) * word f (min 63 (n - 63 * k)) (List.drop (63 * k) a) = 0
  · simp [show n - 63 * k = 0 by omega]

theorem window_limb (h : a.length ≤ 63 * W) (n : ℕ) : window W n (limb f a) = word f 63 (a.drop n) := by
  have e := word_add f (n % 63) (63 - n % 63) (a.drop n)
  --> e : word f (n % 63 + (63 - n % 63)) (List.drop n a) = word f (n % 63) (List.drop (63 - n % 63) (List.drop n a)) + 2 ^ (n % 63) * word f (63 - n % 63) (List.drop n a)
  rw [Nat.add_sub_cancel' (by omega)] at e
  --> e : word f 63 (List.drop n a) = …
  simp only [window, nth_limb h]
  --> ⊢ limb f a (n / 63) % 2 ^ (63 - n % 63) * 2 ^ (n % 63) + limb f a (n / 63 + 1) / 2 ^ (63 - n % 63) = word f 63 (List.drop n a)
  simp only [limb, word_mod_div f (v := 63 - n % 63) (w := n % 63) (n := 63) (by omega), e, List.drop_drop,
    Nat.div_add_mod, show n + (63 - n % 63) = 63 * (n / 63 + 1) by omega]
  --> ⊢ word f (63 - n % 63) (List.drop n a) * 2 ^ (n % 63) + word f (n % 63) (List.drop (63 * (n / 63 + 1)) a) = word f (n % 63) (List.drop (63 * (n / 63 + 1)) a) + 2 ^ (n % 63) * word f (63 - n % 63) (List.drop n a)
  ring

theorem testBit_word (w i : ℕ) (hi : i < w) : (word f w a).testBit i = a[w - (i + 1)]?.any f := by
  rw [Nat.testBit_eq_decide_div_mod_eq, (word_mod_div f (w := w - i) (by omega) _).2,
    show _ % 2 = _ from (word_mod_div f (v := 1) (w := w - (i + 1)) (n := w - i) (by omega) _).1, ← List.head?_drop]
  --> ⊢ decide (word f 1 (List.drop (w - (i + 1)) a) = 1) = Option.any f (List.drop (w - (i + 1)) a).head?
  cases a.drop _ <;> simp [word]

theorem testBit_mask (c : Fin 3) (a : Arm) (i : ℕ) (hi : i < 63) (e : Cell) (he : a[63 - (i + 1)]? = some e) :
    (mask c (word (·.letter == 1) 63 a) (word (·.letter == 2) 63 a)).testBit i = (e.letter == c) := by
  have (w : ℕ) (a : Arm) : word (·.letter == 1) w a + word (·.letter == 2) w a = word (!·.letter == 0) w a := by
    have : ∀ c : Fin 3, (!c == 0).toNat = (c == 1).toNat + (c == 2).toNat := by decide
    induction a generalizing w <;> cases w <;> simp only [word, this]
    --> he : a[63 - (i + 1)]? = some e;  tail✝ : List Cell
    --> tail_ih✝ : ∀ (w : ℕ), word (fun x => x.letter == 1) w tail✝ + word (fun x => x.letter == 2) w tail✝ = word (fun x => !x.letter == 0) w tail✝
    --> ⊢ word (fun x => x.letter == 1) n✝ tail✝ + 2 ^ n✝ * (head✝.letter == 1).toNat + (word (fun x => x.letter == 2) n✝ tail✝ + 2 ^ n✝ * (head✝.letter == 2).toNat) = word (fun x => !x.letter == 0) n✝ tail✝ + 2 ^ n✝ * ((head✝.letter == 1).toNat + (head✝.letter == 2).toNat)
    grind
  have h0 := Bits.testBit_compl (w := 64) ((word_lt (!·.letter == 0) 63 a).trans (by norm_num)) i
  --> h0 : (2 ^ 64 - 1 - word (fun x => !x.letter == 0) 63 a).testBit i = (decide (i < 64) && !(word (fun x => !x.letter == 0) 63 a).testBit i)
  rw [mask, this]
  --> ⊢ ((2 ^ 64 - 1 - word (fun x => !x.letter == 0) 63 a) * ((2 - ↑c) / 2) + word (fun x => x.letter == 1) 63 a * (↑c % 2) + word (fun x => x.letter == 2) 63 a * (↑c / 2)).testBit i = (e.letter == c)
  generalize 2 ^ 64 - 1 - _ = x at h0
  --> x : ℕ;  h0 : x.testBit i = (decide (i < 64) && !(word (fun x => !x.letter == 0) 63 a).testBit i)
  --> ⊢ (x * ((2 - ↑c) / 2) + … + …).testBit i = (e.letter == c)
  simp only [testBit_word _ _ hi, he, show i < 64 by omega] at h0
  --> h0 : x.testBit i = (decide True && !Option.any (fun x => !x.letter == 0) (some e))
  fin_cases c <;> simp [h0, testBit_word _ _ hi, he, -Nat.reduceSubDiff]

theorem word_cross (c : Fin 3) (w m : ℕ) (a : Arm) (h : ∀ i < w, ∀ e, a[w - (i + 1)]? = some e → m.testBit i = (e.letter == c)) :
    Bits.crossV w (word Cell.hole w a) m (carry c (a.drop w)).toNat = word Cell.hole w (cross c a) ∧
      Bits.crossU w (word Cell.hole w a) m (carry c (a.drop w)).toNat = (carry c a).toNat := by
  induction a generalizing w m with
  --> h : ∀ i < w, ∀ (e : Cell), [][w - (i + 1)]? = some e → m.testBit i = (e.letter == c)
  --> ⊢ Bits.crossV w (word Cell.hole w []) m (carry c (List.drop w [])).toNat = word Cell.hole w (cross c []) ∧ Bits.crossU w (word Cell.hole w []) m (carry c (List.drop w [])).toNat = (carry c []).toNat
  | nil => simp [Bits.crossV, Bits.crossU, carry, cross]
  | cons e a ih =>
    --> e : Cell;  a : List Cell
    --> ih : ∀ (w m : ℕ), (∀ i < w, ∀ (e : Cell), a[w - (i + 1)]? = some e → m.testBit i = (e.letter == c)) → Bits.crossV w (word Cell.hole w a) m (carry c (List.drop w a)).toNat = word Cell.hole w (cross c a) ∧ Bits.crossU w (word Cell.hole w a) m (carry c (List.drop w a)).toNat = (carry c a).toNat
    --> h : ∀ i < w, ∀ (e_1 : Cell), (e :: a)[w - (i + 1)]? = some e_1 → m.testBit i = (e_1.letter == c)
    --> ⊢ Bits.crossV w (word Cell.hole w (e :: a)) m (carry c (List.drop w (e :: a))).toNat = word Cell.hole w (cross c (e :: a)) ∧ Bits.crossU w (word Cell.hole w (e :: a)) m (carry c (List.drop w (e :: a))).toNat = (carry c (e :: a)).toNat
    obtain _ | w := w
    --> h : ∀ i < 0, ∀ (e_1 : Cell), (e :: a)[0 - (i + 1)]? = some e_1 → m.testBit i = (e_1.letter == c)
    --> ⊢ Bits.crossV 0 (word Cell.hole 0 (e :: a)) m (carry c (List.drop 0 (e :: a))).toNat = word Cell.hole 0 (cross c (e :: a)) ∧ Bits.crossU 0 (word Cell.hole 0 (e :: a)) m (carry c (List.drop 0 (e :: a))).toNat = (carry c (e :: a)).toNat
    · simp [Bits.crossV, Bits.crossU, Nat.mod_one]
    --> h : ∀ i < w + 1, ∀ (e_1 : Cell), (e :: a)[w + 1 - (i + 1)]? = some e_1 → m.testBit i = (e_1.letter == c)
    --> ⊢ Bits.crossV (w + 1) (word Cell.hole (w + 1) (e :: a)) m (carry c (List.drop (w + 1) (e :: a))).toNat = word Cell.hole (w + 1) (cross c (e :: a)) ∧ Bits.crossU (w + 1) (word Cell.hole (w + 1) (e :: a)) m (carry c (List.drop (w + 1) (e :: a))).toNat = (carry c (e :: a)).toNat
    have hm := Nat.mod_lt m (Nat.two_pow_pos w)
    --> hm : m % 2 ^ w < 2 ^ w
    have top := h w (by omega) e (by simp)
    --> top : m.testBit w = (e.letter == c)
    replace ih := ih w (m % 2 ^ w) fun i hi e he => by
      --> h : ∀ i < w + 1, ∀ (e : Cell), (e✝ :: a)[w + 1 - (i + 1)]? = some e → m.testBit i = (e.letter == c)
      --> top : m.testBit w = (e✝.letter == c);  i : ℕ;  hi : i < w;  he : a[w - (i + 1)]? = some e
      --> ⊢ (m % 2 ^ w).testBit i = (e.letter == c)
      simpa [hi] using h i (by omega) e (by rwa [Nat.succ_sub hi])
    --> ih : Bits.crossV w (word Cell.hole w a) (m % 2 ^ w) (carry c (List.drop w a)).toNat = word Cell.hole w (cross c a) ∧ Bits.crossU w (word Cell.hole w a) (m % 2 ^ w) (carry c (List.drop w a)).toNat = (carry c a).toNat
    rw [← Nat.mod_add_div m (2 ^ w), word, Bits.crossV_limbs 1 _ _ _ (word_lt ..) hm,
      Bits.crossU_limbs 1 _ _ _ (word_lt ..) hm, List.drop_succ_cons, ih.1, ih.2, cross, word, carry, ← top,
      Nat.testBit_eq_decide_div_mod_eq]
    --> ⊢ word Cell.hole w (cross c a) + 2 ^ w * Bits.crossV 1 e.hole.toNat (m / 2 ^ w) (carry c a).toNat = word Cell.hole w (cross c a) + 2 ^ w * { letter := e.letter, tag := e.tag, hole := carry c a || e.hole && !decide (m / 2 ^ w % 2 = 1) }.hole.toNat ∧ Bits.crossU 1 e.hole.toNat (m / 2 ^ w) (carry c a).toNat = (e.hole && (carry c a || decide (m / 2 ^ w % 2 = 1))).toNat
    rcases Nat.mod_two_eq_zero_or_one (m / 2 ^ w) with h | h <;> cases e.hole <;> cases carry c a <;>
      simp [Bits.crossV, Bits.crossU, h]

theorem drop_cross (c : Fin 3) (n : ℕ) : (cross c a).drop n = cross c (a.drop n) := by
  induction a generalizing n <;> cases n <;> simp [cross, *]

theorem limb_cross (c : Fin 3) (hf : ∀ e h, f { e with hole := h } = f e) : limb f (cross c a) = limb f a := by
  have (w : ℕ) (a : Arm) : word f w (cross c a) = word f w a := by
    induction a generalizing w <;> cases w <;> simp [cross, word, *]
  ext k
  --> k : ℕ  ⊢ limb f (cross c a) k = limb f a k
  rw [limb, drop_cross, this, limb]

theorem crossLimb_enc (A : ℕ) (c : Fin 3) (b : Arm × κ) (k : ℕ) :
    crossLimb crossWord A c (enc b) k (carry c (b.1.drop (63 * (k + 1)))).toNat % 2 ^ 63 = limb Cell.hole (cross c b.1) k ∧
      crossLimb crossWord A c (enc b) k (carry c (b.1.drop (63 * (k + 1)))).toNat / 2 ^ 63 = (carry c (b.1.drop (63 * k))).toNat := by
  generalize hu : (carry c (b.1.drop (63 * (k + 1)))).toNat = u
  --> u : ℕ;  hu : (carry c (List.drop (63 * (k + 1)) b.1)).toNat = u
  --> ⊢ crossLimb crossWord A (↑c) (enc b) k u % 2 ^ 63 = limb Cell.hole (cross c b.1) k ∧ crossLimb crossWord A (↑c) (enc b) k u / 2 ^ 63 = …
  have : crossLimb crossWord A c (enc b) k u = crossWord c ((enc b).h k) ((enc b).l k) ((enc b).g k) u := by
    unfold crossLimb
    --> ⊢ (have s := …; match A - k with | 0 => if (enc b).n ≤ 63 * k then 0 else s | n.succ => s) = crossWord (↑c) ((enc b).h k) ((enc b).l k) ((enc b).g k) u
    split
    --> heq✝ : A - k = 0  ⊢ (have s := …; if (enc b).n ≤ 63 * k then 0 else s) = …
    · refine ite_eq_right_iff.2 fun h : b.1.length ≤ _ => ?_
      --> h : List.length b.1 ≤ 63 * k  ⊢ 0 = crossWord (↑c) ((enc b).h k) ((enc b).l k) ((enc b).g k) u
      rw [← hu, List.drop_of_length_le (by omega)]
      --> ⊢ 0 = crossWord (↑c) ((enc b).h k) ((enc b).l k) ((enc b).g k) (carry c []).toNat
      simp [crossWord, enc, limb_zero h, carry]
    --> heq✝ : A - k = t✝.succ  ⊢ (have s := …; s) = …
    · rfl
  obtain ⟨hV, hU⟩ := word_cross c 63 _ (b.1.drop (63 * k)) (testBit_mask c _)
  --> hV : Bits.crossV 63 (word Cell.hole 63 (List.drop (63 * k) b.1)) (mask (↑c) (word (fun x => x.letter == 1) 63 (List.drop (63 * k) b.1)) (word (fun x => x.letter == 2) 63 (List.drop (63 * k) b.1))) (carry c (List.drop 63 (List.drop (63 * k) b.1))).toNat = word Cell.hole 63 (cross c (List.drop (63 * k) b.1))
  --> hU : Bits.crossU 63 (word Cell.hole 63 (List.drop (63 * k) b.1)) (mask (↑c) (word (fun x => x.letter == 1) 63 (List.drop (63 * k) b.1)) (word (fun x => x.letter == 2) 63 (List.drop (63 * k) b.1))) (carry c (List.drop 63 (List.drop (63 * k) b.1))).toNat = (carry c (List.drop (63 * k) b.1)).toNat
  have lt (t : ℕ) : (enc b).h k - t < 2 ^ 63 := Nat.sub_lt_of_lt (word_lt ..)
  rw [this, limb, drop_cross, ← hV, ← hU, List.drop_drop, ← Nat.mul_succ, hu, crossWord, Nat.or_mod_two_pow, Nat.or_div_two_pow,
    Nat.mod_eq_of_lt (lt _), Nat.div_eq_of_lt (lt _), Nat.or_zero]
  exact ⟨rfl, rfl⟩

theorem carries_enc (A : ℕ) (c : Fin 3) (b : Arm × κ) (j k : ℕ) (h : b.1.length ≤ 63 * (j + k)) :
    carries crossWord A c (enc b) j k = (carry c (b.1.drop (63 * k))).toNat := by
  induction j generalizing k with
  --> h : List.length b.1 ≤ 63 * (0 + k)
  --> ⊢ carries crossWord A (↑c) (enc b) 0 k = (carry c (List.drop (63 * k) b.1)).toNat
  | zero => rw [List.drop_of_length_le (by omega)]; /-> ⊢ carries crossWord A (↑c) (enc b) 0 k = (carry c []).toNat -/ rfl
  --> ih : ∀ (k : ℕ), List.length b.1 ≤ 63 * (j + k) → carries crossWord A (↑c) (enc b) j k = (carry c (List.drop (63 * k) b.1)).toNat
  --> h : List.length b.1 ≤ 63 * (j + 1 + k)
  --> ⊢ carries crossWord A (↑c) (enc b) (j + 1) k = (carry c (List.drop (63 * k) b.1)).toNat
  | succ j ih => rw [carries, ih _ (by omega), (crossLimb_enc ..).2]

theorem words_injective {a b : Arm} {c d : κ} (h : (enc (a, c)).words W = (enc (b, d)).words W) (hW : a.length ≤ 63 * W) :
    a = b := by
  obtain ⟨hn : a.length = b.length, h⟩ := List.cons.inj h
  --> hn : List.length a = List.length b
  --> h : List.map (enc (a, c)).h (List.range W) ++ List.map (enc (a, c)).l (List.range W) ++ List.map (enc (a, c)).g (List.range W) ++ List.map (enc (a, c)).t (List.range W) = List.map (enc (b, d)).h (List.range W) ++ List.map (enc (b, d)).l (List.range W) ++ List.map (enc (b, d)).g (List.range W) ++ List.map (enc (b, d)).t (List.range W)
  obtain ⟨h, ht⟩ := List.append_inj h (by simp)
  --> h : List.map (enc (a, c)).h (List.range W) ++ List.map (enc (a, c)).l (List.range W) ++ List.map (enc (a, c)).g (List.range W) = List.map (enc (b, d)).h (List.range W) ++ List.map (enc (b, d)).l (List.range W) ++ List.map (enc (b, d)).g (List.range W)
  --> ht : List.map (enc (a, c)).t (List.range W) = List.map (enc (b, d)).t (List.range W)
  obtain ⟨h, hg⟩ := List.append_inj h (by simp)
  --> h : List.map (enc (a, c)).h (List.range W) ++ List.map (enc (a, c)).l (List.range W) = List.map (enc (b, d)).h (List.range W) ++ List.map (enc (b, d)).l (List.range W)
  --> hg : List.map (enc (a, c)).g (List.range W) = List.map (enc (b, d)).g (List.range W)
  obtain ⟨hh, hl⟩ := List.append_inj h (by simp)
  --> hh : List.map (enc (a, c)).h (List.range W) = List.map (enc (b, d)).h (List.range W)
  --> hl : List.map (enc (a, c)).l (List.range W) = List.map (enc (b, d)).l (List.range W)
  have (f : Cell → Bool) (h : (List.range W).map (limb f a) = (List.range W).map (limb f b)) (i) (hi : i < a.length) :
      f a[i] = f b[i] := by
    have := congrArg (·.testBit (62 - i % 63)) (List.map_inj_left.1 h (i / 63) (by grind))
    --> this : (limb f a (i / 63)).testBit (62 - i % 63) = (limb f b (i / 63)).testBit (62 - i % 63)
    simp only [limb, testBit_word 63 (62 - i % 63) (by omega), List.getElem?_drop,
      show 63 * (i / 63) + (63 - (62 - i % 63 + 1)) = i by omega] at this
    --> this : Option.any f a[i]? = Option.any f b[i]?
    simpa [hi, ← hn] using this
  refine List.ext_getElem hn fun i hi _ => ?_
  --> i : ℕ;  hi : i < List.length a;  x✝ : i < List.length b  ⊢ a[i] = b[i]
  have := And.intro (And.intro (this _ hh i hi) (this _ hl i hi)) (And.intro (this _ hg i hi) (this _ ht i hi))
  --> this : (a[i].hole = b[i].hole ∧ (a[i].letter == 1) = (b[i].letter == 1)) ∧ (a[i].letter == 2) = (b[i].letter == 2) ∧ a[i].tag = b[i].tag
  generalize a[i] = x, b[i] = y at *
  --> x y : Cell
  --> this : (x.hole = y.hole ∧ (x.letter == 1) = (y.letter == 1)) ∧ (x.letter == 2) = (y.letter == 2) ∧ x.tag = y.tag
  --> ⊢ x = y
  cases x; cases y
  --> letter✝¹ : Fin 3;  tag✝¹ hole✝¹ : Bool;  letter✝ : Fin 3;  tag✝ hole✝ : Bool
  --> ⊢ { letter := letter✝¹, tag := tag✝¹, hole := hole✝¹ } = { letter := letter✝, tag := tag✝, hole := hole✝ }
  grind

structure Program (κ : Type) where
  init : κ
  (out cut : κ → ℕ)
  see : κ → ℕ → ℕ → κ
  tick : κ → ℕ → κ
  policy : Side κ → Side κ → (t r label : ℕ) → Draw → ℕ
  gauge : Side κ → Side κ → ℕ → ℕ
  code : ℕ → ℕ
  (words always num den : ℕ)
  cross : Crossing
  cross_eq : cross = crossWord

variable (P : Program κ)

def Program.machine : Machine κ :=
  ⟨⟨P.init, P.out, P.cut, fun c a => P.see c (word Cell.hole 63 a) (word Cell.tag 63 a), (P.tick · ·)⟩,
    fun s => P.policy (enc s.1) (enc s.2), fun s => P.gauge (enc s.1) (enc s.2), P.code, 63 * P.words, P.num, P.den⟩

def Program.kill (a b : Side κ) : Side κ × Side κ :=
  let n := b.n - P.cut a.c
  ({ a with c := P.see a.c (window P.words n b.h) (window P.words n b.t) },
    ⟨keep P.words n b.h, keep P.words n b.l, keep P.words n b.g, keep P.words n b.t, n, b.c⟩)

def Program.write (c : ℕ) (a b : Side κ) : Side κ × Side κ :=
  let push := shift P.always a.n
  (⟨push (1 - carries P.cross P.always c b P.words 0) a.h, push (c % 2) a.l, push (c / 2) a.g, push (P.out a.c % 2) a.t, a.n + 1, P.tick a.c c⟩,
    { b with h := fun k => crossLimb P.cross P.always c b k (carries P.cross P.always c b (P.words - (k + 1)) (k + 1)) % 2 ^ 63 })

def Program.ops : Ops (Side κ) :=
  ⟨(P.out ·.c), (P.cut ·.c), (·.n), fun c b => carries P.cross P.always c b P.words 0, fun s => P.kill s.1 s.2,
    fun c s => P.write c s.1 s.2, fun s => P.policy s.1 s.2, fun s => P.gauge s.1 s.2, P.code, 63 * P.words, P.num, P.den⟩

def Walker.enc (w : Walker (Arm × κ)) : Walker (Side κ) := ⟨w.o, w.p, w.m, w.k, w.s.map Low.enc Low.enc⟩

def Program.Loop (warm : ℕ) (d : Draw) (done : ℕ → Walker (Side κ) → ℕ) (F : ℕ → ℕ → ℕ → Walker (Side κ) → ℕ) : Prop :=
  ∀ n t r w, F n t r w = if n = 0 then 0 else body P.ops warm d 0 (done (n - 1)) (F (n - 1)) t r w

variable {P} {s : State κ}

theorem kill_enc (h : P.machine.Fits s) : P.ops.kill (s.map enc enc) = (kill P.machine.1 s).map enc enc := by
  have h : s.2.1.length ≤ 63 * P.words := h.2.1
  simp [Program.ops, Program.kill, Program.machine, kill, enc, window_limb h, limb_take h]

theorem write_enc (h : P.machine.Fits s) (c : Fin 3) : P.ops.write c (s.map enc enc) = (write P.machine.1 c s).map enc enc := by
  have h : s.2.1.length ≤ 63 * P.words := h.2.1
  simp only [Program.ops, Program.write, P.cross_eq, Prod.map_snd, carries_enc _ c s.2 P.words 0 h, crossLimb_enc,
    fun k => carries_enc P.always c s.2 (P.words - k) k (by omega)]
  simp only [write, Prod.map, enc, limb_cons P.always, Program.machine, Nat.toNat_testBit]
  cases e : carry c s.2.1 <;> simp [e, limb_cross] <;> fin_cases c <;> simp

theorem Program.Loop.eq {warm : ℕ} {d : Draw} {done F} (h : P.Loop warm d done F) (n t r : ℕ) (w : Walker (Arm × κ))
    (hw : P.machine.Fits w.s) : F n t r w.enc = (exec P.machine.ops warm d n t r w).elim 0 fun x => done x.1 x.2.enc := by
  induction n generalizing t r w with
  --> ⊢ F 0 t r w.enc = (exec P.machine.ops warm d 0 t r w).elim 0 fun x => done x.1 x.2.enc
  | zero => exact h ..
  | succ n ih =>
    --> ih : ∀ (t r : ℕ) (w : Walker (Arm × κ)), P.machine.Fits w.s → F n t r w.enc = (exec P.machine.ops warm d n t r w).elim 0 fun x => done x.1 x.2.enc
    --> ⊢ F (n + 1) t r w.enc = (exec P.machine.ops warm d (n + 1) t r w).elim 0 fun x => done x.1 x.2.enc
    have wrote {s} (h : P.machine.Fits s) (s' : State κ) :
        w.enc.wrote P.ops (enc s.2) (s'.map enc enc) = (w.wrote P.machine.ops s.2 s').enc := by
      simp only [Walker.wrote, Program.ops, P.cross_eq, carries_enc _ _ _ P.words 0 h.2.1]; /-> ⊢ { o := w.enc.o, p := w.enc.p / 8, m := w.enc.m * (P.num + (carry (digit w.enc.p) (List.drop (63 * 0) s.2.1)).toNat * (3 * P.num)) / P.den, k := w.enc.k, s := Prod.map enc enc s' } = { o := w.o, p := w.p / 8, m := w.m * (P.machine.ops.num + P.machine.ops.gain (digit w.p) s.2 * (3 * P.machine.ops.num)) / P.machine.ops.den, k := w.k, s := s' }.enc -/ rfl
    rw [h, if_neg n.succ_ne_zero]
    --> ⊢ body P.ops warm d 0 (done (n + 1 - 1)) (F (n + 1 - 1)) t r w.enc = …
    simp only [exec, body, apply_ite (Option.elim · 0 fun x : ℕ × Walker _ => done x.1 x.2.enc),
      show w.enc.s.swap = w.s.swap.map enc enc from rfl]
    simp only [show w.enc.s = w.s.map enc enc from rfl, kill_enc hw, kill_enc hw.swap, write_enc hw, write_enc hw.swap]
    refine ite_congr rfl (fun a => ite_congr rfl (fun c => ih t r ⟨_, _, _, _, _⟩ (hw.kill a c)) fun _ => rfl) fun a => ?_
    --> a : ¬P.machine.ops.out w.s.1 < 2  ⊢ (long)
    refine ite_congr rfl (fun b => ite_congr rfl (fun c => ih t r ⟨_, _, _, _, _⟩ (hw.swap.kill b c).swap) fun _ => rfl) fun b => ?_
    --> b : ¬P.machine.ops.out w.s.2 < 2  ⊢ (long)
    refine ite_congr rfl (fun _ => if_congr .rfl rfl (ih _ _ (.start w.s ..) hw)) fun _ => if_congr .rfl ?_ ?_ <;>
      refine ite_congr rfl (fun c => ?_) fun _ => rfl
    --> x✝ : ¬w.p = 0;  c : P.machine.ops.len w.s.1 < P.machine.ops.room
    --> ⊢ F (n + 1 - 1) t r (w.enc.wrote P.ops (Prod.map enc enc w.s).2 (Prod.map enc enc (Low.write P.machine.toController (digit w.enc.p) w.s))) = (exec P.machine.ops warm d n t r (w.wrote P.machine.ops w.s.2 (P.machine.ops.write (digit w.p) w.s))).elim 0 fun x => done x.1 x.2.enc
    · exact (congrArg _ (wrote hw _)).trans (ih _ _ _ (.write (s := w.s) _ a c hw))
    --> x✝ : ¬w.p = 0;  c : P.machine.ops.len w.s.2 < P.machine.ops.room
    --> ⊢ F (n + 1 - 1) t r (w.enc.wrote P.ops (Prod.map enc enc w.s).1 (Prod.map enc enc (Low.write P.machine.toController (digit w.enc.p) w.s.swap)).swap) = (exec P.machine.ops warm d n t r (w.wrote P.machine.ops w.s.1 (P.machine.ops.write (digit w.p) w.s.swap).swap)).elim 0 fun x => done x.1 x.2.enc
    · exact (congrArg _ (wrote hw.swap (.swap _))).trans (ih _ _ _ (.swap (.write (s := w.s.swap) _ b c hw.swap)))

end
end Low

end

section -- Low.Links


/-!
Betting when the capital is held in units of a state `a`, whose price `V a` is unknown.
Every link ends in a fresh copy of one random state `G`. Among enough of those, one is priced at most
the median and one at least the median, so the price cancels between the start and the end of the game.
-/

namespace Low
open Prob Chance Finset
open scoped NNReal
noncomputable section

variable {α : Type} (V : α → ℝ≥0) (G : Draw → α)

/-- One unit of `a` buys `R a d` units of `G d`. That is fair or worse, except with probability `ε`. -/
structure Link (ε : ℝ) (R : α → Draw → ℝ) : Prop where
  dep : ∀ a, Dep Set.univ fun d => (G d, R a d)
  nonneg : ∀ a d, 0 ≤ R a d
  pos : ∀ a d, R a d ≠ 0 → 0 < V (G d)
  mean : ∀ a w, 0 ≤ w → E (fun d => min 1 (w * R a d * V (G d))) ≤ w * V a + ε

def Median (μ : ℝ≥0) : Prop :=
  E (fun d => if μ < V (G d) then 1 else 0) ≤ 1 / 2 ∧ E (fun d => if 0 < V (G d) ∧ V (G d) < μ then 1 else 0) ≤ 1 / 2

/-- The links `n - 1`, …, `0`, one after the other: the last state, and the ratios. -/
def series (R : ℕ → α → Draw → ℝ) : ℕ → α → Draw → α × List ℝ
  | 0, a, _ => (a, [])
  | n + 1, a, d => (series R n (G (part d n)) d).map id (R n a (part d n) :: ·)

/-- The least product of a prefix. -/
def low (l : List ℝ) : ℝ := l.foldr (fun r w => min 1 (r * w)) 1

def capped (l : List ℝ) (w : ℝ) : ℝ := l.foldl (fun w r => min 1 (w * r)) w

def worth (y : α × List ℝ) (w : ℝ) (p : Prop) [Decidable p] : ℝ :=
  if p ∧ 1 ≤ w * low y.2 then 1 else min 1 (w * y.2.prod * V y.1)

/-- A lottery between `x` units of `a` and `y` units of `b`. -/
def merge (B : ℕ) (x y : ℝ) (a b : α) (v : ℕ) : α × ℝ :=
  if (v + 1 : ℕ) * (x + y) ≤ B * x then (a, x + y) else (b, if (B - v : ℕ) * (x + y) ≤ B * y then x + y else 0)

/-- Each round stakes a share of the capital on some links. The game is won if the stake stays above `N` for `r` links. -/
def play (B r : ℕ) (N : ℝ) (stake : ℕ → ℝ → ℝ) (links : ℕ → ℝ → ℕ) (R : ℕ → ℝ → ℕ → α → Draw → ℝ) : ℕ → α → ℝ → Draw → ℝ
  | 0, _, _, _ => 0
  | k + 1, a, w, d =>
    let y := series G (R k w) (links k w) a (part (part d k) 1)
    let x := merge B (stake k w * y.2.prod) (1 - stake k w) y.1 a (randint (part d k) 0 B)
    if links k w = r ∧ 1 ≤ w / N * stake k w * low y.2 then 1 else play B r N stake links R k x.1 (w * x.2) d

variable {V G} {a : α} {ε w : ℝ}

/-- The links can be computed in parallel. -/
theorem series_eq (R : ℕ → α → Draw → ℝ) (n : ℕ) (a : α) (d : Draw) : series G R (n + 1) a d =
    (G (part d 0), (List.range (n + 1)).reverse.map fun i => R i (if i = n then a else G (part d (i + 1))) (part d i)) := by
  induction n generalizing a with
  --> ⊢ series G R (0 + 1) a d = (G (part d 0), List.map (fun i => R i (if i = 0 then a else G (part d (i + 1))) (part d i)) (List.range (0 + 1)).reverse)
  | zero => rfl
  | succ n ih =>
    --> ih : ∀ (a : α), series G R (n + 1) a d = (G (part d 0), List.map (fun i => R i (if i = n then a else G (part d (i + 1))) (part d i)) (List.range (n + 1)).reverse)
    --> ⊢ series G R (n + 1 + 1) a d = (G (part d 0), List.map (fun i => R i (if i = n + 1 then a else G (part d (i + 1))) (part d i)) (List.range (n + 1 + 1)).reverse)
    rw [series, ih, List.range_succ (n := n + 1)]
    --> ⊢ Prod.map id (fun x => R (n + 1) a (part d (n + 1)) :: x) (G (part d 0), List.map (fun i => R i (if i = n then G (part d (n + 1)) else G (part d (i + 1))) (part d i)) (List.range (n + 1)).reverse) = (G (part d 0), List.map … (List.range (n + 1) ++ [n + 1]).reverse)
    simp; /-> ⊢ ∀ a_1 ≤ n, R a_1 (if a_1 = n then G (part d (n + 1)) else G (part d (a_1 + 1))) (part d a_1) = R a_1 (if a_1 = n + 1 then a else G (part d (a_1 + 1))) (part d a_1) -/ grind

theorem sum_tickets {t w : ℝ} (hw : 0 ≤ w) (n : ℕ) :
    ∑ v ∈ range n, (if (v + 1 : ℕ) * t ≤ w then t else 0) ≤ min w (n * t) := by
  induction n with
  --> ⊢ (∑ v ∈ range 0, if ↑(v + 1) * t ≤ w then t else 0) ≤ min w (↑0 * t)
  | zero => simpa
  | succ n ih =>
    --> ih : (∑ v ∈ range n, if ↑(v + 1) * t ≤ w then t else 0) ≤ min w (↑n * t)
    --> ⊢ (∑ v ∈ range (n + 1), if ↑(v + 1) * t ≤ w then t else 0) ≤ min w (↑(n + 1) * t)
    rw [sum_range_succ, le_min_iff] at *
    --> ih : … ≤ w ∧ (∑ v ∈ range n, if ↑(v + 1) * t ≤ w then t else 0) ≤ ↑n * t
    --> ⊢ ((∑ x ∈ range n, if ↑(x + 1) * t ≤ w then t else 0) + if ↑(n + 1) * t ≤ w then t else 0) ≤ w ∧ ((∑ x ∈ range n, if ↑(x + 1) * t ≤ w then t else 0) + if ↑(n + 1) * t ≤ w then t else 0) ≤ ↑(n + 1) * t
    push_cast at *
    --> ih : (∑ x ∈ range n, if (↑x + 1) * t ≤ w then t else 0) ≤ w ∧ (∑ x ∈ range n, if (↑x + 1) * t ≤ w then t else 0) ≤ ↑n * t
    --> ⊢ ((∑ x ∈ range n, if (↑x + 1) * t ≤ w then t else 0) + if (↑n + 1) * t ≤ w then t else 0) ≤ w ∧ ((∑ x ∈ range n, if (↑x + 1) * t ≤ w then t else 0) + if (↑n + 1) * t ≤ w then t else 0) ≤ (↑n + 1) * t
    split_ifs <;> constructor <;> linarith [ih.1, ih.2]

theorem merge_nonneg {B : ℕ} {x y : ℝ} (hx : 0 ≤ x) (hy : 0 ≤ y) (a b : α) (v : ℕ) : 0 ≤ (merge B x y a b v).2 := by
  rw [merge]; /-> ⊢ 0 ≤ (if ↑(v + 1) * (x + y) ≤ ↑B * x then (a, x + y) else (b, if ↑(B - v) * (x + y) ≤ ↑B * y then x + y else 0)).2 -/ split <;> dsimp only <;> positivity

theorem merge_mean {B : ℕ} (hB : 0 < B) {x y : ℝ} (hx : 0 ≤ x) (hy : 0 ≤ y) (a b : α) :
    E (fun d => (merge B x y a b (randint d 0 B)).2 * V (merge B x y a b (randint d 0 B)).1) ≤ y * V b + x * V a := by
  let f (v : ℕ) := (merge B x y a b v).2 * V (merge B x y a b v).1
  let g (w : ℝ) (v : ℕ) := if (v + 1 : ℕ) * (x + y) ≤ B * w then x + y else 0
  have hg {w : ℝ} (hw : 0 ≤ w) : ∑ v ∈ range B, g w v ≤ B * w :=
    (sum_tickets (by positivity) B).trans (min_le_left ..)
  have : ∀ v ∈ range B, f v ≤ g y (B - 1 - v) * V b + g x v * V a := fun v hv => by
    --> v : ℕ;  hv : v ∈ range B  ⊢ f v ≤ g y (B - 1 - v) * ↑(V b) + g x v * ↑(V a)
    simp only [f, g, merge, show B - 1 - v + 1 = B - v by grind]
    --> ⊢ (if ↑(v + 1) * (x + y) ≤ ↑B * x then (a, x + y) else (b, if ↑(B - v) * (x + y) ≤ ↑B * y then x + y else 0)).2 * ↑(V (if ↑(v + 1) * (x + y) ≤ ↑B * x then (a, x + y) else (b, if ↑(B - v) * (x + y) ≤ ↑B * y then x + y else 0)).1) ≤ (if ↑(B - v) * (x + y) ≤ ↑B * y then x + y else 0) * ↑(V b) + (if ↑(v + 1) * (x + y) ≤ ↑B * x then x + y else 0) * ↑(V a)
    split_ifs <;> simp
    --> h✝¹ : ↑(v + 1) * (x + y) ≤ ↑B * x;  h✝ : ↑(B - v) * (x + y) ≤ ↑B * y  ⊢ 0 ≤ (x + y) * ↑(V b)
    positivity
  grw [E_randint 0 hB f, sum_le_sum this, sum_add_distrib, ← sum_mul, ← sum_mul, sum_range_reflect, hg hx, hg hy]
  --> ⊢ (↑B * y * ↑(V b) + ↑B * x * ↑(V a)) / ↑B ≤ y * ↑(V b) + x * ↑(V a)
  field_simp; /-> ⊢ y * ↑(V b) + x * ↑(V a) ≤ y * ↑(V b) + x * ↑(V a) -/ rfl

theorem Dep.ind {J : Set ℕ} (hG : Dep J G) (P : α → Prop) [DecidablePred P] : Dep J fun d => if P (G d) then (1 : ℝ) else 0 :=
  hG.map fun a => if P a then 1 else 0

theorem exists_median {f : Draw → ℝ≥0} (hf : Dep Set.univ f) :
    ∃ μ, 0 < μ ∧ E (if μ < f · then 1 else 0) ≤ 1 / 2 ∧ E (fun d => if 0 < f d ∧ f d < μ then 1 else 0) ≤ 1 / 2 := by
  obtain ⟨M, hM⟩ := hf.finite.bddAbove
  --> M : ℝ≥0;  hM : M ∈ upperBounds (Set.range f)
  replace hM (d : Draw) : ¬M + 1 < f d := (le_add_right (hM ⟨d, rfl⟩)).not_gt
  obtain ⟨μ, ⟨-, h0, h1⟩, least⟩ := Set.exists_min_image {v ∈ insert (M + 1) (Set.range f) | 0 < v ∧ E (if v < f · then 1 else 0) ≤ 1 / 2}
    id ((hf.finite.insert _).sep _) ⟨M + 1, by simp [hM]⟩
  --> μ : ℝ≥0
  --> least : ∀ b ∈ {v | v ∈ insert (M + 1) (Set.range f) ∧ 0 < v ∧ (E fun x => if v < f x then 1 else 0) ≤ 1 / 2}, id μ ≤ id b
  --> h0 : 0 < μ;  h1 : (E fun x => if μ < f x then 1 else 0) ≤ 1 / 2
  obtain ⟨v, ⟨hv, hμ⟩, most⟩ := Set.exists_max_image {v ∈ insert 0 (Set.range f) | v < μ} id
    ((hf.finite.insert _).sep _) ⟨0, by simpa⟩
  --> v : ℝ≥0;  most : ∀ b ∈ {v | v ∈ insert 0 (Set.range f) ∧ v < μ}, id b ≤ id v
  --> hv : v ∈ insert 0 (Set.range f);  hμ : v < μ
  replace most (d : Draw) (h : f d < μ) : f d ≤ v := most _ ⟨by simp, h⟩
  refine ⟨μ, h0, h1, ?_⟩
  --> ⊢ (E fun d => if 0 < f d ∧ f d < μ then 1 else 0) ≤ 1 / 2
  obtain rfl | v0 := eq_zero_or_pos v
  --> hv : 0 ∈ insert 0 (Set.range f);  hμ : 0 < μ;  most : ∀ (d : Draw), f d < μ → f d ≤ 0
  · have (d : Draw) : ¬(0 < f d ∧ f d < μ) := fun h => h.1.not_ge (most d h.2)
    simp only [this]; /-> ⊢ (E fun d => if False then 1 else 0) ≤ 1 / 2 -/ simp
  --> v0 : 0 < v
  have h2 : ¬E (if v < f · then 1 else 0) ≤ 1 / 2 := fun h => hμ.not_ge (least v ⟨.inr (hv.resolve_left v0.ne'), v0, h⟩)
  suffices E (fun d => if 0 < f d ∧ f d < μ then 1 else 0) ≤ 1 + -1 * E (if v < f · then 1 else 0) by linarith
  refine (E_mono (Dep.ind hf fun x => 0 < x ∧ x < μ) ((Dep.ind hf (v < ·)).map (1 + -1 * ·)) fun d => ?_).trans_eq
    (E_affine (Dep.ind hf (v < ·)) ..)
  --> d : Draw  ⊢ (if 0 < f d ∧ f d < μ then 1 else 0) ≤ 1 + -1 * if v < f d then 1 else 0
  grind

theorem E_le {J : Set ℕ} {f : Draw → ℝ} (hf : Dep J f) {c : ℝ} (h : ∀ d, f d ≤ c) : E f ≤ c :=
  (E_mono hf (.const (J := J) c) h).trans_eq (E_const c)

theorem exists_unit {ι : Type} {R : ι → α → Draw → ℝ} (hG : Dep Set.univ G) (h : ∀ i, Link V G ε (R i)) :
    ∃ V, Median V G 1 ∧ ∀ i, Link V G ε (R i) := by
  obtain ⟨μ, hμ, hm⟩ := exists_median (hG.map V)
  --> μ : ℝ≥0;  hμ : 0 < μ
  --> hm : (E fun x => if μ < V (G x) then 1 else 0) ≤ 1 / 2 ∧ (E fun d => if 0 < V (G d) ∧ V (G d) < μ then 1 else 0) ≤ 1 / 2
  refine ⟨(V · / μ), by simpa only [Median, one_lt_div hμ, div_lt_one hμ, div_pos_iff_of_pos_right hμ], fun i => ⟨(h i).dep, (h i).nonneg,
    fun a d e => div_pos ((h i).pos a d e) hμ, fun a w hw => ?_⟩⟩
  --> i : ι;  a : α;  w : ℝ;  hw : 0 ≤ w
  --> ⊢ (E fun d => min 1 (w * R i a d * ↑(V (G d) / μ))) ≤ w * ↑(V a / μ) + ε
  simpa only [NNReal.coe_div, div_mul_eq_mul_div, mul_div] using (h i).mean a (w / μ) (by positivity)

theorem Link.step {R : α → Draw → ℝ} (h : Link V G ε R) {n : ℕ} (F : α × ℝ → Draw → ℝ) (hF : ∀ x, Dep (Set.Iio n) (F x))
    (b c : ℝ) (hw : 0 ≤ w) (hc : 0 ≤ c) (P : α → Prop) [DecidablePred P] (hP : E (fun d => if P (G d) then 1 else 0) ≤ 1 / 2)
    (hE : ∀ e, E (F (G e, R a e)) ≤ b + min 1 (w * R a e * V (G e)) + c * if P (G e) then 1 else 0) :
    E (fun d => F (G (part d n), R a (part d n)) d) ≤ b + (w * V a + ε) + c * (1 / 2) := by
  have hX := h.dep a
  --> hX : Dep Set.univ fun d => (G d, R a d)
  have h1 := hX.map fun x => min 1 (w * x.2 * V x.1)
  --> h1 : Dep Set.univ fun d => min 1 (w * (G d, R a d).2 * ↑(V (G d, R a d).1))
  have h2 := (Dep.ind hX fun x => P x.1).map (c * ·)
  --> h2 : Dep Set.univ fun d => c * if P (G d, R a d).1 then 1 else 0
  grw [E_bind (by simp) (hX.inPart (Set.mem_singleton _)) F fun _ => hF _, E_part (hX.map fun x => E (F x)),
    E_mono (hX.map fun x => E (F x)) ((h1.map (b + ·)).map₂ h2 (· + ·)) hE, E_add (h1.map (b + ·)) h2,
    E_add (.const (J := ∅) b) h1, E_const, E_const_mul, h.mean a w hw, ← hP]

theorem worth_le_one (y : α × List ℝ) (p : Prop) [Decidable p] : worth V y w p ≤ 1 := by
  rw [worth]; /-> ⊢ (if p ∧ 1 ≤ w * low y.2 then 1 else min 1 (w * y.2.prod * ↑(V y.1))) ≤ 1 -/ split <;> simp

theorem capped_mem {l : List ℝ} (h : ∀ r ∈ l, 0 ≤ r) (hw : 0 ≤ w) : 0 ≤ capped l w ∧ capped l w ≤ w * l.prod := by
  induction l generalizing w with
  --> h : ∀ r ∈ [], 0 ≤ r  ⊢ 0 ≤ capped [] w ∧ capped [] w ≤ w * [].prod
  | nil => simpa [capped]
  | cons r l ih =>
    --> r : ℝ;  ih : ∀ {w : ℝ}, (∀ r ∈ l, 0 ≤ r) → 0 ≤ w → 0 ≤ capped l w ∧ capped l w ≤ w * l.prod
    --> h : ∀ r_1 ∈ r :: l, 0 ≤ r_1  ⊢ 0 ≤ capped (r :: l) w ∧ capped (r :: l) w ≤ w * (r :: l).prod
    obtain ⟨hr, h⟩ := List.forall_mem_cons.1 h
    --> hr : 0 ≤ r;  h : ∀ x ∈ l, 0 ≤ x
    have := List.prod_nonneg h
    --> this : 0 ≤ l.prod
    exact (ih h (by positivity)).imp id fun h => h.trans (by beta_reduce; /-> h : capped l ((fun w r => min 1 (w * r)) w r) ≤ (fun w r => min 1 (w * r)) w r * l.prod  ⊢ min 1 (w * r) * l.prod ≤ w * (r :: l).prod -/ grw [min_le_right, List.prod_cons, mul_assoc])

section
variable {R : ℕ → α → Draw → ℝ} (h : ∀ i, Link V G ε (R i))
include h

theorem series_dep (n : ℕ) (a : α) : Dep (Set.Iio n) (series G R n a) := by
  induction n generalizing a with
  --> ⊢ Dep (Set.Iio 0) (series G R 0 a)
  | zero => exact .const (a, [])
  | succ n ih =>
    --> ih : ∀ (a : α), Dep (Set.Iio n) (series G R n a)  ⊢ Dep (Set.Iio (n + 1)) (series G R (n + 1) a)
    exact (((h n).dep a).inPart (by simp)).bind (fun x d => (series G R n x.1 d).map id (x.2 :: ·))
      fun _ => ((ih _).mono (by simp)).map _

theorem series_nonneg (n : ℕ) (a : α) (d : Draw) : ∀ r ∈ (series G R n a d).2, 0 ≤ r := by
  induction n generalizing a with
  --> ⊢ ∀ r ∈ (series G R 0 a d).2, 0 ≤ r
  | zero => nofun
  --> ih : ∀ (a : α), ∀ r ∈ (series G R n a d).2, 0 ≤ r  ⊢ ∀ r ∈ (series G R (n + 1) a d).2, 0 ≤ r
  | succ n ih => exact List.forall_mem_cons.2 ⟨(h n).nonneg .., ih _⟩

variable (hε : 0 ≤ ε) (hm : Median V G 1)
include hε hm

theorem closing (n : ℕ) (a : α) (hw : 0 ≤ w) (p : Prop) [Decidable p] : E (fun d => worth V (series G R n a d) w p)
    ≤ n * ε + min 1 (w * V a) + (if p then 1 / 2 ^ n else 0) * if 1 ≤ w ∧ V a < 1 then 1 else 0 := by
  induction n using Nat.strong_induction_on generalizing a w p with | _ n ih => ?_
  --> ih : ∀ m < n, ∀ {w : ℝ} (a : α), 0 ≤ w → ∀ (p : Prop) [inst : Decidable p], (E fun d => worth V (series G R m a d) w p) ≤ ↑m * ε + min 1 (w * ↑(V a)) + (if p then 1 / 2 ^ m else 0) * if 1 ≤ w ∧ V a < 1 then 1 else 0
  obtain good | bad := le_or_gt 1 (w * V a)
  --> good : 1 ≤ w * ↑(V a)
  · grw [E_le ((series_dep h n a).map (worth V · w p)) fun _ => worth_le_one .., min_eq_left good]
    --> ⊢ 1 ≤ ↑n * ε + 1 + (if p then 1 / 2 ^ n else 0) * if 1 ≤ w ∧ V a < 1 then 1 else 0
    exact le_add_of_le_of_nonneg (le_add_of_nonneg_left (by positivity)) (by positivity)
  --> bad : w * ↑(V a) < 1
  have : 1 ≤ w ∧ V a < 1 ↔ 1 ≤ w := and_iff_left_of_imp fun _ => show (V a : ℝ) < 1 by nlinarith
  simp only [this, min_eq_right bad.le]
  --> ⊢ … ≤ ↑n * ε + w * ↑(V a) + (if p then 1 / 2 ^ n else 0) * if 1 ≤ w then 1 else 0
  obtain _ | n := n
  --> ih : ∀ m < 0, ∀ {w : ℝ} (a : α), 0 ≤ w → ∀ (p : Prop) [inst : Decidable p], (E fun d => worth V (series G R m a d) w p) ≤ ↑m * ε + min 1 (w * ↑(V a)) + (if p then 1 / 2 ^ m else 0) * if 1 ≤ w ∧ V a < 1 then 1 else 0
  --> ⊢ (E fun d => worth V (series G R 0 a d) w p) ≤ ↑0 * ε + w * ↑(V a) + (if p then 1 / 2 ^ 0 else 0) * if 1 ≤ w then 1 else 0
  · have : 0 ≤ w * V a := by positivity
    simp [series, worth, low]; /-> ⊢ (if p ∧ 1 ≤ w then 1 else min 1 (w * ↑(V a))) ≤ w * ↑(V a) + if 1 ≤ w then if p then 1 else 0 else 0 -/ grind
  --> ih : ∀ m < n + 1, …
  --> ⊢ (E fun d => worth V (series G R (n + 1) a d) w p) ≤ ↑(n + 1) * ε + w * ↑(V a) + (if p then 1 / 2 ^ (n + 1) else 0) * if 1 ≤ w then 1 else 0
  have e (r : ℝ) (y) : worth V (Prod.map id (r :: ·) y) w p = worth V y (w * r) (p ∧ 1 ≤ w) := by
    simp [worth, low, mul_min_of_nonneg, hw, mul_assoc, and_assoc]
  simp only [series, e]
  --> ⊢ (E fun d => worth V (series G R n (G (part d n)) d) (w * R n a (part d n)) (p ∧ 1 ≤ w)) ≤ …
  refine ((h n).step (fun x d => worth V (series G R n x.1 d) (w * x.2) _) (fun _ => (series_dep h ..).map (worth V · _ _))
    (n * ε) (if p ∧ 1 ≤ w then 1 / 2 ^ n else 0) hw (by positivity) (fun a => 0 < V a ∧ V a < 1) hm.2 fun e => ?_).trans ?_
  --> e : Draw
  --> ⊢ (E fun d => worth V (series G R n (G e, R n a e).1 d) (w * (G e, R n a e).2) (p ∧ 1 ≤ w)) ≤ ↑n * ε + min 1 (w * R n a e * ↑(V (G e))) + (if p ∧ 1 ≤ w then 1 / 2 ^ n else 0) * if 0 < V (G e) ∧ V (G e) < 1 then 1 else 0
  · grw [ih n (by omega) _ (mul_nonneg hw ((h n).nonneg a e))]
    --> ⊢ (↑n * ε + min 1 (w * R n a e * ↑(V (G e, R n a e).1)) + … * if 1 ≤ w * R n a e ∧ V (G e, R n a e).1 < 1 then 1 else 0) ≤ ↑n * ε + min 1 (w * R n a e * ↑(V (G e))) + (if p ∧ 1 ≤ w then 1 / 2 ^ n else 0) * …
    have (one : 1 ≤ w * R n a e) := (h n).pos a e (right_ne_zero_of_mul (one_pos.trans_le one).ne')
    --> this : 1 ≤ w * R n a e → 0 < V (G e)
    gcongr _ + _ * ?_
    --> ⊢ (if 1 ≤ w * R n a e ∧ V (G e, R n a e).1 < 1 then 1 else 0) ≤ if 0 < V (G e) ∧ V (G e) < 1 then 1 else 0
    split_ifs with h1 h2
    --> h1 : 1 ≤ w * R n a e ∧ V (G e, R n a e).1 < 1;  h2 : 0 < V (G e) ∧ V (G e) < 1  ⊢ 1 ≤ 1
    exacts [le_rfl, (h2 (h1.imp_left this)).elim, zero_le_one, le_rfl]
  --> ⊢ ↑n * ε + (w * ↑(V a) + ε) + (if p ∧ 1 ≤ w then 1 / 2 ^ n else 0) * (1 / 2) ≤ …
  · by_cases p <;> by_cases 1 ≤ w <;> simp only [*, and_true, and_false, if_true, if_false] <;> push_cast <;>
      exact le_of_eq (by ring)

theorem opening (n : ℕ) (a : α) (h0 : 0 ≤ w) (h1 : w ≤ 1) {N : ℝ} (hN : 0 < N) :
    E (fun d => min 1 (capped (series G R n a d).2 w / N * V (series G R n a d).1))
      ≤ n * ε + 1 / N + 1 / 2 ^ n * if 1 < V a then 1 else 0 := by
  have dep (n a w) := (series_dep h n a).map fun y => min 1 (capped y.2 w / N * V y.1)
  --> dep : ∀ (n : ℕ) (a : α) (w : ℝ), Dep (Set.Iio n) fun d => min 1 (capped (series G R n a d).2 w / N * ↑(V (series G R n a d).1))
  induction n using Nat.strong_induction_on generalizing a w with | _ n ih => ?_
  --> ih : ∀ m < n, ∀ {w : ℝ} (a : α), 0 ≤ w → w ≤ 1 → (E fun d => min 1 (capped (series G R m a d).2 w / N * ↑(V (series G R m a d).1))) ≤ ↑m * ε + 1 / N + 1 / 2 ^ m * if 1 < V a then 1 else 0
  split_ifs with bad
  --> bad : 1 < V a  ⊢ … ≤ ↑n * ε + 1 / N + 1 / 2 ^ n * 1
  · obtain _ | n := n
    --> ih : ∀ m < 0, ∀ {w : ℝ} (a : α), 0 ≤ w → w ≤ 1 → (E fun d => min 1 (capped (series G R m a d).2 w / N * ↑(V (series G R m a d).1))) ≤ ↑m * ε + 1 / N + 1 / 2 ^ m * if 1 < V a then 1 else 0
    --> ⊢ (E fun d => min 1 (capped (series G R 0 a d).2 w / N * ↑(V (series G R 0 a d).1))) ≤ ↑0 * ε + 1 / N + 1 / 2 ^ 0 * 1
    · grw [E_le (dep ..) fun _ => min_le_left ..]
      --> ⊢ 1 ≤ ↑0 * ε + 1 / N + 1 / 2 ^ 0 * 1
      simpa using hN.le
    --> ih : ∀ m < n + 1, …
    --> ⊢ (E fun d => min 1 (capped (series G R (n + 1) a d).2 w / N * ↑(V (series G R (n + 1) a d).1))) ≤ ↑(n + 1) * ε + 1 / N + 1 / 2 ^ (n + 1) * 1
    refine ((h n).step _ (fun x => dep n x.1 (min 1 (w * x.2))) (n * ε + 1 / N) (1 / 2 ^ n) le_rfl (by positivity)
      (1 < V ·) hm.1 fun e => ?_).trans_eq (by push_cast; /-> ⊢ ↑n * ε + 1 / N + (0 * ↑(V a) + ε) + 1 / 2 ^ n * (1 / 2) = (↑n + 1) * ε + 1 / N + 1 / 2 ^ (n + 1) * 1 -/ ring)
    --> e : Draw
    --> ⊢ (E fun d => min 1 (capped (series G R n (G e, R n a e).1 d).2 (min 1 (w * (G e, R n a e).2)) / N * ↑(V (series G R n (G e, R n a e).1 d).1))) ≤ ↑n * ε + 1 / N + min 1 (0 * R n a e * ↑(V (G e))) + 1 / 2 ^ n * if 1 < V (G e) then 1 else 0
    simpa using ih n (by omega) (G e) (le_min zero_le_one (mul_nonneg h0 ((h n).nonneg a e))) (min_le_left ..)
  --> bad : ¬1 < V a  ⊢ … ≤ ↑n * ε + 1 / N + 1 / 2 ^ n * 0
  · grw [E_mono (dep ..) ((series_dep h n a).map (worth V · (w / N) False)) fun d => ?_,
      closing h hε hm _ _ (by positivity), if_neg id, zero_mul, min_le_right, h1, not_lt.1 bad]
    --> ⊢ ↑n * ε + 1 / N * ↑1 + 0 ≤ ↑n * ε + 1 / N + 1 / 2 ^ n * 0
    · simp
    --> d : Draw  ⊢ … ≤ worth V (series G R n a d) (w / N) False
    · grw [(capped_mem (series_nonneg h n a d) h0).2, worth, if_neg (·.1), mul_div_right_comm]

end

variable {B r M : ℕ} {N : ℝ} {stake : ℕ → ℝ → ℝ} {links : ℕ → ℝ → ℕ} {R : ℕ → ℝ → ℕ → α → Draw → ℝ}

theorem play_le_one (k : ℕ) (a : α) (w : ℝ) (d : Draw) : play G B r N stake links R k a w d ≤ 1 := by
  fun_induction play <;> simp [*]

variable (h : ∀ k w i, Link V G ε (R k w i)) (hB : 0 < B)
include h hB

theorem play_dep (k : ℕ) (a : α) (w : ℝ) : Dep (Set.Iio k) (play G B r N stake links R k a w) := by
  induction k generalizing a w with
  --> ⊢ Dep (Set.Iio 0) (play G B r N stake links R 0 a w)
  | zero => exact .const 0
  | succ k ih =>
    --> ih : ∀ (a : α) (w : ℝ), Dep (Set.Iio k) (play G B r N stake links R k a w)
    --> ⊢ Dep (Set.Iio (k + 1)) (play G B r N stake links R (k + 1) a w)
    exact ((((series_dep (h k w) (links k w) a).inPart (Set.mem_univ 1)).map₂ (dep_randint (Set.mem_univ 0) hB)
      fun y v => (y.2, merge B (stake k w * y.2.prod) (1 - stake k w) y.1 a v)).inPart (by simp)).bind
      (fun x d => if links k w = r ∧ 1 ≤ w / N * stake k w * low x.1 then 1 else play G B r N stake links R k x.2.1 (w * x.2.2) d)
      fun _ => ((ih ..).mono (by simp)).map _

variable (hε : 0 ≤ ε) (hm : Median V G 1) (hN : 0 < N) (hs : ∀ k w, 0 ≤ stake k w ∧ 0 ≤ 1 - stake k w ∧ links k w ≤ M)
include hε hm hN hs

theorem play_le (k : ℕ) (a : α) (hw : 0 ≤ w) :
    E (play G B r N stake links R k a w) ≤ k * (M * ε + 1 / 2 ^ r) + min 1 (w / N * V a) := by
  induction k generalizing a w with
  --> ⊢ E (play G B r N stake links R 0 a w) ≤ ↑0 * (↑M * ε + 1 / 2 ^ r) + min 1 (w / N * ↑(V a))
  | zero => exact (E_const 0).trans_le (by positivity)
  | succ k ih =>
    --> ih : ∀ {w : ℝ} (a : α), 0 ≤ w → E (play G B r N stake links R k a w) ≤ ↑k * (↑M * ε + 1 / 2 ^ r) + min 1 (w / N * ↑(V a))
    --> ⊢ E (play G B r N stake links R (k + 1) a w) ≤ ↑(k + 1) * (↑M * ε + 1 / 2 ^ r) + min 1 (w / N * ↑(V a))
    rw [add_min]
    --> ⊢ … ≤ min (↑(k + 1) * (↑M * ε + 1 / 2 ^ r) + 1) (↑(k + 1) * (↑M * ε + 1 / 2 ^ r) + w / N * ↑(V a))
    refine le_min (le_add_of_nonneg_of_le (by positivity) (E_le (play_dep h hB ..) (play_le_one _ _ _))) ?_
    --> ⊢ E (play G B r N stake links R (k + 1) a w) ≤ ↑(k + 1) * (↑M * ε + 1 / 2 ^ r) + w / N * ↑(V a)
    obtain ⟨s0, s1, hM⟩ := hs k w
    --> s0 : 0 ≤ stake k w;  s1 : 0 ≤ 1 - stake k w;  hM : links k w ≤ M
    let x (y : α × List ℝ) := merge B (stake k w * y.2.prod) (1 - stake k w) y.1 a
    let F (y v d) := if links k w = r ∧ 1 ≤ w / N * stake k w * low (Prod.snd y) then 1
      else play G B r N stake links R k (x y v).1 (w * (x y v).2) d
    let b := k * (M * ε + 1 / 2 ^ r) + w / N * ((1 - stake k w) * V a)
    have hy := series_dep (h k w) (links k w) a
    --> hy : Dep (Set.Iio (links k w)) (series G (R k w) (links k w) a)
    have hv := dep_randint (Set.mem_singleton 0) hB
    --> hv : Dep {0} fun d => randint d 0 B
    have hF (y v) : Dep (Set.Iio k) (F y v) := (play_dep h hB ..).map _
    have key (y : α × List ℝ) (hy : 0 ≤ stake k w * y.2.prod) :
        E (fun d => E (F y (randint d 0 B))) ≤ b + 1 * worth V y (w / N * stake k w) (links k w = r) := by
      have : E (fun d => E (F y (randint d 0 B))) ≤ b + 1 := le_add_of_nonneg_of_le (by positivity) <|
        E_le (hv.map (E <| F y ·)) fun _ => E_le (hF ..) fun _ => ite_le_one le_rfl (play_le_one ..)
      rw [one_mul, worth]
      --> ⊢ … ≤ b + if links k w = r ∧ 1 ≤ w / N * stake k w * low y.2 then 1 else min 1 (w / N * stake k w * y.2.prod * ↑(V y.1))
      split
      --> h✝ : links k w = r ∧ 1 ≤ w / N * stake k w * low y.2  ⊢ (E fun d => E (F y (randint d 0 B))) ≤ b + 1
      · exact this
      --> h✝ : ¬(links k w = r ∧ 1 ≤ w / N * stake k w * low y.2)
      --> ⊢ (E fun d => E (F y (randint d 0 B))) ≤ b + min 1 (w / N * stake k w * y.2.prod * ↑(V y.1))
      refine add_min b .. ▸ le_min this ?_
      --> ⊢ (E fun d => E (F y (randint d 0 B))) ≤ b + w / N * stake k w * y.2.prod * ↑(V y.1)
      have hx := hv.map fun v => (x y v).2 * V (x y v).1
      --> hx : Dep {0} fun d => (x y (randint d 0 B)).2 * ↑(V (x y (randint d 0 B)).1)
      grw [E_mono (hv.map (E <| F y ·)) (hx.map (k * (M * ε + 1 / 2 ^ r) + w / N * ·)) fun d => ?_, E_affine hx,
        merge_mean hB hy s1]
      --> ⊢ ↑k * (↑M * ε + 1 / 2 ^ r) + w / N * ((1 - stake k w) * ↑(V a) + stake k w * y.2.prod * ↑(V y.1)) ≤ …
      · exact le_of_eq (by ring)
      --> d : Draw
      --> ⊢ E (F y (randint d 0 B)) ≤ ↑k * (↑M * ε + 1 / 2 ^ r) + w / N * ((x y (randint d 0 B)).2 * ↑(V (x y (randint d 0 B)).1))
      · grw [E_congr fun _ => if_neg ‹_›, ih _ (mul_nonneg hw (merge_nonneg hy s1 ..)), min_le_right]
        --> ⊢ ↑k * (↑M * ε + 1 / 2 ^ r) + w * (merge B (stake k w * y.2.prod) (1 - stake k w) y.1 a (randint d 0 B)).2 / N * ↑(V (x y (randint d 0 B)).1) ≤ …
        exact le_of_eq (by ring)
    have hy' := hy.inPart (Set.mem_singleton 1)
    --> hy' : Dep {1} fun d => series G (R k w) (links k w) a (part d 1)
    have hX := hy'.univ.map₂ hv.univ Prod.mk
    --> hX : Dep Set.univ fun d => (series G (R k w) (links k w) a (part d 1), randint d 0 B)
    refine (E_bind (by simp) (hX.inPart (Set.mem_singleton k)) (fun x => F x.1 x.2) fun _ => hF ..).trans_le ?_
    --> ⊢ (E fun d => E (F (series G (R k w) (links k w) a (part (part d k) 1), randint (part d k) 0 B).1 (series G (R k w) (links k w) a (part (part d k) 1), randint (part d k) 0 B).2)) ≤ …
    have hW := hy.map (worth V · (w / N * stake k w) (links k w = r))
    --> hW : Dep (Set.Iio (links k w)) fun d => worth V (series G (R k w) (links k w) a d) (w / N * stake k w) (links k w = r)
    have hE := hy.map fun y => E fun d => E (F y (randint d 0 B))
    --> hE : Dep (Set.Iio (links k w)) fun d => E fun d_1 => E (F (series G (R k w) (links k w) a d) (randint d_1 0 B))
    grw [E_part (hX.map fun x => E (F x.1 x.2)),
      E_bind (by simp) hy' (fun y d => E (F y (randint d 0 B))) fun _ => hv.map (E <| F _ ·), E_part hE,
      E_mono hE (hW.map (b + 1 * ·)) fun d => key _ (mul_nonneg s0 (List.prod_nonneg (series_nonneg (h k w) _ _ _))),
      E_affine hW, closing (h k w) hε hm _ _ (by positivity), min_le_right, ite_le_one le_rfl zero_le_one,
      show (if links k w = r then 1 / 2 ^ links k w else 0 : ℝ) ≤ 1 / 2 ^ r by split <;> simp [*], hM]
    --> ⊢ b + 1 * (↑M * ε + w / N * stake k w * ↑(V a) + 1 / 2 ^ r * 1) ≤ …
    push_cast
    --> ⊢ … ≤ (↑k + 1) * (↑M * ε + 1 / 2 ^ r) + w / N * ↑(V a)
    exact le_of_eq (by ring)

/-- The whole game: a random first state, `n` links with the capital capped at 1, and `k` rounds. -/
theorem game_le {S : α → Draw → ℝ} (hS : Link V G ε S) (n k : ℕ) :
    law.real {d | let y := series G (fun _ => S) n (G (part (part d k) n)) (part d k)
      1 ≤ play G B r N stake links R k y.1 (capped y.2 1) d} ≤ k * (M * ε + 1 / 2 ^ r) + 1 * (n * ε + 1 / N + 1 / 2 ^ n * 1) := by
  have hG := ((hS.dep (G 0)).map Prod.fst).inPart (Set.mem_singleton n)
  --> hG : Dep {n} fun d => (G (part d n), S (G 0) (part d n)).1
  have hy := hG.univ.bind (series G _ n) fun _ => (series_dep (fun _ => hS) ..).univ
  --> hy : Dep Set.univ fun d => series G (fun x => S) n (G (part d n), S (G 0) (part d n)).1 d
  have hy' := hy.inPart (Set.mem_singleton k)
  --> hy' : Dep {k} fun d => series G (fun x => S) n (G (part (part d k) n), S (G 0) (part (part d k) n)).1 (part d k)
  let F (y : α × List ℝ) := play G B r N stake links R k y.1 (capped y.2 1)
  let f (y : α × List ℝ) := min 1 (capped y.2 1 / N * V y.1)
  have h0 (k a w d) : 0 ≤ play G B r N stake links R k a w d := by fun_induction play <;> simp [*]
  refine (one_mul _).ge.trans ((MeasureTheory.mul_meas_ge_le_integral_of_nonneg (.of_forall fun _ => h0 ..)
    (hy'.univ.bind F fun _ => (play_dep h hB ..).univ).integrable 1).trans ?_)
  --> ⊢ ∫ (x : Draw), play G B r N stake links R k (series G (fun x => S) n (G (part (part x k) n), S (G 0) (part (part x k) n)).1 (part x k)).1 (capped (series G (fun x => S) n (G (part (part x k) n), S (G 0) (part (part x k) n)).1 (part x k)).2 1) x ∂law ≤ …
  grw [← E, E_bind (by simp) hy' F fun _ => play_dep h hB .., E_part (hy.map (E <| F ·)),
    E_mono (hy.map (E <| F ·)) ((hy.map f).map (k * (M * ε + 1 / 2 ^ r) + 1 * ·)) fun d => ?_, E_affine (hy.map f),
    E_bind (by simp) hG (fun a d => f (series G _ n a d)) fun _ => (series_dep (fun _ => hS) ..).map f]
  --> ⊢ (↑k * (↑M * ε + 1 / 2 ^ r) + 1 * E fun d => E fun d_1 => f (series G (fun x => S) n (G (part d n), S (G 0) (part d n)).1 d_1)) ≤ …
  · gcongr
    --> ⊢ (E …) ≤ ↑n * ε + 1 / N + 1 / 2 ^ n * 1
    refine E_le (hG.map fun a => E fun d => f (series G _ n a d)) fun d => ?_
    --> d : Draw  ⊢ (E …) ≤ ↑n * ε + 1 / N + 1 / 2 ^ n * 1
    grw [opening (fun _ => hS) hε hm _ _ zero_le_one le_rfl hN, ite_le_one le_rfl zero_le_one]
  --> d : Draw
  --> ⊢ E (F (series G (fun x => S) n (G (part d n), S (G 0) (part d n)).1 d)) ≤ ↑k * (↑M * ε + 1 / 2 ^ r) + 1 * f (series G (fun x => S) n (G (part d n), S (G 0) (part d n)).1 d)
  · rw [one_mul]
    --> ⊢ … ≤ ↑k * (↑M * ε + 1 / 2 ^ r) + …
    exact play_le h hB hε hm hN hs _ _ (capped_mem (series_nonneg (fun _ => hS) _ _ _) zero_le_one).1

end
end Low

end

section -- Low.Driver



/-! From the program's equations to the probability that it passes. -/

namespace Low
open Prob Chance Finset MeasureTheory
open scoped NNReal
noncomputable section

variable {σ κ : Type}

/-- A random function of a list. -/
def print (Q : ℕ) (l : List ℕ) (d : Draw) : ℕ := randint (l.foldl part d) 0 Q

theorem print_dep {Q : ℕ} (hQ : 0 < Q) (l : List ℕ) : Dep Set.univ (print Q l) := by
  induction l
  --> ⊢ Dep Set.univ (print Q [])
  exacts [dep_randint (Set.mem_univ 0) hQ, Dep.inPart (X := print Q _) ‹_› trivial]

theorem print_uniform {Q : ℕ} (hQ : 0 < Q) (l : List ℕ) (v : ℕ) : E (if v = print Q l · then 1 else 0) ≤ 1 / Q := by
  induction l with
  | nil =>
    --> ⊢ (E fun x => if v = print Q [] x then 1 else 0) ≤ 1 / ↑Q
    refine (E_randint 0 hQ (if v = · then 1 else 0)).trans_le ?_
    --> ⊢ (∑ r ∈ range Q, if v = r then 1 else 0) / ↑Q ≤ 1 / ↑Q
    grw [sum_ite_eq, ite_le_one le_rfl zero_le_one]
  --> x : ℕ;  ih : (E fun x => if v = print Q l x then 1 else 0) ≤ 1 / ↑Q
  --> ⊢ (E fun x_1 => if v = print Q (x :: l) x_1 then 1 else 0) ≤ 1 / ↑Q
  | cons x l ih => exact (E_part (Dep.ind (print_dep hQ l) (v = ·)) x).trans_le ih

theorem print_collide {Q : ℕ} (hQ : 0 < Q) : ∀ l m : List ℕ, l.length = m.length → l ≠ m →
    E (fun d => if print Q l d = print Q m d then 1 else 0) ≤ 1 / Q
  | [], [], _, h => (h rfl).elim
  | x :: l, y :: m, hn, h => by
    --> ⊢ (E fun d => if print Q (x :: l) d = print Q (y :: m) d then 1 else 0) ≤ 1 / ↑Q
    have hl := print_dep hQ l
    --> hl : Dep Set.univ (print Q l)
    have hm (v : ℕ) := Dep.ind (print_dep hQ m) (v = ·)
    --> hm : ∀ (v : ℕ), Dep Set.univ fun d => if v = print Q m d then 1 else 0
    obtain rfl | e := eq_or_ne x y
    --> hn : (x :: l).length = (x :: m).length;  h : x :: l ≠ x :: m
    --> ⊢ (E fun d => if print Q (x :: l) d = print Q (x :: m) d then 1 else 0) ≤ 1 / ↑Q
    · exact (E_part (hl.map₂ (print_dep hQ m) (if · = · then 1 else 0)) x).trans_le (print_collide hQ l m (by simpa using hn) (by simpa using h))
    --> e : x ≠ y
    replace hl := hl.inPart (Set.mem_singleton x)
    --> hl : Dep {x} fun d => print Q l (part d x)
    let F (v : ℕ) (d : Draw) : ℝ := if v = print Q m (part d y) then 1 else 0
    exact (E_bind (Set.disjoint_singleton.2 e) hl F fun _ => (hm _).inPart rfl).trans_le
      (E_le (hl.map (E <| F ·)) fun _ => (E_part (hm _) y).trans_le (print_uniform hQ ..))

def Walker.words (W : ℕ) (fields : κ → List ℕ) (w : Walker (Side κ)) : List ℕ :=
  w.o :: (w.s.1.words W ++ fields w.s.1.c ++ w.s.2.words W ++ fields w.s.2.c)

def finger (l : List ℕ) (d : Draw) : ℕ := print 9000000000000000 l (part d 0) + 1

def Walker.pack (w : Walker σ) : ℕ := if w.k < 64 then w.m % 8796093022208 + w.k * 8796093022208 else 0

def unpack (v : ℕ) : ℝ := (v % 8796093022208 : ℕ) / 256 ^ (v / 8796093022208)

def unit (v : ℕ) : ℝ := ((v % 2048 + 1) * 268435456 : ℕ) / 256 ^ 32

def Walker.resume (coarse : ℕ → ℕ → ℕ) (w : Walker σ) : Walker σ :=
  ⟨w.o, 0, (coarse w.m w.k % 2048 + 1) * 268435456, 32, w.s⟩

def Program.blank (P : Program κ) : Walker (Arm × κ) := ⟨0, 0, 0, 0, origin P.machine.1⟩

theorem Program.blank_enc (P : Program κ) :
    P.blank.enc = let a := Side.mk (fun _ => 0) (fun _ => 0) (fun _ => 0) (fun _ => 0) 0 P.init; ⟨0, 0, 0, 0, a, a⟩ := by
  simp [blank, Walker.enc, origin, enc, limb, funext_iff, machine]

/-- The last `tape` digits of a draw lead from the origin to that draw's state.
`link e d` walks from the state of `e` with the digits of `d`, and must arrive at the state of `d`. -/
structure Code (P : Program κ) (fuel tape warm longest : ℕ) (coarse : ℕ → ℕ → ℕ) (fields : κ → List ℕ)
    (run : Draw → Draw → (size goal n t r : ℕ) → Walker (Side κ) → ℕ) (link : Draw → Draw → ℕ → ℝ) : Prop where
  length : ∀ a b, (fields a).length = (fields b).length
  injective : fields.Injective
  main : ∀ d e goal, P.Loop (3 * longest) d
    (fun _ w => if finger (w.words P.words fields) d = goal then w.pack else 0) (run d e 0 goal)
  fresh : ∀ d e size goal, size ≠ 0 → P.Loop warm e
    (fun n w => if goal = 0 then coarse w.m w.k % 2048 + finger (w.words P.words fields) e * 2048
      else run d e 0 goal n (3 * min size longest) (3 * min size longest) (w.resume coarse)) (run d e size goal)
  link : ∀ e d size, link e d size = let f := run d d 1 0 fuel tape 0 P.blank.enc
    if f / 2048 = 0 then 0 else unpack (run d e (size + 1) (f / 2048) fuel tape 0 P.blank.enc) / unit f

theorem unpack_pack (w : Walker σ) : unpack w.pack ≤ w.weight := by
  rw [Walker.pack, unpack]
  --> ⊢ ↑((if w.k < 64 then w.m % 8796093022208 + w.k * 8796093022208 else 0) % 8796093022208) / 256 ^ ((if w.k < 64 then w.m % 8796093022208 + w.k * 8796093022208 else 0) / 8796093022208) ≤ ↑w.weight
  split
  --> h✝ : w.k < 64
  --> ⊢ ↑((w.m % 8796093022208 + w.k * 8796093022208) % 8796093022208) / 256 ^ ((w.m % 8796093022208 + w.k * 8796093022208) / 8796093022208) ≤ ↑w.weight
  · rw [show (_ + _) / _ = w.k by omega]
    --> ⊢ ↑((w.m % 8796093022208 + w.k * 8796093022208) % 8796093022208) / 256 ^ w.k ≤ ↑w.weight
    exact div_le_div_of_nonneg_right (b := (w.m : ℝ)) (Nat.cast_le.2 (by omega)) (by positivity)
  --> h✝ : ¬w.k < 64  ⊢ ↑(0 % 8796093022208) / 256 ^ (0 / 8796093022208) ≤ ↑w.weight
  · simp

theorem unit_pos (v : ℕ) : 0 < unit v := by unfold unit; /-> ⊢ 0 < ↑((v % 2048 + 1) * 268435456) / 256 ^ 32 -/ positivity

theorem Program.valid (P : Program κ) {b : ℝ} (hb : ¬Lower b) (hz : P.num / P.den ≤ Real.exp (-b / 2) / 3)
    (pos : 0 < P.num ∧ 0 < P.den) (distinct : ∀ a < 16, ∀ b < 16, decode (P.code a) = decode (P.code b) → a = b)
    (honest : ∀ a b t r, Honest t (P.policy a b t r))
    (kernel : ∀ a b, Kernel 2097152 P.code (P.gauge a b)) : P.machine.Valid := by
  refine ⟨div_pos (Nat.cast_pos.2 pos.1) (Nat.cast_pos.2 pos.2), ?_, distinct, fun _ => honest _ _, fun _ => kernel _ _⟩
  --> ⊢ ↑P.machine.z * (3 * Real.exp (value / 2)) < 1
  grw [show (P.machine.z : ℝ) ≤ _ from hz, ← mul_assoc, div_mul_cancel₀ _ three_ne_zero, ← Real.exp_add, Real.exp_lt_one_iff]
  --> ⊢ -b / 2 + value / 2 < 0
  linarith [not_le.1 hb]

variable {P : Program κ} {fuel tape warm longest : ℕ} {coarse fields run link}
  (C : Code P fuel tape warm longest coarse fields run link)
include C

theorem Code.words {w c : Walker (Arm × κ)} (hc : P.machine.Fits c.s)
    (h : c.enc.words P.words fields = w.enc.words P.words fields) : c.o = w.o ∧ c.s = w.s := by
  obtain ⟨ho, h⟩ := List.cons.inj h
  --> ho : c.enc.o = w.enc.o
  --> h : c.enc.s.1.words P.words ++ fields c.enc.s.1.c ++ c.enc.s.2.words P.words ++ fields c.enc.s.2.c = w.enc.s.1.words P.words ++ fields w.enc.s.1.c ++ w.enc.s.2.words P.words ++ fields w.enc.s.2.c
  obtain ⟨h, h4⟩ := List.append_inj' h (C.length ..)
  --> h : c.enc.s.1.words P.words ++ fields c.enc.s.1.c ++ c.enc.s.2.words P.words = w.enc.s.1.words P.words ++ fields w.enc.s.1.c ++ w.enc.s.2.words P.words
  --> h4 : fields c.enc.s.2.c = fields w.enc.s.2.c
  obtain ⟨h, h3⟩ := List.append_inj' h (by simp [Side.words])
  --> h : c.enc.s.1.words P.words ++ fields c.enc.s.1.c = w.enc.s.1.words P.words ++ fields w.enc.s.1.c
  --> h3 : c.enc.s.2.words P.words = w.enc.s.2.words P.words
  obtain ⟨h1, h2⟩ := List.append_inj' h (C.length ..)
  --> h1 : c.enc.s.1.words P.words = w.enc.s.1.words P.words;  h2 : fields c.enc.s.1.c = fields w.enc.s.1.c
  exact ⟨ho, Prod.ext (Prod.ext (words_injective h1 hc.1) (C.injective h2)) (Prod.ext (words_injective h3 hc.2.1) (C.injective h4))⟩

theorem Code.links (hP : P.machine.Valid) : ∃ (α : Type) (G : Draw → α) (V : α → ℝ≥0) (R : ℕ → α → Draw → ℝ),
    (∀ e d n, link e d n = R n (G e) d) ∧ ∀ n, Link V G (1 / 9000000000000000) (R n) := by
  classical
  obtain ⟨h, hh⟩ := hP.prices
  --> h : ℕ → State κ → ℝ≥0
  --> hh : ∀ (o : ℕ) (s : State κ), P.machine.Fits s → 0 < h o s ∧ ∀ (warm n t r m k : ℕ), t ≤ warm → (E fun d => (exec P.machine.ops warm d n t r { o := o, p := 0, m := m, k := k, s := s }).elim 0 fun x => ↑(x.2.weight * h x.2.o x.2.s)) ≤ ↑m / 256 ^ k * ↑(h o s)
  have blank : P.machine.Fits P.blank.s := ⟨Nat.zero_le _, Nat.zero_le _, _, _, .init⟩
  let α := Option (ℕ × Walker (Arm × κ))
  let G (d : Draw) : α := exec P.machine.ops warm d fuel tape 0 P.blank
  let U (x : α) : ℝ := x.elim 0 fun x => (x.2.weight * h x.2.o x.2.s : ℝ≥0)
  let V (x : α) : ℝ≥0 := x.elim 0 fun x => (x.2.resume coarse).weight * h x.2.o x.2.s
  let walk (n : ℕ) (a : α) (d : Draw) : α :=
    a.bind fun a => if P.machine.Fits a.2.s then
      exec P.machine.ops (3 * longest) d a.1 (3 * min (n + 1) longest) (3 * min (n + 1) longest) (a.2.resume coarse) else none
  let mark (x : ℕ × Walker (Arm × κ)) := print 9000000000000000 (x.2.enc.words P.words fields)
  let pay (y : α × α) (d : Draw) : ℝ := y.1.elim 0 fun c => y.2.elim 0 fun x =>
    if mark x d = mark c d then unpack x.2.pack / unit (coarse c.2.m c.2.k) else 0
  have dep (x) : Dep Set.univ (mark x) := print_dep (by positivity) _
  have hpay (y) : Dep Set.univ (pay y) := by
    obtain ⟨_ | c, _ | x⟩ := y
    --> ⊢ Dep Set.univ (pay (none, none))
    exacts [.const 0, .const 0, .const 0, (dep x).map₂ (dep c) (if · = · then _ else 0)]
  have key (d : Draw) (x : α) {w : ℝ} (hw : 0 ≤ w) :
      E (fun e => min 1 (w * pay (G d, x) e * V (G d))) ≤ 1 / 9000000000000000 + w * U x := by
    have hU : 0 ≤ U x := by cases x; /-> ⊢ 0 ≤ U none -/ exacts [le_rfl, NNReal.coe_nonneg _]
    have hD := (hpay (G d, x)).map fun r => min 1 (w * r * V (G d))
    --> hD : Dep Set.univ fun d_1 => min 1 (w * pay (G d, x) d_1 * ↑(V (G d)))
    cases hc : G d with | none => simp [pay]; positivity | some c => ?_
    --> c : ℕ × Walker (Arm × κ);  hc : G d = some c
    --> ⊢ (E fun e => min 1 (w * pay (some c, x) e * ↑(V (some c)))) ≤ 1 / 9000000000000000 + w * U x
    cases x with | none => simp [pay, U] | some x => ?_
    --> x : ℕ × Walker (Arm × κ);  hU : 0 ≤ U (some x)
    --> hD : Dep Set.univ fun d_1 => min 1 (w * pay (G d, some x) d_1 * ↑(V (G d)))
    --> ⊢ (E fun e => min 1 (w * pay (some c, some x) e * ↑(V (some c)))) ≤ 1 / 9000000000000000 + w * U (some x)
    rw [hc] at hD
    --> hD : Dep Set.univ fun d => min 1 (w * pay (some c, some x) d * ↑(V (some c)))
    by_cases e : c.2.enc.words P.words fields = x.2.enc.words P.words fields
    --> e : Walker.words P.words fields c.2.enc = Walker.words P.words fields x.2.enc
    · obtain ⟨ho, hs⟩ := C.words (blank.exec hc) e
      --> ho : c.2.o = x.2.o;  hs : c.2.s = x.2.s
      refine le_add_of_nonneg_of_le (by positivity) (E_le hD fun _ => ?_)
      --> ⊢ min 1 (w * pay (some c, some x) x✝ * ↑(V (some c))) ≤ w * U (some x)
      grw [min_le_right, mul_assoc]
      --> ⊢ w * (pay (some c, some x) x✝ * ↑(V (some c))) ≤ w * U (some x)
      change w * (ite .. * (unit _ * h _ _)) ≤ w * (x.2.weight * h _ _)
      --> ⊢ w * ((if mark x x✝ = mark c x✝ then unpack x.2.pack / unit (coarse c.2.m c.2.k) else 0) * (unit (coarse c.2.m c.2.k) * ↑(h c.2.o c.2.s))) ≤ w * (↑x.2.weight * ↑(h x.2.o x.2.s))
      split
      --> h✝ : mark x x✝ = mark c x✝
      --> ⊢ w * (unpack x.2.pack / unit (coarse c.2.m c.2.k) * (unit (coarse c.2.m c.2.k) * ↑(h c.2.o c.2.s))) ≤ w * (↑x.2.weight * ↑(h x.2.o x.2.s))
      · grw [← mul_assoc (_ / _), div_mul_cancel₀ _ (unit_pos _).ne', unpack_pack, ho, hs]
      --> h✝ : ¬mark x x✝ = mark c x✝
      --> ⊢ w * (0 * (unit (coarse c.2.m c.2.k) * ↑(h c.2.o c.2.s))) ≤ w * (↑x.2.weight * ↑(h x.2.o x.2.s))
      · simp; /-> ⊢ 0 ≤ w * (↑x.2.weight * ↑(h x.2.o x.2.s)) -/ positivity
    --> e : ¬Walker.words P.words fields c.2.enc = Walker.words P.words fields x.2.enc
    · refine le_add_of_le_of_nonneg ((E_mono hD ((dep x).map₂ (dep c) (if · = · then 1 else 0)) fun _ => ?_).trans
        (print_collide (by positivity) _ _ (by simp [Walker.words, Side.words, C.length _ P.init]) (Ne.symm e))) (by positivity)
      --> ⊢ min 1 (w * pay (some c, some x) x✝ * ↑(V (some c))) ≤ if mark x x✝ = mark c x✝ then 1 else 0
      split <;> simp [pay, *]
  refine ⟨α, G, V, fun n a d => pay (G d, walk n a d) (part d 0), fun e d n => ?_, fun n => ?_⟩
  --> e d : Draw;  n : ℕ  ⊢ link e d n = (fun n a d => pay (G d, walk n a d) (part d 0)) n (G e) d
  · simp only [C.link, (C.fresh _ _ _ _ (Nat.succ_ne_zero _)).eq _ _ _ _ blank]
    simp only [show ∀ d, exec _ warm d fuel tape 0 P.blank = G d from fun _ => rfl]
    cases G d with | none => simp [pay] | some c => ?_
    --> c : ℕ × Walker (Arm × κ)  ⊢ (long)
    have (a b : ℕ) : (a % 2048 + b * 2048) / 2048 = b ∧ unit (a % 2048 + b * 2048) = unit a := ⟨by omega, by simp [unit]⟩
    have ne (l) : ¬finger l d = 0 := Nat.succ_ne_zero _
    simp only [Option.elim_some, if_true, this, ne, if_false]
    --> ⊢ unpack (Option.elim (G e) 0 fun x => run d e 0 (finger (Walker.words P.words fields c.2.enc) d) x.1 (3 * min n.succ longest) (3 * min n.succ longest) (Walker.resume coarse x.2.enc)) / unit (coarse c.2.enc.m c.2.enc.k) = pay (some c, walk n (G e) d) (part d 0)
    cases ha : G e with | none => simp [pay, walk, unpack] | some a => ?_
    --> a : ℕ × Walker (Arm × κ);  ha : G e = some a
    --> ⊢ unpack ((some a).elim 0 …) / unit (coarse c.2.enc.m c.2.enc.k) = pay (some c, walk n (some a) d) (part d 0)
    refine (congrArg (unpack · / _) ((C.main d e _).eq _ _ _ (a.2.resume coarse) (blank.exec ha :))).trans ?_
    --> ⊢ unpack ((exec P.machine.ops (3 * longest) d a.1 (3 * min n.succ longest) (3 * min n.succ longest) (Walker.resume coarse a.2)).elim 0 fun x => if finger (Walker.words P.words fields x.2.enc) d = finger … d then x.2.enc.pack else 0) / unit (coarse c.2.enc.m c.2.enc.k) = …
    rw [← show walk n (some a) d = _ from if_pos (blank.exec ha)]
    --> ⊢ unpack (Option.elim (walk n (some a) d) 0 …) / unit (coarse c.2.enc.m c.2.enc.k) = …
    cases walk n (some a) d with | none => simp [pay, unpack] | some x => ?_
    --> x : ℕ × Walker (Arm × κ)
    --> ⊢ unpack ((some x).elim 0 …) / unit (coarse c.2.enc.m c.2.enc.k) = pay (some c, some x) (part d 0)
    exact (apply_ite (unpack · / _) ..).trans (if_congr Nat.succ_inj rfl (by simp [unpack]))
  --> n : ℕ  ⊢ Link V G (1 / 9000000000000000) ((fun n a d => pay (G d, walk n a d) (part d 0)) n)
  have hX (a : α) : Dep (Set.Ioi 0) fun d => (G d, walk n a d) := by
    refine ((exec_dep hP.honest ..).mono Set.Ioc_subset_Ioi_self).map₂ ?_ Prod.mk
    --> ⊢ Dep (Set.Ioi 0) (walk n a)
    cases a
    --> ⊢ Dep (Set.Ioi 0) (walk n none)
    exacts [.const none, dep_ite ((exec_dep hP.honest ..).mono Set.Ioc_subset_Ioi_self) fun _ => .const none]
  refine ⟨fun a => (hX a).univ.bind (fun y d => (y.1, pay y (part d 0))) fun _ => ((hpay _).inPart (Set.mem_univ 0)).map _,
    fun a d => ?_, fun a d => ?_, fun a w hw => ?_⟩
  --> a : α;  d : Draw  ⊢ 0 ≤ (fun n a d => pay (G d, walk n a d) (part d 0)) n a d
  · beta_reduce
    --> ⊢ 0 ≤ pay (G d, walk n a d) (part d 0)
    cases G d <;> cases walk n a d <;> simp only [pay, Option.elim, unpack, unit] <;> positivity
  --> a : α;  d : Draw  ⊢ (fun n a d => pay (G d, walk n a d) (part d 0)) n a d ≠ 0 → 0 < V (G d)
  · beta_reduce
    --> ⊢ pay (G d, walk n a d) (part d 0) ≠ 0 → 0 < V (G d)
    cases hc : G d
    --> hc : G d = none  ⊢ pay (none, walk n a d) (part d 0) ≠ 0 → 0 < V none
    exacts [absurd rfl, fun _ => mul_pos (unit_pos _) (hh _ _ (blank.exec hc)).1]
  --> a : α;  w : ℝ;  hw : 0 ≤ w
  --> ⊢ (E fun d => min 1 (w * … n a d * ↑(V (G d)))) ≤ w * ↑(V a) + 1 / 9000000000000000
  · let F (y : α × α) (d : Draw) := min 1 (w * pay y (part d 0) * V y.1)
    have hF (y) := (hpay y).map fun r => min 1 (w * r * V y.1)
    --> hF : ∀ (y : α × α), Dep Set.univ fun d => min 1 (w * pay y d * ↑(V y.1))
    grw [E_bind (by simp) (hX a) F fun _ => (hF _).inPart (Set.mem_singleton 0),
      E_mono ((hX a).map (E <| F ·)) ((hX a).map (1 / 9000000000000000 + w * U ·.2))
        fun d => (E_part (hF _) 0).trans_le (key d _ hw), E_affine ((hX a).map (U ·.2)), add_comm]
    --> ⊢ (w * E fun d => U (G d, walk n a d).2) + 1 / 9000000000000000 ≤ w * ↑(V a) + 1 / 9000000000000000
    gcongr
    --> ⊢ (E fun d => U (G d, walk n a d).2) ≤ ↑(V a)
    cases a with | none => exact (E_const 0).le | some a => ?_
    --> a : ℕ × Walker (Arm × κ)  ⊢ (E fun d => U (G d, walk n (some a) d).2) ≤ ↑(V (some a))
    by_cases fits : P.machine.Fits a.2.s <;> simp only [walk, Option.bind_some, fits, if_true, if_false]
    --> fits : P.machine.Fits a.2.s
    --> ⊢ (E fun d => U (exec P.machine.ops (3 * longest) d a.1 (3 * min (n + 1) longest) (3 * min (n + 1) longest) (Walker.resume coarse a.2))) ≤ ↑(V (some a))
    exacts [(hh _ _ fits).2 _ _ _ _ _ _ (by omega), (E_const 0).trans_le (NNReal.coe_nonneg _)]

attribute [local irreducible] play series in
theorem Code.unlikely (hP : P.machine.Valid) {stake : ℕ → ℝ → ℝ} {links : ℕ → ℝ → ℕ} {length : ℕ → ℝ → ℕ → ℕ}
    {rounds : ℕ → Draw → Draw → ℝ → ℕ} {game : Draw → ℕ} {short : ℕ}
    (hr : ∀ k d e w, rounds k d e w =
      let now := part (part d (k - 1)) 1
      let n := min (links (k - 1) w) 63
      let l := min 1 (max 0 (stake (k - 1) w))
      let R i := if n < i then 0 else if i = n then link e (part now i) (length (k - 1) w i)
        else link (part now (i + 1)) (part now i) (length (k - 1) w i)
      let x := l * ∏ i ∈ range (n + 1), R i
      let v := randint (part d (k - 1)) 0 (2 ^ 50)
      if k = 0 then 0
      else if n + 1 = 48 ∧ 1 ≤ w / 1012000000 * l * low ((List.range 48).reverse.map R) then 1
      else if (v + 1 : ℕ) * (x + (1 - l)) ≤ (2 ^ 50 : ℕ) * x then rounds (k - 1) d (part now 0) (w * (x + (1 - l)))
      else rounds (k - 1) d e (w * if (2 ^ 50 - v : ℕ) * (x + (1 - l)) ≤ (2 ^ 50 : ℕ) * (1 - l) then x + (1 - l) else 0))
    (hg : ∀ d, game d = rounds 1000 d (part (part d 1000) 0)
      (capped ((List.range 40).reverse.map fun i => link (part (part d 1000) (i + 1)) (part (part d 1000) i) short) 1)) :
    law.real {d | game d = 1 ∧ True} ≤ 1 / 10 ^ 9 := by
  obtain ⟨α, G, V, R, hR, h⟩ := C.links hP
  --> α : Type;  G : Draw → α;  V : α → ℝ≥0;  R : ℕ → α → Draw → ℝ
  --> hR : ∀ (e d : Draw) (n : ℕ), link e d n = R n (G e) d
  --> h : ∀ (n : ℕ), Link V G (1 / 9000000000000000) (R n)
  obtain ⟨V, hm, h⟩ := exists_unit (((h 0).dep (G 0)).map Prod.fst) h
  --> h✝ : ∀ (n : ℕ), Link V✝ G (1 / 9000000000000000) (R n)
  --> hm : Median V (fun d => (G d, R 0 (G 0) d).1) 1
  --> h : ∀ (i : ℕ), Link V (fun d => (G d, R 0 (G 0) d).1) (1 / 9000000000000000) (R i)
  have e (k d e w) : rounds k d e w = play G (2 ^ 50) 48 1012000000 (fun k w => min 1 (max 0 (stake k w)))
      (fun k w => min (links k w) 63 + 1) (fun k w i => R (length k w i)) k (G e) w d := by
    induction k generalizing e w with
    --> ⊢ ↑(rounds 0 d e w) = play G (2 ^ 50) 48 1012000000 … (fun k w => min (links k w) 63 + 1) (fun k w i => R (length k w i)) 0 (G e) w d
    | zero => rw [hr]; simp [play]
    | succ k ih =>
      --> ih : ∀ (e : Draw) (w : ℝ), ↑(rounds k d e w) = play G (2 ^ 50) 48 1012000000 (fun k w => min 1 (max 0 (stake k w))) (fun k w => min (links k w) 63 + 1) (fun k w i => R (length k w i)) k (G e) w d
      --> ⊢ ↑(rounds (k + 1) d e w) = play G (2 ^ 50) 48 1012000000 … (fun k w => min (links k w) 63 + 1) (fun k w i => R (length k w i)) (k + 1) (G e) w d
      rw [hr, play, series_eq]
      simp only [hR, Nat.cast_ite, Nat.add_sub_cancel, ih, Nat.cast_one, if_neg k.succ_ne_zero]
      generalize min (links k w) 63 = n, part (part d k) 1 = now
      --> n : ℕ;  now : Draw  ⊢ (long)
      generalize hl : (List.range (n + 1)).reverse.map _ = l
      --> l : List ℝ
      --> hl : List.map (fun i => R (length k w i) (if i = n then G e else G (part now (i + 1))) (part now i)) (List.range (n + 1)).reverse = l
      --> ⊢ (long)
      rw [show ∏ i ∈ _, _ = List.prod l by
        rw [← hl, List.map_reverse, List.prod_reverse]; /-> ⊢ … = (List.map (fun i => R (length k w i) (if i = n then G e else G (part now (i + 1))) (part now i)) (List.range (n + 1))).prod -/ exact prod_congr (s₂ := range (n + 1)) rfl (by grind)]
      refine if_congr (and_congr_right fun hn => ?_) rfl (apply_ite (fun x : α × ℝ => play G _ _ _ _ _ _ k x.1 (w * x.2) d) _ (_, _) (_, _)).symm
      --> hn : n + 1 = 48
      --> ⊢ 1 ≤ w / 1012000000 * min 1 (max 0 (stake k w)) * low (List.map (fun i => if n < i then 0 else if i = n then R (length k w i) (G e) (part now i) else R (length k w i) (G (part now (i + 1))) (part now i)) (List.range 48).reverse) ↔ 1 ≤ w / 1012000000 * min 1 (max 0 (stake k w)) * low l
      rw [← hn, ← hl, List.map_congr_left]
      --> ⊢ ∀ a ∈ (List.range (n + 1)).reverse, (if n < a then 0 else if a = n then R (length k w a) (G e) (part now a) else R (length k w a) (G (part now (a + 1))) (part now a)) = R (length k w a) (if a = n then G e else G (part now (a + 1))) (part now a)
      grind
  refine le_trans (measureReal_mono fun d hd => ?_) ((game_le (M := 64) (r := 48) (N := 1012000000)
    (stake := fun k w => min 1 (max 0 (stake k w))) (links := fun k w => min (links k w) 63 + 1)
    (fun k w i => h (length k w i)) (Nat.two_pow_pos 50) (by positivity) hm (by positivity) (by simp) (h short) 40 1000).trans (by norm_num))
  --> d : Draw;  hd : d ∈ {d | game d = 1 ∧ True}
  --> ⊢ d ∈ {d | have y := series (fun d => (G d, R 0 (G 0) d).1) (fun x => R short) 40 (G (part (part d 1000) 40), R 0 (G 0) (part (part d 1000) 40)).1 (part d 1000); 1 ≤ play (fun d => (G d, R 0 (G 0) d).1) (2 ^ 50) 48 1012000000 (fun k w => min 1 (max 0 (stake k w))) (fun k w => min (links k w) 63 + 1) (fun k w i => R (length k w i)) 1000 y.1 (capped y.2 1) d}
  have := (Nat.one_le_cast (α := ℝ)).2 hd.1.ge
  --> this : 1 ≤ ↑(game d)
  simp only [hg, e, hR] at this
  --> this : 1 ≤ play G (2 ^ 50) 48 1012000000 (fun k w => min 1 (max 0 (stake k w))) (fun k w => min (links k w) 63 + 1) (fun k w i => R (length k w i)) 1000 (G (part (part d 1000) 0)) (capped (List.map (fun i => R short (G (part (part d 1000) (i + 1))) (part (part d 1000) i)) (List.range 40).reverse) 1) d
  have start (n i now) : (if i = n then G (part now (n + 1)) else G (part now (i + 1))) = G (part now (i + 1)) := by grind
  simpa only [Set.mem_ofPred, series_eq, start 39] using this

end
end Low

end

section -- Low.Pick


/-! An honest policy from arbitrary scores, and a backward kernel from arbitrary shares. -/

namespace Low
open Finset Prob Chance
open scoped NNReal
noncomputable section

def select (r tag i s : ℕ) : List ℕ → ℕ
  | [] => 0
  | q :: l => if r < s + q then i + tag + q * 34359738368 else select r tag (i + 1) (s + q) l

def pick (u n tag : ℕ) (l : List ℕ) (d : Draw) : ℕ := select (randint d u (max l.sum (max n 1))) tag 0 0 l

/-- `x` and `y` are the scores of the cheap and the fine moves, and `c` is the value of the cheap label. -/
def attempt (c : ℕ) (x y : List ℕ) (u : ℕ) (d : Draw) : ℕ :=
  let own := if u % 2 = 0 then x.sum + y.sum - c else if u % 4 = 1 ∨ c ≤ x.sum + y.sum then c else y.sum
  let go tag l := pick u (if u % 4 < 2 then own else 0) (own % 1073741824 * 32 + tag) l d
  if u % 4 % 3 = 0 then go 0 y else go 16 x

def retry (X : ℕ → Draw → ℕ) (u : ℕ) (d : Draw) : ℕ := if X u d = 0 then X (u + 2) d else X u d

theorem pick_dep {u n tag : ℕ} {l : List ℕ} : Dep {u} (pick u n tag l) :=
  (dep_randint (Set.mem_singleton u) (by omega)).map (select · tag 0 0 l)

theorem sum_select {G g : ℕ → ℝ} {tag : ℕ} (h : ∀ i < 16, ∀ q : ℕ, q * G (i + tag + q * 34359738368) ≤ g i)
    (l : List ℕ) (i s k : ℕ) (hl : i + l.length ≤ 16) :
    ∑ r ∈ range (l.sum + k), G (select (s + r) tag i s l) ≤ ∑ j ∈ Ico i 16, g j + k * G 0 := by
  induction l generalizing i s with
  --> hl : i + [].length ≤ 16
  --> ⊢ ∑ r ∈ range ([].sum + k), G (select (s + r) tag i s []) ≤ ∑ j ∈ Ico i 16, g j + ↑k * G 0
  | nil => simpa [select] using sum_nonneg fun j hj => by simpa using h j (mem_Ico.1 hj).2 0
  | cons q l ih =>
    --> q : ℕ
    --> ih : ∀ (i s : ℕ), i + l.length ≤ 16 → ∑ r ∈ range (l.sum + k), G (select (s + r) tag i s l) ≤ ∑ j ∈ Ico i 16, g j + ↑k * G 0
    --> hl : i + (q :: l).length ≤ 16
    --> ⊢ ∑ r ∈ range ((q :: l).sum + k), G (select (s + r) tag i s (q :: l)) ≤ ∑ j ∈ Ico i 16, g j + ↑k * G 0
    grw [sum_eq_sum_Ico_succ_bot (by grind), add_assoc, ← ih (i + 1) (s + q) (by grind), ← h i (by grind) q,
      List.sum_cons, add_assoc, sum_range_add, sum_range]
    --> ⊢ ∑ i_1, G (select (s + ↑i_1) tag i s (q :: l)) + ∑ x ∈ range (l.sum + k), G (select (s + (q + x)) tag i s (q :: l)) ≤ ↑q * G (i + tag + q * 34359738368) + ∑ r ∈ range (l.sum + k), G (select (s + q + r) tag (i + 1) (s + q) l)
    simp [select, add_assoc]

theorem pick_le (f : ℕ → ℝ≥0) (u n own b : ℕ) (l : List ℕ) (hb : b ≤ 16) (hl : l.length ≤ 16) (rest : ℝ) :
    E (fun d => let v := pick u n (own % 1073741824 * 32 + b) l d; if v = 0 then rest else payoff f v)
      ≤ (own * ∑ a ∈ range 16, (f (a + b) : ℝ) + (max n 1 - l.sum : ℕ) * rest) / (max l.sum (max n 1) : ℕ) := by
  let G (v : ℕ) := if v = 0 then rest else payoff f v
  refine (E_randint u (by omega) (G <| select · _ 0 0 l)).trans_le ?_
  --> ⊢ (∑ r ∈ range (max l.sum (max n 1)), G (select r (own % 1073741824 * 32 + b) 0 0 l)) / ↑(max l.sum (max n 1)) ≤ …
  grw [mul_sum, range_eq_Ico (a := 16), ← show G 0 = rest from rfl, ← sum_select (tag := own % 1073741824 * 32 + b) _ l 0 0 _ (by omega)]
  --> ⊢ … ≤ (∑ r ∈ range (l.sum + (max n 1 - l.sum)), G (select (0 + r) (own % 1073741824 * 32 + b) 0 0 l)) / ↑(max l.sum (max n 1))
  · simp only [zero_add, add_tsub_eq_max, le_rfl]
  --> ⊢ ∀ i < 16, ∀ (q : ℕ), ↑q * G (i + (own % 1073741824 * 32 + b) + q * 34359738368) ≤ ↑own * ↑(f (i + b))
  rintro i hi (_ | q)
  --> i : ℕ;  hi : i < 16
  --> ⊢ ↑0 * G (i + (own % 1073741824 * 32 + b) + 0 * 34359738368) ≤ ↑own * ↑(f (i + b))
  · simp; /-> ⊢ 0 ≤ ↑own * ↑(f (i + b)) -/ positivity
  --> i : ℕ;  hi : i < 16;  q : ℕ
  --> ⊢ ↑(q + 1) * G (i + (own % 1073741824 * 32 + b) + (q + 1) * 34359738368) ≤ ↑own * ↑(f (i + b))
  generalize e : i + _ + _ = v
  --> v : ℕ;  e : i + (own % 1073741824 * 32 + b) + (q + 1) * 34359738368 = v
  --> ⊢ ↑(q + 1) * G v ≤ ↑own * ↑(f (i + b))
  obtain ⟨h0, h1, h2, h3⟩ : v ≠ 0 ∧ count v = q + 1 ∧ v % 32 = i + b ∧ credit v ≤ own := by unfold count credit; /-> ⊢ v ≠ 0 ∧ max (v / 34359738368) 1 = q + 1 ∧ v % 32 = i + b ∧ v / 32 % 1073741824 ≤ own -/ omega
  simp only [G, if_neg h0, payoff, h1, h2, NNReal.coe_div, NNReal.coe_mul, NNReal.coe_natCast]
  --> ⊢ ↑(q + 1) * (↑(credit v) * ↑(f (i + b)) / ↑(q + 1)) ≤ ↑own * ↑(f (i + b))
  grw [mul_div_cancel₀ _ (by positivity), h3]

theorem flow_retry {X : ℕ → Draw → ℕ} (h : ∀ u, Dep {u} (X u)) (u : ℕ) (f : ℕ → ℝ≥0) :
    let go (u) (rest : ℝ) := E fun d => if X u d = 0 then rest else payoff f (X u d)
    flow (retry X u) f = go u (go (u + 2) 0) := by
  let G (v w : ℕ) : ℝ := payoff f (if v = 0 then w else v)
  refine (E_bind (by simp) (h u) (fun v d => G v (X (u + 2) d)) fun _ => (h (u + 2)).map _).trans (E_congr fun d => ?_)
  --> d : Draw
  --> ⊢ (E fun d_1 => G (X u d) (X (u + 2) d_1)) = if X u d = 0 then (fun u rest => …) (u + 2) 0 else ↑(payoff f (X u d))
  split <;> simp only [G, *, if_true, if_false, E_const]
  --> h✝ : X u d = 0
  --> ⊢ (E fun d => ↑(payoff f (X (u + 2) d))) = E fun d => if X (u + 2) d = 0 then 0 else ↑(payoff f (X (u + 2) d))
  exact E_congr fun _ => by simp +contextual [payoff, credit]

theorem shares_le {a k n b y : ℕ} (h : a = 0 ∨ k ≤ y - b ∧ a ≤ n ∨ a ≤ y - b ∧ k ≤ n) :
    (b / (max y (max b 1) : ℕ) + k * a / n / (max y (max 0 1) : ℕ) : ℝ) ≤ 1 := by
  have : (k * a : ℝ) ≤ (y - b : ℕ) * n := by
    norm_cast
    --> ⊢ k * a ≤ (y - b) * n
    obtain rfl | h | h := h
    --> ⊢ k * 0 ≤ (y - b) * n
    exacts [Nat.zero_le _, Nat.mul_le_mul h.1 h.2, mul_comm a k ▸ Nat.mul_le_mul h.1 h.2]
  grw [div_le_of_le_mul₀ (by simp) (by simp) this]
  --> ⊢ ↑b / ↑(max y (max b 1)) + ↑(y - b) / ↑(max y (max 0 1)) ≤ 1
  obtain e | e : y - b = 0 ∨ max y (max 0 1) = max y (max b 1) := by omega
  all_goals
    simp only [e, ← add_div, Nat.cast_zero, zero_div, add_zero]
    exact div_le_one_of_le₀ (by norm_cast; omega) (by simp)

theorem honest_retry (t c : ℕ) {x y : List ℕ} (hx : x.length ≤ 16) (hy : y.length ≤ 16) :
    Honest t fun b => retry (attempt c x y) (4 * t + b) := by
  have dep (u) : Dep {u} (attempt c x y u) := dep_ite pick_dep fun _ => pick_dep
  refine ⟨fun b hb => ((dep (4 * t + b)).mono (by grind)).map₂ ((dep (4 * t + b + 2)).mono (by grind))
    fun v w => if v = 0 then w else v, fun f => NNReal.coe_le_coe.1 ?_⟩
  --> f : ℕ → ℝ≥0
  --> ⊢ ↑(flow (retry (attempt c x y) (4 * t + 0)) f + flow (retry (attempt c x y) (4 * t + 1)) f) ≤ ↑(∑ a ∈ range 16, (f a + f (a + 16)))
  have (b : ℕ) : (4 * t + b) % 2 = b % 2 := by omega
  push_cast [flow_retry dep, sum_add_distrib]
  simp only [attempt, add_assoc, this, Nat.mul_add_mod, Nat.reduceAdd, Nat.reduceMod, Nat.reduceLT, Nat.reduceEqDiff,
    if_true, if_false, true_or, false_or]
  iterate 4 grw [pick_le]
  refine le_of_eq_of_le ?_ (add_le_add
    (mul_le_of_le_one_right (by positivity) (@shares_le (if c ≤ x.sum + y.sum then c else y.sum) (max c 1 - x.sum)
      (max x.sum (max c 1)) (x.sum + y.sum - c) y.sum (by split <;> omega)))
    (mul_le_of_le_one_right (by positivity) (@shares_le (x.sum + y.sum - c) (max (x.sum + y.sum - c) 1 - y.sum)
      (max y.sum (max (x.sum + y.sum - c) 1)) c x.sum (by omega))))
  · simp only [add_zero]; ring
  --> ⊢ 0 ≤ 16
  all_goals omega

/-- A walker that stays cheap doesn't need the fine scores. -/
theorem honest_lazy {t c : ℕ} {x y junk : List ℕ} (hx : x.length ≤ 16) (hy : y.length ≤ 16) : Honest t fun b d =>
    let v := if b = 0 then attempt c x y (4 * t + b) d else attempt c x junk (4 * t + b) d
    if v = 0 then attempt c x y (4 * t + b + 2) d else v := by
  have : attempt c x junk (4 * t + 1) = attempt c x y (4 * t + 1) := by
    ext; /-> x✝ : Draw  ⊢ attempt c x junk (4 * t + 1) x✝ = attempt c x y (4 * t + 1) x✝ -/ simp [attempt, show (4 * t + 1) % 2 = 1 by omega]
  obtain ⟨dep, le⟩ := honest_retry t c hx hy
  --> dep : ∀ b < 2, Dep {j | j / 4 = t} (retry (attempt c x y) (4 * t + b))
  --> le : ∀ (f : ℕ → ℝ≥0), flow (retry (attempt c x y) (4 * t + 0)) f + flow (retry (attempt c x y) (4 * t + 1)) f ≤ ∑ a ∈ range 16, (f a + f (a + 16))
  refine ⟨fun b hb => ?_, by rw [this]; /-> ⊢ ∀ (f : ℕ → ℝ≥0), flow (fun d => let v := if 0 = 0 then attempt c x y (4 * t + 0) d else attempt c x junk (4 * t + 0) d; if v = 0 then attempt c x y (4 * t + 0 + 2) d else v) f + flow (fun d => let v := if 1 = 0 then attempt c x y (4 * t + 1) d else attempt c x y (4 * t + 1) d; if v = 0 then attempt c x y (4 * t + 1 + 2) d else v) f ≤ ∑ a ∈ range 16, (f a + f (a + 16)) -/ exact le⟩
  --> b : ℕ;  hb : b < 2  ⊢ Dep {j | j / 4 = t} fun d => …
  interval_cases b
  --> hb : 0 < 2
  --> ⊢ Dep {j | j / 4 = t} fun d => let v := if 0 = 0 then attempt c x y (4 * t + 0) d else attempt c x junk (4 * t + 0) d; if v = 0 then attempt c x y (4 * t + 0 + 2) d else v
  exacts [dep 0 hb, by rw [this]; /-> hb : 1 < 2  ⊢ Dep {j | j / 4 = t} fun d => let v := if 1 = 0 then attempt c x y (4 * t + 1) d else attempt c x y (4 * t + 1) d; if v = 0 then attempt c x y (4 * t + 1 + 2) d else v -/ exact dep 1 hb]

theorem kernel_three {B : ℕ} {code f : ℕ → ℕ} (x y : ℕ) (h : ∀ a < 9, shape (decode (code a)) = [(1, 0), (0, 1), (1, 1)][a / 3]!)
    (hf : ∀ i < 3, f i = if B < x + y then 0 else if i = 0 then x else if i = 1 then y else B - (x + y)) :
    Kernel B code fun a => if a < 9 then f (a / 3) else 0 := by
  refine ⟨Pi.single (1, 0) (f 0) + Pi.single (0, 1) (f 1) + Pi.single (1, 1) (f 2), by simp, fun M => ?_, fun a => ?_⟩
  --> M : Finset (ℕ × ℕ)
  --> ⊢ ∑ μ ∈ M, (Pi.single (1, 0) (f 0) + Pi.single (0, 1) (f 1) + Pi.single (1, 1) (f 2)) μ ≤ B
  · simp only [Pi.add_apply, sum_add_distrib, sum_pi_single']
    --> ⊢ (((if (1, 0) ∈ M then f 0 else 0) + if (0, 1) ∈ M then f 1 else 0) + if (1, 1) ∈ M then f 2 else 0) ≤ B
    grind
  --> a : ℕ
  --> ⊢ (fun a => if a < 9 then f (a / 3) else 0) a ≤ (Pi.single (1, 0) (f 0) + Pi.single (0, 1) (f 1) + Pi.single (1, 1) (f 2)) (shape (decode (code a)))
  · beta_reduce
    --> ⊢ (if a < 9 then f (a / 3) else 0) ≤ …
    split
    --> h✝ : a < 9
    --> ⊢ f (a / 3) ≤ (Pi.single (1, 0) (f 0) + Pi.single (0, 1) (f 1) + Pi.single (1, 1) (f 2)) (shape (decode (code a)))
    · have : a / 3 < 3 := by omega
      rw [h _ ‹_›]
      --> ⊢ f (a / 3) ≤ … [(1, 0), (0, 1), (1, 1)][a / 3]!
      interval_cases a / 3 <;> simp
    --> h✝ : ¬a < 9
    --> ⊢ 0 ≤ (Pi.single (1, 0) (f 0) + Pi.single (0, 1) (f 1) + Pi.single (1, 1) (f 2)) (shape (decode (code a)))
    · simp

end
end Low

end

section -- Common.Tail


namespace Bits
open Lean Meta Elab Tactic

partial def lastCall (values : Array Expr) : Expr → MetaM Expr
  | .letE _ _ v b _ => lastCall (values.push (v.instantiateRev values)) b
  | .mdata _ e => lastCall values e
  | e => do
    let e := e.instantiateRev values
    if e.isHeadBetaTarget false then return ← lastCall #[] e.headBeta
    let some body ← delta? e (·.toString.contains "_part") | return e
    lastCall #[] body

partial def witnesses (goal : Expr) (count := 0) : MetaM (List Expr) := do
  if let some (_, p) := goal.app2? ``Exists then
    return ← lambdaTelescope p fun _ body => witnesses body (count + 1)
  forallTelescope goal fun _ e => do
    let some body ← delta? (e.getArg! 1) | throwError "not a definition"
    return (← lastCall #[] body).getAppArgs.toList.rtake count

def introduce (goal : Expr) : List Expr → MetaM Expr
  | w :: rest => return mkApp4 (.const ``Exists.intro [1]) Nat.mkType goal.appArg! w (← introduce (goal.appArg!.beta #[w]) rest)
  | [] => forallTelescope goal fun xs e => mkLambdaFVars xs (mkApp2 (.const ``Eq.refl [1]) Nat.mkType (e.getArg! 1))

/-- Proves `∃ q₀ q₁ …, ∀ u …, f u … s … = g u … q₀ q₁ …` if `f` is a list of assignments that don't read `u`, then a call of `g` or of a similar `f_partN`. -/
elab "exists_rfl" : tactic => liftMetaFinishingTactic fun g => do
  let goal := (← instantiateMVars (← g.getType)).cleanupAnnotations
  g.assign (← introduce goal (← witnesses goal))

end Bits

end

section -- Generated.Lower.Main





-- Generated by lean/Low/gen.py.
namespace Low
noncomputable section

theorem pick_eq (u n tag q0 q1 q2 q3 q4 q5 q6 q7 q8 : ℕ) (d : Chance.Draw) : Numerics.pick u d n tag q0 q1 q2 q3 q4 q5 q6 q7 q8 = pick u n tag [q0, q1, q2, q3, q4, q5, q6, q7, q8] d := by
  simp only [E.pick, pick, select, List.sum_eq_foldl, List.foldl, Nat.reduceAdd]

theorem choose_eq (q0 q1 q2 q3 q4 q5 q6 q7 q8 c c0 c1 c2 c3 c4 c5 c6 c7 c8 u : ℕ) (d : Chance.Draw) : Numerics.Kchoose u d q0 q1 q2 q3 q4 q5 q6 q7 q8 c c0 c1 c2 c3 c4 c5 c6 c7 c8 =
    attempt c [c0 % 268435456, c1 % 268435456, c2 % 268435456, c3 % 268435456, c4 % 268435456, c5 % 268435456, c6 % 268435456, c7 % 268435456, c8 % 268435456] [q0 % 268435456 - c0 % 268435456, q1 % 268435456 - c1 % 268435456, q2 % 268435456 - c2 % 268435456, q3 % 268435456 - c3 % 268435456, q4 % 268435456 - c4 % 268435456, q5 % 268435456 - c5 % 268435456, q6 % 268435456 - c6 % 268435456, q7 % 268435456 - c7 % 268435456, q8 % 268435456 - c8 % 268435456] u d := by
  simp only [E.Kchoose, pick_eq, attempt, List.sum_eq_foldl, List.foldl, zero_add, add_zero]

theorem cheap_eq (flags ah0 al0 ag0 bh0 bl0 bg0 : ℕ) : ∃ c c0 c1 c2 c3 c4 c5 c6 c7 c8, ∀ u d q0 q1 q2 q3 q4 q5 q6 q7 q8,
    Numerics.cheap u d flags ah0 al0 ag0 bh0 bl0 bg0 q0 q1 q2 q3 q4 q5 q6 q7 q8 = Numerics.Kchoose u d q0 q1 q2 q3 q4 q5 q6 q7 q8 c c0 c1 c2 c3 c4 c5 c6 c7 c8 := by
  exists_rfl

theorem policy_eq (ah0 al0 ag0 bh0 bl0 bg0 : ℕ) : ∃ q0 q1 q2 q3 q4 q5 q6 q7 q8, ∀ u d flags, Numerics.policy u d flags ah0 al0 ag0 bh0 bl0 bg0 = Numerics.cheap u d flags ah0 al0 ag0 bh0 bl0 bg0 q0 q1 q2 q3 q4 q5 q6 q7 q8 := by
  exists_rfl

attribute [local irreducible] Numerics.policy Numerics.cheap

theorem honest (t r ah0 al0 ag0 bh0 bl0 bg0 : ℕ) : Honest t fun b d => Numerics.move d t r b ah0 al0 ag0 bh0 bl0 bg0 := by
  simp only [E.move]
  generalize min 1 _ + _ = flags
  --> flags : ℕ
  --> ⊢ Honest t fun b d => if (if b = 0 then Numerics.policy (4 * t + b) d flags ah0 al0 ag0 bh0 bl0 bg0 else Numerics.cheap (4 * t + b) d flags ah0 al0 ag0 bh0 bl0 bg0 0 0 0 0 0 0 0 0 0) = 0 then Numerics.policy (4 * t + b + 2) d flags ah0 al0 ag0 bh0 bl0 bg0 else if b = 0 then Numerics.policy (4 * t + b) d flags ah0 al0 ag0 bh0 bl0 bg0 else Numerics.cheap (4 * t + b) d flags ah0 al0 ag0 bh0 bl0 bg0 0 0 0 0 0 0 0 0 0
  obtain ⟨c, c0, c1, c2, c3, c4, c5, c6, c7, c8, hc⟩ := cheap_eq flags ah0 al0 ag0 bh0 bl0 bg0
  --> c c0 c1 c2 c3 c4 c5 c6 c7 c8 : ℕ
  --> hc : ∀ (u : ℕ) (d : Chance.Draw) (q0 q1 q2 q3 q4 q5 q6 q7 q8 : ℕ), Numerics.cheap u d flags ah0 al0 ag0 bh0 bl0 bg0 q0 q1 q2 q3 q4 q5 q6 q7 q8 = Numerics.Kchoose u d q0 q1 q2 q3 q4 q5 q6 q7 q8 c c0 c1 c2 c3 c4 c5 c6 c7 c8
  obtain ⟨q0, q1, q2, q3, q4, q5, q6, q7, q8, hq⟩ := policy_eq ah0 al0 ag0 bh0 bl0 bg0
  --> q0 q1 q2 q3 q4 q5 q6 q7 q8 : ℕ
  --> hq : ∀ (u : ℕ) (d : Chance.Draw) (flags : ℕ), Numerics.policy u d flags ah0 al0 ag0 bh0 bl0 bg0 = Numerics.cheap u d flags ah0 al0 ag0 bh0 bl0 bg0 q0 q1 q2 q3 q4 q5 q6 q7 q8
  simp only [hq, hc, choose_eq]
  exact honest_lazy (by simp) (by simp)

theorem kernel (ah0 al0 ag0 bh0 bl0 bg0 : ℕ) : Kernel 2097152 Numerics.letters (Numerics.gauge · ah0 al0 ag0 bh0 bl0 bg0) := by
  simp only [E.gauge]
  --> ⊢ Kernel 2097152 Numerics.letters fun x => if x < 9 then Numerics.share (3 * (bh0 / 2305843009213693952 * 1 + ah0 / 2305843009213693952 * 4 + bl0 / 2305843009213693952 * 16 + al0 / 2305843009213693952 * 64 + bg0 / 2305843009213693952 * 256 + ag0 / 2305843009213693952 * 1024) + x / 3) else 0
  generalize (_ + _ * 1024 : ℕ) = i
  --> i : ℕ  ⊢ Kernel 2097152 Numerics.letters fun x => if x < 9 then Numerics.share (3 * i + x / 3) else 0
  refine kernel_three (f := (Numerics.share <| 3 * i + ·)) (Numerics.shares i 0) (Numerics.shares i 1) (by decide +kernel) fun j hj => ?_
  --> j : ℕ;  hj : j < 3
  --> ⊢ Numerics.share (3 * i + j) = if 2097152 < Numerics.shares i 0 + Numerics.shares i 1 then 0 else if j = 0 then Numerics.shares i 0 else if j = 1 then Numerics.shares i 1 else 2097152 - (Numerics.shares i 0 + Numerics.shares i 1)
  simp only [E.share, show (3 * i + j) / 3 = i ∧ (3 * i + j) % 3 = j by omega]

@[ext] structure Control where
  (out ctl hist : ℕ)

def program : Program Control where
  init := ⟨0, 0, 0⟩
  out s := s.out
  cut s := s.ctl % 64
  see s holes tags := let c := Numerics.control s.ctl holes tags s.hist; { s with out := Numerics.emit c, ctl := c }
  tick s c := ⟨s.out / 2, s.ctl, s.hist / 2 + c % 2 * 4611686018427387904⟩
  policy a b t r label d := Numerics.move d t r label (a.h 0) (a.l 0) (a.g 0) (b.h 0) (b.l 0) (b.g 0)
  gauge a b last := Numerics.gauge last (a.h 0) (a.l 0) (a.g 0) (b.h 0) (b.l 0) (b.g 0)
  code := Numerics.letters
  words := 8
  always := 4
  num := 271201
  den := 1353326
  cross := Numerics.cross
  cross_eq := by ext; /-> x✝⁴ x✝³ x✝² x✝¹ x✝ : ℕ  ⊢ Numerics.cross x✝⁴ x✝³ x✝² x✝¹ x✝ = crossWord x✝⁴ x✝³ x✝² x✝¹ x✝ -/ exact E.cross ..

def Control.fields (s : Control) : List ℕ := [s.out, s.ctl, s.hist]

theorem finger_eq (w : Walker (Side Control)) (d : Chance.Draw) :
    finger (w.words 8 Control.fields) d = Numerics.finger d w.o w.s.1.n (w.s.1.h 0) (w.s.1.h 1) (w.s.1.h 2) (w.s.1.h 3) (w.s.1.h 4) (w.s.1.h 5) (w.s.1.h 6) (w.s.1.h 7) (w.s.1.l 0) (w.s.1.l 1) (w.s.1.l 2) (w.s.1.l 3) (w.s.1.l 4) (w.s.1.l 5) (w.s.1.l 6) (w.s.1.l 7) (w.s.1.g 0) (w.s.1.g 1) (w.s.1.g 2) (w.s.1.g 3) (w.s.1.g 4) (w.s.1.g 5) (w.s.1.g 6) (w.s.1.g 7) (w.s.1.t 0) (w.s.1.t 1) (w.s.1.t 2) (w.s.1.t 3) (w.s.1.t 4) (w.s.1.t 5) (w.s.1.t 6) (w.s.1.t 7) w.s.1.c.out w.s.1.c.ctl w.s.1.c.hist w.s.2.n (w.s.2.h 0) (w.s.2.h 1) (w.s.2.h 2) (w.s.2.h 3) (w.s.2.h 4) (w.s.2.h 5) (w.s.2.h 6) (w.s.2.h 7) (w.s.2.l 0) (w.s.2.l 1) (w.s.2.l 2) (w.s.2.l 3) (w.s.2.l 4) (w.s.2.l 5) (w.s.2.l 6) (w.s.2.l 7) (w.s.2.g 0) (w.s.2.g 1) (w.s.2.g 2) (w.s.2.g 3) (w.s.2.g 4) (w.s.2.g 5) (w.s.2.g 6) (w.s.2.g 7) (w.s.2.t 0) (w.s.2.t 1) (w.s.2.t 2) (w.s.2.t 3) (w.s.2.t 4) (w.s.2.t 5) (w.s.2.t 6) (w.s.2.t 7) w.s.2.c.out w.s.2.c.ctl w.s.2.c.hist := by
  rw [E.finger, finger, print]
  exact congrArg (Chance.randint · 0 _ + 1) rfl

-- `rfl` would make the kernel unfold the arithmetic.
macro "expand" : tactic => `(tactic|
  simp -implicitDefEqProofs only [body, Program.ops, Program.kill, Program.write, Program.blank_enc, Walker.start, Walker.next, credit,
    Walker.wrote, Walker.pack, Walker.resume, Prod.swap, program, digit, count, shift, nth, keep, window, unpack, unit,
    crossLimb, carries, finger_eq, E.nth, E.pow2, E.pack, Nat.reducePow, Nat.reduceAdd, Nat.reduceSub, Nat.reduceMul,
    if_true, if_false, *])

theorem code : Code program 27000000 7800 7799 3000000 Numerics.coarse Control.fields (fun d e size goal n t r (w : Walker (Side Control)) => Numerics.run n d e size goal t r w.o w.p w.m w.k w.s.1.n (w.s.1.h 0) (w.s.1.h 1) (w.s.1.h 2) (w.s.1.h 3) (w.s.1.h 4) (w.s.1.h 5) (w.s.1.h 6) (w.s.1.h 7) (w.s.1.l 0) (w.s.1.l 1) (w.s.1.l 2) (w.s.1.l 3) (w.s.1.l 4) (w.s.1.l 5) (w.s.1.l 6) (w.s.1.l 7) (w.s.1.g 0) (w.s.1.g 1) (w.s.1.g 2) (w.s.1.g 3) (w.s.1.g 4) (w.s.1.g 5) (w.s.1.g 6) (w.s.1.g 7) (w.s.1.t 0) (w.s.1.t 1) (w.s.1.t 2) (w.s.1.t 3) (w.s.1.t 4) (w.s.1.t 5) (w.s.1.t 6) (w.s.1.t 7) w.s.1.c.out w.s.1.c.ctl w.s.1.c.hist w.s.2.n (w.s.2.h 0) (w.s.2.h 1) (w.s.2.h 2) (w.s.2.h 3) (w.s.2.h 4) (w.s.2.h 5) (w.s.2.h 6) (w.s.2.h 7) (w.s.2.l 0) (w.s.2.l 1) (w.s.2.l 2) (w.s.2.l 3) (w.s.2.l 4) (w.s.2.l 5) (w.s.2.l 6) (w.s.2.l 7) (w.s.2.g 0) (w.s.2.g 1) (w.s.2.g 2) (w.s.2.g 3) (w.s.2.g 4) (w.s.2.g 5) (w.s.2.g 6) (w.s.2.g 7) (w.s.2.t 0) (w.s.2.t 1) (w.s.2.t 2) (w.s.2.t 3) (w.s.2.t 4) (w.s.2.t 5) (w.s.2.t 6) (w.s.2.t 7) w.s.2.c.out w.s.2.c.ctl w.s.2.c.hist) Numerics.link where
  length _ _ := rfl
  injective _ _ := by simp [Control.fields, Control.ext_iff]
  main d e goal n t r w := by kernel_trans (fun d e size goal n t r (w : Walker (Side Control)) => E.run n d e size goal t r w.o w.p w.m w.k w.s.1.n (w.s.1.h 0) (w.s.1.h 1) (w.s.1.h 2) (w.s.1.h 3) (w.s.1.h 4) (w.s.1.h 5) (w.s.1.h 6) (w.s.1.h 7) (w.s.1.l 0) (w.s.1.l 1) (w.s.1.l 2) (w.s.1.l 3) (w.s.1.l 4) (w.s.1.l 5) (w.s.1.l 6) (w.s.1.l 7) (w.s.1.g 0) (w.s.1.g 1) (w.s.1.g 2) (w.s.1.g 3) (w.s.1.g 4) (w.s.1.g 5) (w.s.1.g 6) (w.s.1.g 7) (w.s.1.t 0) (w.s.1.t 1) (w.s.1.t 2) (w.s.1.t 3) (w.s.1.t 4) (w.s.1.t 5) (w.s.1.t 6) (w.s.1.t 7) w.s.1.c.out w.s.1.c.ctl w.s.1.c.hist w.s.2.n (w.s.2.h 0) (w.s.2.h 1) (w.s.2.h 2) (w.s.2.h 3) (w.s.2.h 4) (w.s.2.h 5) (w.s.2.h 6) (w.s.2.h 7) (w.s.2.l 0) (w.s.2.l 1) (w.s.2.l 2) (w.s.2.l 3) (w.s.2.l 4) (w.s.2.l 5) (w.s.2.l 6) (w.s.2.l 7) (w.s.2.g 0) (w.s.2.g 1) (w.s.2.g 2) (w.s.2.g 3) (w.s.2.g 4) (w.s.2.g 5) (w.s.2.g 6) (w.s.2.g 7) (w.s.2.t 0) (w.s.2.t 1) (w.s.2.t 2) (w.s.2.t 3) (w.s.2.t 4) (w.s.2.t 5) (w.s.2.t 6) (w.s.2.t 7) w.s.2.c.out w.s.2.c.ctl w.s.2.c.hist) d e 0 goal n t r w; expand
  fresh d e size goal h n t r w := by kernel_trans (fun d e size goal n t r (w : Walker (Side Control)) => E.run n d e size goal t r w.o w.p w.m w.k w.s.1.n (w.s.1.h 0) (w.s.1.h 1) (w.s.1.h 2) (w.s.1.h 3) (w.s.1.h 4) (w.s.1.h 5) (w.s.1.h 6) (w.s.1.h 7) (w.s.1.l 0) (w.s.1.l 1) (w.s.1.l 2) (w.s.1.l 3) (w.s.1.l 4) (w.s.1.l 5) (w.s.1.l 6) (w.s.1.l 7) (w.s.1.g 0) (w.s.1.g 1) (w.s.1.g 2) (w.s.1.g 3) (w.s.1.g 4) (w.s.1.g 5) (w.s.1.g 6) (w.s.1.g 7) (w.s.1.t 0) (w.s.1.t 1) (w.s.1.t 2) (w.s.1.t 3) (w.s.1.t 4) (w.s.1.t 5) (w.s.1.t 6) (w.s.1.t 7) w.s.1.c.out w.s.1.c.ctl w.s.1.c.hist w.s.2.n (w.s.2.h 0) (w.s.2.h 1) (w.s.2.h 2) (w.s.2.h 3) (w.s.2.h 4) (w.s.2.h 5) (w.s.2.h 6) (w.s.2.h 7) (w.s.2.l 0) (w.s.2.l 1) (w.s.2.l 2) (w.s.2.l 3) (w.s.2.l 4) (w.s.2.l 5) (w.s.2.l 6) (w.s.2.l 7) (w.s.2.g 0) (w.s.2.g 1) (w.s.2.g 2) (w.s.2.g 3) (w.s.2.g 4) (w.s.2.g 5) (w.s.2.g 6) (w.s.2.g 7) (w.s.2.t 0) (w.s.2.t 1) (w.s.2.t 2) (w.s.2.t 3) (w.s.2.t 4) (w.s.2.t 5) (w.s.2.t 6) (w.s.2.t 7) w.s.2.c.out w.s.2.c.ctl w.s.2.c.hist) d e size goal n t r w; expand
  link e d size := by kernel_trans E.link e d size; expand

theorem not_facts (hb : ¬Lower 1.0176960263) : ¬Facts := fun ⟨hz, h, _⟩ => h.not_ge <|
  code.unlikely (stake := Numerics.stake) (links := Numerics.links) (length := Numerics.length) (rounds := Numerics.play)
    (short := 2600) (program.valid hb (by exact_mod_cast hz) (by decide) (by decide +kernel)
      (fun a b t r => honest t r (a.h 0) (a.l 0) (a.g 0) (b.h 0) (b.l 0) (b.g 0)) fun a b => kernel (a.h 0) (a.l 0) (a.g 0) (b.h 0) (b.l 0) (b.g 0))
    (fun k d e w => by kernel_trans E.play k d e w; kernel_rfl) fun d => by kernel_trans E.game d; kernel_rfl

end
end Low

theorem main : Facts → Lower (1.0176960263) := not_imp_not.1 Low.not_facts

end
```

## Numerical facts for the upper bound

The proof assumes some finite numerical facts, as the proposition `Facts`, with their definitions in the namespace `Numerics`. They were checked in ball arithmetic by a generated program, which isn't shown.

Some assertions are random. `Passes d` says that those hold for a draw `d` of independent uniform numbers, whose law is `Chance.law`. Of them, `Facts` says only that they hold with probability above 10⁻⁹.

## Proof for the upper bound

What is the same as in the lower bound's proof, or nearly so, is left out.

```lean
-- Left out here: 30 repetitive declarations (and_base, and_step, xor_add_and, …, bxor).
section

theorem E.zsub (a b : ℕ) : Numerics.zBsub a b = if a < b then 18446744073709551615 - (b - a - 1) else a - b := by kernel_rfl
theorem E.znil (a : ℕ) : Numerics.zBnil a = 0 := by
  kernel_trans E.zsub (a / 3 / 2) (a / 6)
  --> ⊢ (if a / 3 / 2 < a / 6 then 18446744073709551615 - (a / 6 - a / 3 / 2 - 1) else a / 3 / 2 - a / 6) = 0
  split <;> omega
theorem E.zadd {a b : ℕ} (h : b = 0 ∨ a + b < 2 ^ 64) : Numerics.zBadd a b = a + b := by
  rw [show Numerics.zBadd a b = Numerics.zBsub a (Numerics.zBsub 0 b) by kernel_rfl, E.zsub, E.zsub]
  --> ⊢ (if a < if 0 < b then 18446744073709551615 - (b - 0 - 1) else 0 - b then 18446744073709551615 - ((if 0 < b then 18446744073709551615 - (b - 0 - 1) else 0 - b) - a - 1) else a - if 0 < b then 18446744073709551615 - (b - 0 - 1) else 0 - b) = a + b
  split_ifs <;> omega
theorem E.zbit {x y s : ℕ} (k : ℕ) (h : s = (x &&& y) % 2 ^ 64 / 2 ^ (k + 1)) (hk : k < 64 := by decide) :
    Numerics.zBadd2 s (Numerics.zBbit Numerics.zz Numerics.zz Numerics.zz Numerics.zz Numerics.zz Numerics.zz Numerics.zz Numerics.zz (x / 2 ^ k) (y / 2 ^ k)) = (x &&& y) % 2 ^ 64 / 2 ^ k := by
  have e (a b : ℕ) : Numerics.zBadd2 s (Numerics.zBbit Numerics.zz Numerics.zz Numerics.zz Numerics.zz Numerics.zz Numerics.zz Numerics.zz Numerics.zz a b) = Numerics.zBadd (Numerics.zBadd s s) (a % 2 * (b % 2) % 2) := by kernel_rfl
  have := Bits.and_base (x / 2 ^ k) (y / 2 ^ k)
  --> this : x / 2 ^ k / 1 % 2 * (y / 2 ^ k / 1 % 2) % 2 * 1 = (x / 2 ^ k &&& y / 2 ^ k) % 2
  simp only [Nat.div_one, ← Nat.and_div_two_pow] at this
  --> this : x / 2 ^ k % 2 * (y / 2 ^ k % 2) % 2 * 1 = (x &&& y) / 2 ^ k % 2
  have := Nat.testBit_mod_two_pow (x &&& y) 64 k
  --> this : ((x &&& y) % 2 ^ 64).testBit k = (decide (k < 64) && (x &&& y).testBit k)
  simp only [hk, decide_true, Bool.true_and, Nat.testBit_eq_decide_div_mod_eq, decide_eq_decide] at this
  --> this : (x &&& y) % 2 ^ 64 / 2 ^ k % 2 = 1 ↔ (x &&& y) / 2 ^ k % 2 = 1
  have := Nat.div_le_self ((x &&& y) % 2 ^ 64) (2 ^ k)
  --> this : (x &&& y) % 2 ^ 64 / 2 ^ k ≤ (x &&& y) % 2 ^ 64
  rw [pow_succ 2 k, ← Nat.div_div_eq_div_mul] at h
  --> h : s = (x &&& y) % 2 ^ 64 / 2 ^ k / 2
  rw [e, @E.zadd s s, E.zadd] <;> omega
theorem E.band_in : Numerics.band_in Numerics.zz Numerics.zz Numerics.zz Numerics.zz Numerics.zz Numerics.zz Numerics.zz Numerics.zz Numerics.zz Numerics.zz Numerics.zz Numerics.zz Numerics.zz Numerics.zz Numerics.zz Numerics.zz Numerics.zz Numerics.zz Numerics.zz Numerics.zz Numerics.zz Numerics.zz Numerics.zz Numerics.zz Numerics.zz Numerics.zz Numerics.zz Numerics.zz Numerics.zz Numerics.zz Numerics.zz Numerics.zz Numerics.zz Numerics.zz Numerics.zz Numerics.zz Numerics.zz Numerics.zz Numerics.zz Numerics.zz Numerics.zz Numerics.zz Numerics.zz Numerics.zz Numerics.zz Numerics.zz Numerics.zz … (6655 more characters)
  let hide (x y z : ℕ) := Numerics.zBadd z (Numerics.zBnil (Numerics.zBadd x y))
  have bits (x y : ℕ) := (E.zbit 0 (E.zbit 1 (E.zbit 2 (E.zbit 3 (E.zbit 4 (E.zbit 5 (E.zbit 6 (E.zbit 7 (E.zbit 8 (E.zbit 9 (E.zbit 10 (E.zbit 11 (E.zbit 12 (E.zbit 13 (E.zbit 14 (E.zbit 15 (E.zbit 16 (E.zbit 17 (E.zbit 18 (E.zbit 19 (E.zbit 20 (E.zbit 21 (E.zbit 22 (E.zbit 23 (E.zbit 24 (E.zbit 25 (E.zbit 26 (E.zbit 27 (E.zbit 28 (E.zbit 29 (E.zbit 30 (E.zbit 31 (E.zbit 32 (E.zbit 33 (E.zbit 34 (E.zbit 35 (E.zbit 36 (E.zbit 37 (E.zbit 38 (E.zbit 39 (E.zbit 40 (E.zbit 41 (E.zbit 42 (E.zbit 43 (E.zbit 44 (E.zbit 45 (E.zbit 46 (E.zbit 47 (E.zbit 48 (E.zbit 49 (E.zbit 50 (E.zbit 51 (E.zbit 52 (E.zbit 53 (E.zbit 54 (E.zbit 55 (E.zbit 56 (E.zbit 57 (E.zbit 58 (E.zbit 59 (E.zbit 60 (E.zbit 61 (E.zbit 62 (E.zbit 63 (Nat.mod_div_self (x &&& y) _).symm))))))))))))))))))))))))))))))))))))))))))))))))))))))))))))))))
  refine Bits.band_eq (fun x y => (bits (hide x y x) (hide x y y)).trans ?_) Numerics.zslow.eq_def (by intros; kernel_rfl)
  simp only [hide, E.znil, E.zadd (.inl rfl), add_zero, pow_zero, Nat.div_one]
theorem E.bor_in : Numerics.bor_in Numerics.zz Numerics.zz Numerics.zz Numerics.zz Numerics.zz Numerics.zz Numerics.zz Numerics.zz Numerics.zz Numerics.zz Numerics.zz Numerics.zz Numerics.zz Numerics.zz Numerics.zz Numerics.zz Numerics.zz Numerics.zz Numerics.zz Numerics.zz Numerics.zz Numerics.zz Numerics.zz Numerics.zz Numerics.zz Numerics.zz Numerics.zz Numerics.zz Numerics.zz Numerics.zz Numerics.zz Numerics.zz Numerics.zz Numerics.zz Numerics.zz Numerics.zz Numerics.zz Numerics.zz Numerics.zz Numerics.zz Numerics.zz Numerics.zz Numerics.zz Numerics.zz Numerics.zz Numerics.zz Numerics.zz N … (6814 more characters)
theorem E.bxor_in : Numerics.bxor_in Numerics.zz Numerics.zz Numerics.zz Numerics.zz Numerics.zz Numerics.zz Numerics.zz Numerics.zz Numerics.zz Numerics.zz Numerics.zz Numerics.zz Numerics.zz Numerics.zz Numerics.zz Numerics.zz Numerics.zz Numerics.zz Numerics.zz Numerics.zz Numerics.zz Numerics.zz Numerics.zz Numerics.zz Numerics.zz Numerics.zz Numerics.zz Numerics.zz Numerics.zz Numerics.zz Numerics.zz Numerics.zz Numerics.zz Numerics.zz Numerics.zz Numerics.zz Numerics.zz Numerics.zz Numerics.zz Numerics.zz Numerics.zz Numerics.zz Numerics.zz Numerics.zz Numerics.zz Numerics.zz Numerics.zz … (7179 more characters)

-- Left out here: 135 repetitive declarations (Kselect, Kback, Kchoose, …, betting).
namespace Kraft
open Prob Chance

/-- An action is its letter of x plus four times its letter of y, with 0 for no letter. -/
def weight (z : ℝ) (a : ℕ) : ℝ := if a % 5 = 0 then 4 * z ^ 2 else z

/-- `X` fails with `[]`, or takes values in a prefix-free set, each with conditional probability at most its weight. -/
structure Sample (z : ℝ) (X : Draw → List ℕ) : Prop where
  dep : Dep Set.univ X
  free : ∀ d e, X d ≠ [] → X d <+: X e → X d = X e
  law : ∀ l ≠ [], E (if X · = l then 1 else 0) ≤ E (if X · = [] then 0 else 1) * (l.map (weight z)).prod

end Kraft

end

section -- Exact.Paths




/-! Canonical paths, which are traced back by X if possible, else by Y, else by M.
If the bound is false, every complete set of them weighs at least 1. -/

namespace Exact
open Lcs Kraft

/-- A letter, and whether it is a hole: one that doesn't lengthen the common subsequence. -/
abbrev Cell := Fin 3 × Bool

/-- The newest cell comes first. -/
abbrev Arm := List Cell

abbrev Arms := Arm × Arm

def has (c : ℕ) (x : Cell) : Bool := x.1.val + 1 == c

def carry (c : ℕ) : Arm → Bool
  | [] => false
  | x :: r => x.2 && (has c x || carry c r)

def cross (c : ℕ) : Arm → Arm
  | [] => []
  | x :: r => (x.1, carry c r || x.2 && !has c x) :: cross c r

def front (a : Arm) : Cell := a.headD (2, false)

def cell (own c : ℕ) : Cell := (if own = 1 then 0 else if own = 2 then 1 else 2, c == 0)

/-- Adds `own` to this word and `c` to the other one. -/
def op (own c : ℕ) (a : Arm) : Arm := if own = 0 then cross c a else cell own c :: cross c a

def after (s : Arms) (k : ℕ) : Arms := (op (k % 4) (k / 4) s.1, op (k / 4) (k % 4) s.2)

def cut (m n : ℕ) (s : Arms) : Arms := (s.1.take m, s.2.take n)

abbrev Dead (s : Arms) (k : ℕ) : Prop := carry (k / 4) s.1 ∨ carry (k % 4) s.2 ∨ k % 4 = 0 ∧ (front (cross (k / 4) s.1)).2

def Alive : Arms → List ℕ → Prop
  | _, [] => True
  | s, k :: l => k < 16 ∧ (0 < k ∧ (k < 4 ∨ k % 4 = 0 ∨ k % 5 = 0)) ∧ ¬Dead s k ∧ Alive (after s k) l

abbrev Canonical := Alive ([], [])

/-- The second arm has only some of the first one's holes. -/
inductive Below : Arm → Arm → Prop
  | nil {a : Arm} : Below a []
  | cons {l : Fin 3} {a b : Arm} {v v' : Bool} : (v' → v) → Below a b → Below ((l, v) :: a) ((l, v') :: b)

variable {a b : Arm} {s t : Arms} {l r : List ℕ} {z : ℝ}

theorem below_take : ∀ n a, Below a (a.take n)
  | 0, _ | _ + 1, [] => .nil
  | n + 1, _ :: a => .cons id (below_take n a)

theorem Below.cross (h : Below a b) (c : ℕ) : (carry c b → carry c a) ∧ Below (cross c a) (cross c b) := by
  induction h with
  --> ⊢ (carry c [] = true → carry c a✝ = true) ∧ Below (Exact.cross c a✝) (Exact.cross c [])
  | nil => exact ⟨nofun, .nil⟩
  --> l✝ : Fin 3;  v✝ v'✝ : Bool;  h : v'✝ = true → v✝ = true;  a✝ : Below a✝¹ b✝
  --> ih : (carry c b✝ = true → carry c a✝¹ = true) ∧ Below (Exact.cross c a✝¹) (Exact.cross c b✝)
  --> ⊢ (carry c ((l✝, v'✝) :: b✝) = true → carry c ((l✝, v✝) :: a✝¹) = true) ∧ Below (Exact.cross c ((l✝, v✝) :: a✝¹)) (Exact.cross c ((l✝, v'✝) :: b✝))
  | cons h _ ih => exact ⟨by grind [carry, has], .cons (by grind [has]) ih.2⟩

theorem Below.front : Below a b → (front b).2 → (front a).2
  | .nil => nofun
  | .cons h _ => h

theorem Below.op (h : Below a b) (own c : ℕ) : Below (op own c a) (op own c b) := by
  unfold Exact.op
  --> ⊢ Below (if own = 0 then Exact.cross c a else cell own c :: Exact.cross c a) (if own = 0 then Exact.cross c b else cell own c :: Exact.cross c b)
  split
  --> h✝ : own = 0  ⊢ Below (Exact.cross c a) (Exact.cross c b)
  exacts [(h.cross c).2, .cons id (h.cross c).2]

theorem Alive.mono (h : Alive s l) (ha : Below s.1 t.1) (hb : Below s.2 t.2) : Alive t l := by
  induction l generalizing s t with
  --> h : Alive s []  ⊢ Alive t []
  | nil => trivial
  | cons k l ih =>
    --> k : ℕ;  ih : ∀ {s t : Arms}, Alive s l → Below s.1 t.1 → Below s.2 t.2 → Alive t l
    --> h : Alive s (k :: l)  ⊢ Alive t (k :: l)
    exact ⟨h.1, h.2.1, h.2.2.1.imp (.imp (ha.cross _).1 (.imp (hb.cross _).1 (.imp_right (ha.cross _).2.front))),
      ih h.2.2.2 (ha.op ..) (hb.op ..)⟩

theorem Alive.cut (h : Alive s l) (m n : ℕ) : Alive (cut m n s) l := h.mono (below_take ..) (below_take ..)

theorem alive_append : Alive s (l ++ r) ↔ Alive s l ∧ Alive (l.foldl after s) r := by
  induction l generalizing s <;> simp [Alive, and_assoc, *]

theorem Alive.right (h : Alive s (l ++ r)) : Canonical r := (alive_append.1 h).2.mono .nil .nil

theorem Alive.lt (h : Alive s l) : ∀ k ∈ l, k < 16 := by
  induction l generalizing s with
  --> h : Alive s []  ⊢ ∀ k ∈ [], k < 16
  | nil => nofun
  --> k : ℕ;  ih : ∀ {s : Arms}, Alive s l → ∀ k ∈ l, k < 16;  h : Alive s (k :: l)
  --> ⊢ ∀ k_1 ∈ k :: l, k_1 < 16
  | cons k l ih => exact List.forall_mem_cons.2 ⟨h.1, ih h.2.2.2⟩

noncomputable def armOf : Word → Word → Arm
  | [], _ => []
  | l :: x, y => (l, L (l :: x) y = L x y) :: armOf x y

theorem cross_zero (a : Arm) : carry 0 a = false ∧ cross 0 a = a := by
  induction a <;> simp [carry, cross, has, *]

theorem cross_armOf (c : Fin 3) (x y : Word) :
    carry (c + 1) (armOf x y) = decide (L x (c :: y) ≠ L x y) ∧ cross (c + 1) (armOf x y) = armOf x (c :: y) := by
  induction x with
  --> ⊢ carry (↑c + 1) (armOf [] y) = decide (L [] (c :: y) ≠ L [] y) ∧ cross (↑c + 1) (armOf [] y) = armOf [] (c :: y)
  | nil => simp [armOf, carry, cross]
  | cons l x ih =>
    --> l : Fin 3;  x : List (Fin 3)
    --> ih : carry (↑c + 1) (armOf x y) = decide (L x (c :: y) ≠ L x y) ∧ cross (↑c + 1) (armOf x y) = armOf x (c :: y)
    --> ⊢ carry (↑c + 1) (armOf (l :: x) y) = decide (L (l :: x) (c :: y) ≠ L (l :: x) y) ∧ cross (↑c + 1) (armOf (l :: x) y) = armOf (l :: x) (c :: y)
    have := le_L_cons_left l x y
    --> this : L x y ≤ L (l :: x) y
    have := le_L_cons_right c x y
    --> this : L x y ≤ L x (c :: y)
    have := L_cons_left_le l x y
    --> this : L (l :: x) y ≤ L x y + 1
    have := L_cons_right_le c x y
    --> this : L x (c :: y) ≤ L x y + 1
    simp only [armOf, carry, cross, has, ih, List.cons.injEq, Prod.mk.injEq]
    --> ⊢ (decide (L (l :: x) y = L x y) && (↑l + 1 == ↑c + 1 || decide (L x (c :: y) ≠ L x y))) = … ∧ (True ∧ (decide (L x (c :: y) ≠ L x y) || decide (L (l :: x) y = L x y) && !↑l + 1 == ↑c + 1) = decide (L (l :: x) (c :: y) = L x (c :: y))) ∧ True
    by_cases h : l = c
    --> h : l = c
    · subst h; rw [L_cons_same]; grind
    --> h : ¬l = c
    · rw [L_cons_ne h]; /-> ⊢ … = decide (max (L x (c :: y)) (L (l :: x) y) ≠ L (l :: x) y) ∧ (True ∧ … = decide (max (L x (c :: y)) (L (l :: x) y) = L x (c :: y))) ∧ True -/ grind

def W (z : ℝ) (l : List ℕ) : ℝ := (l.map (weight z)).prod

theorem W_pos (hz : 0 < z) (l : List ℕ) : 0 < W z l :=
  List.prod_pos (List.forall_mem_map.2 fun _ _ => by unfold weight; /-> ⊢ 0 < if x✝¹ % 5 = 0 then 4 * z ^ 2 else z -/ positivity)

theorem W_append : W z (l ++ r) = W z l * W z r := by simp [W]

theorem cover (z : ℝ) (x y : Word) :
    ∃ l, Canonical l ∧ l.foldl after ([], []) = (armOf x y, armOf y x) ∧ W z l = z ^ (x.length + y.length) * 4 ^ L x y := by
  by_cases h0 : x = [] ∧ y = []
  --> h0 : x = [] ∧ y = []
  · exact ⟨[], trivial, by simp [h0, armOf, W]⟩
  --> h0 : ¬(x = [] ∧ y = [])
  obtain ⟨x', y', k, hn, ha, hs, hw⟩ : ∃ (x' y' : Word) (k : ℕ), x'.length + y'.length < x.length + y.length ∧
      Alive (armOf x' y', armOf y' x') [k] ∧ after (armOf x' y', armOf y' x') k = (armOf x y, armOf y x) ∧
      z ^ (x'.length + y'.length) * 4 ^ L x' y' * W z [k] = z ^ (x.length + y.length) * 4 ^ L x y := by
    have code (c : Fin 3) (p q : Bool) (h : p ∨ q) : ∃ k < 16, (0 < k ∧ (k < 4 ∨ k % 4 = 0 ∨ k % 5 = 0)) ∧
      k % 4 = cond p (c.1 + 1) 0 ∧ k / 4 = cond q (c.1 + 1) 0 ∧ (k % 5 = 0 ↔ p ∧ q) := by decide +revert
    have cell_eq (c : Fin 3) (d : ℕ) : cell (c + 1) d = (c, d == 0) := by fin_cases c <;> rfl
    by_cases! hx : ∃ c x', x = c :: x' ∧ L x y = L x' y
    --> hx : ∃ c x', x = c :: x' ∧ L x y = L x' y
    · obtain ⟨c, x, rfl, e⟩ := hx
      --> c : Fin 3;  x : List (Fin 3);  h0 : ¬(c :: x = [] ∧ y = []);  e : L (c :: x) y = L x y
      --> ⊢ ∃ x' y' k, List.length x' + List.length y' < (c :: x).length + List.length y ∧ … ∧ after (armOf x' y', armOf y' x') k = (armOf (c :: x) y, armOf y (c :: x)) ∧ … = z ^ ((c :: x).length + List.length y) * 4 ^ L (c :: x) y
      obtain ⟨k, h1, h2, h⟩ := code c true false (by simp)
      --> k : ℕ;  h1 : k < 16;  h2 : 0 < k ∧ (k < 4 ∨ k % 4 = 0 ∨ k % 5 = 0)
      --> h : (k % 4 = bif true then ↑c + 1 else 0) ∧ (k / 4 = bif false then ↑c + 1 else 0) ∧ (k % 5 = 0 ↔ true = true ∧ false = true)
      refine ⟨x, y, k, by simp, ⟨h1, h2, ?_, trivial⟩, ?_⟩ <;>
        simp [Dead, after, op, cell_eq, W, weight, h, cross_zero, cross_armOf, armOf, L_comm y, e]
      --> ⊢ z ^ (x.length + List.length y) * 4 ^ L x y * z = z ^ (x.length + 1 + List.length y) * 4 ^ L x y
      ring
    --> hx : ∀ (c : Fin 3) (x' : List (Fin 3)), x = c :: x' → L x y ≠ L x' y
    by_cases! hy : ∃ c y', y = c :: y' ∧ L x y = L x y'
    --> hy : ∃ c y', y = c :: y' ∧ L x y = L x y'
    · obtain ⟨c, y, rfl, e⟩ := hy
      --> c : Fin 3;  y : List (Fin 3);  h0 : ¬(x = [] ∧ c :: y = [])
      --> hx : ∀ (c_1 : Fin 3) (x' : List (Fin 3)), x = c_1 :: x' → L x (c :: y) ≠ L x' (c :: y)
      --> e : L x (c :: y) = L x y
      --> ⊢ ∃ x' y' k, List.length x' + List.length y' < List.length x + (c :: y).length ∧ … ∧ after (armOf x' y', armOf y' x') k = (armOf x (c :: y), armOf (c :: y) x) ∧ … = z ^ (List.length x + (c :: y).length) * 4 ^ L x (c :: y)
      obtain ⟨k, h1, h2, h⟩ := code c false true (by simp)
      --> k : ℕ;  h1 : k < 16;  h2 : 0 < k ∧ (k < 4 ∨ k % 4 = 0 ∨ k % 5 = 0)
      --> h : (k % 4 = bif false then ↑c + 1 else 0) ∧ (k / 4 = bif true then ↑c + 1 else 0) ∧ (k % 5 = 0 ↔ false = true ∧ true = true)
      refine ⟨x, y, k, by simp, ⟨h1, h2, ?_, trivial⟩, ?_⟩ <;>
        simp [Dead, after, op, cell_eq, W, weight, h, cross_zero, cross_armOf, armOf, L_comm _ x, e]
      --> ⊢ (front (armOf x (c :: y))).2 = false
      · cases x; /-> h0 : ¬([] = [] ∧ c :: y = []);  hx : ∀ (c_1 : Fin 3) (x' : List (Fin 3)), [] = c_1 :: x' → L [] (c :: y) ≠ L x' (c :: y);  e : L [] (c :: y) = L [] y  ⊢ (front (armOf [] (c :: y))).2 = false -/ exacts [rfl, decide_eq_false (hx _ _ rfl)]
      --> ⊢ z ^ (List.length x + y.length) * 4 ^ L x y * z = z ^ (List.length x + (y.length + 1)) * 4 ^ L x y
      · ring
    --> hy : ∀ (c : Fin 3) (y' : List (Fin 3)), y = c :: y' → L x y ≠ L x y'
    obtain _ | ⟨c, x⟩ := x <;> obtain _ | ⟨d, y⟩ := y <;> simp at h0 hx hy
    --> c : Fin 3;  x : List (Fin 3);  d : Fin 3;  y : List (Fin 3);  h0 : True
    --> hx : ¬L (c :: x) (d :: y) = L x (d :: y);  hy : ¬L (c :: x) (d :: y) = L (c :: x) y
    --> ⊢ ∃ x' y' k, List.length x' + List.length y' < (c :: x).length + (d :: y).length ∧ … ∧ after (armOf x' y', armOf y' x') k = (armOf (c :: x) (d :: y), armOf (d :: y) (c :: x)) ∧ … = z ^ ((c :: x).length + (d :: y).length) * 4 ^ L (c :: x) (d :: y)
    obtain rfl : c = d := by_contra fun h => by have := L_cons_ne h x y; /-> h : ¬c = d;  this : L (c :: x) (d :: y) = max (L x (d :: y)) (L (c :: x) y)  ⊢ False -/ omega
    --> ⊢ ∃ x' y' k, List.length x' + List.length y' < (c :: x).length + (c :: y).length ∧ … ∧ after (armOf x' y', armOf y' x') k = (armOf (c :: x) (c :: y), armOf (c :: y) (c :: x)) ∧ … = z ^ ((c :: x).length + (c :: y).length) * 4 ^ L (c :: x) (c :: y)
    have e : L x (c :: y) = L x y ∧ L (c :: x) y = L x y := by
      grind [le_L_cons_left c x y, le_L_cons_right c x y, L_cons_left_le c x y, L_cons_right_le c x y, L_cons_same]
    obtain ⟨k, h1, h2, h⟩ := code c true true (by simp)
    --> k : ℕ;  h1 : k < 16;  h2 : 0 < k ∧ (k < 4 ∨ k % 4 = 0 ∨ k % 5 = 0)
    --> h : (k % 4 = bif true then ↑c + 1 else 0) ∧ (k / 4 = bif true then ↑c + 1 else 0) ∧ (k % 5 = 0 ↔ true = true ∧ true = true)
    refine ⟨x, y, k, by simp; omega, ⟨h1, h2, ?_, trivial⟩, ?_⟩ <;>
      simp [Dead, after, op, cell_eq, W, weight, h, cross_armOf, armOf, L_comm _ x, L_comm y, e]
    --> ⊢ z ^ (x.length + y.length) * 4 ^ L x y * (4 * z ^ 2) = z ^ (x.length + 1 + (y.length + 1)) * 4 ^ (L x y + 1)
    ring
  obtain ⟨l, h1, h2, h3⟩ := cover z x' y'
  --> l : List ℕ;  h1 : Canonical l;  h2 : List.foldl after ([], []) l = (armOf x' y', armOf y' x')
  --> h3 : W z l = z ^ (List.length x' + List.length y') * 4 ^ L x' y'
  exact ⟨l ++ [k], by simp [alive_append, W_append, *]⟩
termination_by x.length + y.length

/-- Every long canonical path has a prefix that satisfies `p`. -/
def Complete (p : List ℕ → Prop) : Prop := ∃ N, ∀ u, Canonical u → N ≤ u.length → ∃ l, l <+: u ∧ l.length ≤ N ∧ p l

open Finset in
theorem Complete.heavy {U : ℝ} (hU : ¬Upper U) (hz : z = Real.exp (-U / 2) / 3) {S : Finset (List ℕ)} (h0 : [] ∉ S)
    (h : Complete (· ∈ S)) : 1 ≤ ∑ l ∈ S, W z l := by
  have pos (l) := (W_pos (z := z) (by rw [hz]; positivity) l).le
  --> pos : ∀ (l : List ℕ), 0 ≤ W z l
  have finite (m : ℕ) : {u | Canonical u ∧ u.length < m}.Finite :=
    ((List.finite_length_lt (Fin 16) m).image (.map (↑))).subset fun u h => by
      --> m : ℕ;  u : List ℕ;  h : u ∈ {u | Canonical u ∧ u.length < m}
      --> ⊢ u ∈ List.map Fin.val '' {l | l.length < m}
      lift u to List (Fin 16) using h.1.lt
      --> u : List (Fin 16);  h : List.map Fin.val u ∈ {u | Canonical u ∧ u.length < m}
      --> ⊢ List.map Fin.val u ∈ List.map Fin.val '' {l | l.length < m}
      exact ⟨u, by simpa using h.2, rfl⟩
  obtain ⟨N, h⟩ := h
  --> N : ℕ
  --> h : ∀ (u : List ℕ), Canonical u → N ≤ u.length → ∃ l, l <+: u ∧ l.length ≤ N ∧ (fun x => x ∈ S) l
  contrapose! hU
  --> hU : ∑ l ∈ S, W z l < 1  ⊢ Upper U
  let G (m : ℕ) := ∑ u ∈ (finite m).toFinset, W z u
  have gap := sub_pos.2 hU
  --> gap : 0 < 1 - ∑ l ∈ S, W z l
  have bound (m : ℕ) : G m ≤ G N / (1 - ∑ l ∈ S, W z l) := by
    induction m with
    --> ⊢ G 0 ≤ G N / (1 - ∑ l ∈ S, W z l)
    | zero => simpa [G] using div_nonneg (sum_nonneg' pos) gap.le
    --> ih : G m ≤ G N / (1 - ∑ l ∈ S, W z l)  ⊢ G (m + 1) ≤ G N / (1 - ∑ l ∈ S, W z l)
    | succ m ih => calc
      _ ≤ ∑ u ∈ ((finite N).toFinset.disjSum (S ×ˢ (finite m).toFinset)).image (Sum.elim id fun p => p.1 ++ p.2), W z u := by
        refine sum_mono_set_of_nonneg pos fun u hu => ?_
        --> u : List ℕ;  hu : u ∈ ⋯.toFinset
        --> ⊢ u ∈ image (Sum.elim id fun p => p.1 ++ p.2) (⋯.toFinset.disjSum (S ×ˢ ⋯.toFinset))
        simp at hu ⊢
        --> hu : Canonical u ∧ u.length ≤ m
        --> ⊢ Canonical u ∧ u.length < N ∨ ∃ a b, (a ∈ S ∧ Canonical b ∧ b.length < m) ∧ a ++ b = u
        refine (lt_or_ge u.length N).imp (⟨hu.1, ·⟩) fun long => ?_
        --> long : N ≤ u.length  ⊢ ∃ a b, (a ∈ S ∧ Canonical b ∧ b.length < m) ∧ a ++ b = u
        obtain ⟨l, ⟨r, rfl⟩, -, hl⟩ := h u hu.1 long
        --> l r : List ℕ;  hu : Canonical (l ++ r) ∧ (l ++ r).length ≤ m;  long : N ≤ (l ++ r).length;  hl : l ∈ S
        --> ⊢ ∃ a b, (a ∈ S ∧ Canonical b ∧ b.length < m) ∧ a ++ b = l ++ r
        exact ⟨l, r, ⟨hl, hu.1.right, by cases l <;> grind⟩, rfl⟩
      _ ≤ G N + (∑ l ∈ S, W z l) * G m :=
        (sum_image_le_of_nonneg fun _ _ => pos _).trans (by simp [G, sum_product, W_append, sum_mul_sum])
      _ ≤ _ := by have := sum_nonneg' (s := S) pos; grw [ih]; field_simp; /-> this : 0 ≤ ∑ i ∈ S, W z i  ⊢ G N * (1 - ∑ l ∈ S, W z l + ∑ l ∈ S, W z l) ≤ G N -/ simp
  choose path alive arms heavy using cover z
  --> path : Word → Word → List ℕ;  alive : ∀ (x y : Word), Canonical (path x y)
  --> arms : ∀ (x y : Word), List.foldl after ([], []) (path x y) = (armOf x y, armOf y x)
  --> heavy : ∀ (x y : Word), W z (path x y) = z ^ (List.length x + List.length y) * 4 ^ L x y
  refine value_le (C := G N / (1 - ∑ l ∈ S, W z l)) fun n => ?_
  --> n : ℕ  ⊢ Z n n ≤ G N / (1 - ∑ l ∈ S, W z l) * (9 * Real.exp U) ^ n
  have letters (x y : Word) : (armOf x y).map (·.1) = x := by induction x <;> simp [armOf, *]
  let T := (words n ×ˢ words n).map ⟨fun p => path p.1 p.2, fun p q e => by
    --> p q : Word × Word;  e : (fun p => path p.1 p.2) p = (fun p => path p.1 p.2) q  ⊢ p = q
    simpa [arms, letters] using congrArg (fun l => (l.foldl after ([], [])).map (List.map (·.1)) (List.map (·.1))) e⟩
  grw [← bound (T.sup List.length + 1), ← show ∑ u ∈ T, W z u ≤ G _ from sum_mono_set_of_nonneg pos fun u hu =>
    (finite _).mem_toFinset.2 ⟨(forall_mem_map (p := fun u _ => Canonical u)).2 (fun _ _ => alive ..) u hu, Nat.lt_succ_of_le (le_sup hu)⟩]
  --> ⊢ Z n n ≤ (∑ u ∈ T, W z u) * (9 * Real.exp U) ^ n
  simp only [T, sum_map, sum_product, Z, sum_mul]
  --> ⊢ ∑ x ∈ words n, ∑ y ∈ words n, 4 ^ L x y ≤ ∑ x ∈ words n, ∑ i ∈ words n, W z ({ toFun := fun p => path p.1 p.2, inj' := ⋯ } (x, i)) * (9 * Real.exp U) ^ n
  gcongr with x hx y hy
  --> x : Word;  hx : x ∈ words n;  y : Word;  hy : y ∈ words n
  --> ⊢ 4 ^ L x y ≤ W z ({ toFun := fun p => path p.1 p.2, inj' := ⋯ } (x, y)) * (9 * Real.exp U) ^ n
  have : z * z * (9 * Real.exp U) = 1 := by rw [hz]; field_simp; rw [sq, mul_right_comm, ← Real.exp_add, ← Real.exp_add]; ring_nf; /-> ⊢ Real.exp 0 * 9 = 9 -/ simp
  change _ ≤ W z (path x y) * _
  --> ⊢ 4 ^ L x y ≤ W z (path x y) * (9 * Real.exp U) ^ n
  simp [heavy, mem_words.1 hx, mem_words.1 hy, pow_add, mul_right_comm _ (4 ^ _ : ℝ), ← mul_pow, this]

/-! ### Bit planes -/

def bits (f : Cell → Bool) : ℕ → Arm → ℕ
  | 0, _ => 0
  | n + 1, a => bits f n a.tail + 2 ^ n * (f (front a)).toNat

variable {f : Cell → Bool} {m n c : ℕ}

theorem bits_lt : bits f n a < 2 ^ n := by
  induction n generalizing a with
  --> ⊢ bits f 0 a < 2 ^ 0
  | zero => exact one_pos
  --> ih : ∀ {a : Arm}, bits f n a < 2 ^ n  ⊢ bits f (n + 1) a < 2 ^ (n + 1)
  | succ n ih => exact Bits.limbs_lt ih (Bool.toNat_lt _)

theorem bits_add : bits f (m + n) a = bits f m (a.drop n) + 2 ^ m * bits f n a := by
  induction n generalizing a with
  --> ⊢ bits f (m + 0) a = bits f m (List.drop 0 a) + 2 ^ m * bits f 0 a
  | zero => rfl
  --> ih : ∀ {a : Arm}, bits f (m + n) a = bits f m (List.drop n a) + 2 ^ m * bits f n a
  --> ⊢ bits f (m + (n + 1)) a = bits f m (List.drop (n + 1) a) + 2 ^ m * bits f (n + 1) a
  | succ n ih => rw [← add_assoc, bits, bits, ih, List.drop_tail]; /-> ⊢ bits f m (List.drop (n + 1) a) + 2 ^ m * bits f n (List.tail a) + 2 ^ (m + n) * (f (front a)).toNat = bits f m (List.drop (n + 1) a) + 2 ^ m * (bits f n (List.tail a) + 2 ^ n * (f (front a)).toNat) -/ ring

theorem bits_div : bits f (m + n) a / 2 ^ m = bits f n a := by
  simp [bits_add, Nat.add_mul_div_left, bits_lt]

theorem bits_half : bits f (1 + n) a / 2 = bits f n a := bits_div

theorem bits_nil (h : f (2, false) = false) : bits f n [] = 0 := by
  induction n <;> simp [bits, front, *]

theorem bits_take (h : n ≤ m) : bits f n (a.take m) = bits f n a := by
  induction n generalizing m a with
  --> h : 0 ≤ m  ⊢ bits f 0 (List.take m a) = bits f 0 a
  | zero => rfl
  | succ n ih =>
    --> ih : ∀ {a : Arm} {m : ℕ}, n ≤ m → bits f n (List.take m a) = bits f n a;  h : n + 1 ≤ m
    --> ⊢ bits f (n + 1) (List.take m a) = bits f (n + 1) a
    obtain _ | m := m
    --> h : n + 1 ≤ 0  ⊢ bits f (n + 1) (List.take 0 a) = bits f (n + 1) a
    · omega
    --> h : n + 1 ≤ m + 1  ⊢ bits f (n + 1) (List.take (m + 1) a) = bits f (n + 1) a
    · cases a <;> simp [bits, front, ih (m := m) (by omega)]

theorem bits_cut (h : f (2, false) = false) : bits f n a / 2 ^ (n - m) * 2 ^ (n - m) = bits f n (a.take m) := by
  obtain hm | hm := le_total n m
  --> hm : n ≤ m
  · simp [hm, bits_take]
  --> hm : m ≤ n
  · obtain ⟨k, rfl⟩ := Nat.exists_eq_add_of_le' hm
    --> k : ℕ;  hm : m ≤ k + m
    --> ⊢ bits f (k + m) a / 2 ^ (k + m - m) * 2 ^ (k + m - m) = bits f (k + m) (List.take m a)
    rw [Nat.add_sub_cancel, bits_div, bits_add]
    --> ⊢ bits f m a * 2 ^ k = bits f k (List.drop m (List.take m a)) + 2 ^ k * bits f m (List.take m a)
    simp [bits_nil h, bits_take, mul_comm]

theorem bits_cons (x : Cell) : bits f (n + 1) (x :: a) = bits f (n + 1) a / 2 + (f x).toNat * 2 ^ n := by
  rw [bits, mul_comm, add_comm n, bits_half]; /-> ⊢ bits f n (x :: a).tail + (f (front (x :: a))).toNat * 2 ^ n = bits f n a + (f x).toNat * 2 ^ n -/ rfl

theorem bits_drop : bits f (n + 1) (a.drop m) = bits f (n + 1) (a.drop (m + 1)) / 2 + bits f (m + 1) a % 2 * 2 ^ n := by
  rw [bits, mul_comm, add_comm n, bits_half, List.tail_drop, add_comm m, bits_add]
  --> ⊢ bits f n (List.drop (1 + m) a) + (f (front (List.drop m a))).toNat * 2 ^ n = bits f n (List.drop (1 + m) a) + (bits f 1 (List.drop m a) + 2 ^ 1 * bits f m a) % 2 * 2 ^ n
  simp [bits, Nat.mod_eq_of_lt (Bool.toNat_lt _)]

theorem bits_letters : bits (has 1) n a + bits (has 2) n a + bits (has 3) n a + 1 = 2 ^ n ∧ bits (has 0) n a = 0 := by
  induction n generalizing a with
  --> ⊢ bits (has 1) 0 a + bits (has 2) 0 a + bits (has 3) 0 a + 1 = 2 ^ 0 ∧ bits (has 0) 0 a = 0
  | zero => exact ⟨rfl, rfl⟩
  | succ n ih =>
    --> ih : ∀ {a : Arm}, bits (has 1) n a + bits (has 2) n a + bits (has 3) n a + 1 = 2 ^ n ∧ bits (has 0) n a = 0
    --> ⊢ bits (has 1) (n + 1) a + bits (has 2) (n + 1) a + bits (has 3) (n + 1) a + 1 = 2 ^ (n + 1) ∧ bits (has 0) (n + 1) a = 0
    have := @ih a.tail
    --> this : bits (has 1) n (List.tail a) + bits (has 2) n (List.tail a) + bits (has 3) n (List.tail a) + 1 = 2 ^ n ∧ bits (has 0) n (List.tail a) = 0
    simp only [bits, has]
    --> ⊢ bits (has 1) n (List.tail a) + 2 ^ n * (↑(front a).1 + 1 == 1).toNat + (bits (has 2) n (List.tail a) + 2 ^ n * (↑(front a).1 + 1 == 2).toNat) + (bits (has 3) n (List.tail a) + 2 ^ n * (↑(front a).1 + 1 == 3).toNat) + 1 = 2 ^ (n + 1) ∧ bits (has 0) n (List.tail a) + 2 ^ n * (↑(front a).1 + 1 == 0).toNat = 0
    generalize (front a).1 = l
    --> l : Fin 3
    --> ⊢ bits (has 1) n (List.tail a) + 2 ^ n * (↑l + 1 == 1).toNat + (bits (has 2) n (List.tail a) + 2 ^ n * (↑l + 1 == 2).toNat) + (bits (has 3) n (List.tail a) + 2 ^ n * (↑l + 1 == 3).toNat) + 1 = 2 ^ (n + 1) ∧ bits (has 0) n (List.tail a) + 2 ^ n * (↑l + 1 == 0).toNat = 0
    fin_cases l <;> simp <;> omega

theorem drop_cross : (cross c a).drop n = cross c (a.drop n) := by
  induction n generalizing a <;> cases a <;> simp [cross, *]

theorem bits_has : bits (has m) n (cross c a) = bits (has m) n a := by
  induction n generalizing a <;> cases a <;> simp [cross, bits, front, has, *]

theorem bits_cross : Bits.crossV n (bits Prod.snd n a) (bits (has c) n a) (carry c (a.drop n)).toNat = bits Prod.snd n (cross c a) ∧
    Bits.crossU n (bits Prod.snd n a) (bits (has c) n a) (carry c (a.drop n)).toNat = (carry c a).toNat := by
  induction n generalizing a with
  --> ⊢ Bits.crossV 0 (bits Prod.snd 0 a) (bits (has c) 0 a) (carry c (List.drop 0 a)).toNat = bits Prod.snd 0 (cross c a) ∧ Bits.crossU 0 (bits Prod.snd 0 a) (bits (has c) 0 a) (carry c (List.drop 0 a)).toNat = (carry c a).toNat
  | zero => simp [bits, Bits.crossV, Bits.crossU, Nat.mod_one]
  | succ n ih =>
    --> ih : ∀ {a : Arm}, Bits.crossV n (bits Prod.snd n a) (bits (has c) n a) (carry c (List.drop n a)).toNat = bits Prod.snd n (cross c a) ∧ Bits.crossU n (bits Prod.snd n a) (bits (has c) n a) (carry c (List.drop n a)).toNat = (carry c a).toNat
    --> ⊢ Bits.crossV (n + 1) (bits Prod.snd (n + 1) a) (bits (has c) (n + 1) a) (carry c (List.drop (n + 1) a)).toNat = bits Prod.snd (n + 1) (cross c a) ∧ Bits.crossU (n + 1) (bits Prod.snd (n + 1) a) (bits (has c) (n + 1) a) (carry c (List.drop (n + 1) a)).toNat = (carry c a).toNat
    have e : carry c a = carry c (front a :: a.tail) ∧ front (cross c a) = front (cross c (front a :: a.tail)) ∧
      (cross c a).tail = cross c a.tail := by cases a <;> trivial
    simp only [bits, Bits.crossV_limbs _ _ _ _ bits_lt bits_lt, Bits.crossU_limbs _ _ _ _ bits_lt bits_lt, ← List.drop_tail, ih, e]
    --> ⊢ bits Prod.snd n (cross c (List.tail a)) + 2 ^ n * Bits.crossV 1 (front a).2.toNat (has c (front a)).toNat (carry c (List.tail a)).toNat = bits Prod.snd n (cross c (List.tail a)) + 2 ^ n * (front (cross c (front a :: List.tail a))).2.toNat ∧ Bits.crossU 1 (front a).2.toNat (has c (front a)).toNat (carry c (List.tail a)).toNat = (carry c (front a :: List.tail a)).toNat
    generalize front a = x
    --> x : Cell
    --> ⊢ … + 2 ^ n * Bits.crossV 1 x.2.toNat (has c x).toNat (carry c (List.tail a)).toNat = … + 2 ^ n * (front (cross c (x :: List.tail a))).2.toNat ∧ Bits.crossU 1 x.2.toNat (has c x).toNat (carry c (List.tail a)).toNat = (carry c (x :: List.tail a)).toNat
    simp only [cross, carry, front, List.headD_cons]
    --> ⊢ … = … + 2 ^ n * (carry c (List.tail a) || x.2 && !has c x).toNat ∧ … = (x.2 && (has c x || carry c (List.tail a))).toNat
    cases x.2 <;> cases has c x <;> cases carry c a.tail <;> exact ⟨rfl, rfl⟩

attribute [irreducible] bits

end Exact

end

section -- Exact.Stack


/-! Rejection sampling on a stack of short paths: push a random one, and drop the smallest aligned block that fails its check. -/

namespace Exact
open Prob Chance Finset Classical
noncomputable section

variable {α β : Type*} {J J' : Set ℕ} {p q : Draw → Prop}

def pr (p : Draw → Prop) : ℝ := E fun d => if p d then 1 else 0

theorem pr_eq [DecidablePred p] : E (fun d => if p d then 1 else 0) = pr p := E_congr fun _ => by congr

theorem pr_nonneg : 0 ≤ pr p := E_nonneg fun _ => by positivity

theorem pr_congr (h : ∀ d, p d ↔ q d) : pr p = pr q := by simp only [pr, h]

@[simp] theorem pr_const (c : Prop) : pr (fun _ => c) = if c then 1 else 0 := E_const _

theorem dep_ite (h : Dep J p) : Dep J fun d => if p d then (1 : ℝ) else 0 := h.map fun c => if c then 1 else 0

theorem pr_and (hJ : Disjoint J J') (hp : Dep J p) (hq : Dep J' q) : pr (fun d => p d ∧ q d) = pr p * pr q :=
  (E_congr fun _ => by grind).trans (E_mul hJ (dep_ite hp) (dep_ite hq))

theorem sum_pr {X : Draw → α} (hX : Dep J X) (hp : Dep J' p) (s : Finset α) :
    ∑ a ∈ s, pr (fun d => X d = a ∧ p d) = pr fun d => X d ∈ s ∧ p d :=
  (E_sum s fun a _ => dep_ite (hX.univ.map₂ hp.univ (· = a ∧ ·))).symm.trans (E_congr fun d => by by_cases p d <;> simp [*])

theorem tsum_pr {X : Draw → α} (hX : Dep J X) (hp : Dep J' p) : ∑' a, pr (fun d => X d = a ∧ p d) = pr p := by
  rw [tsum_eq_sum (s := hX.finite.toFinset) (by simp +contextual), sum_pr hX hp]; /-> ⊢ (pr fun d => X d ∈ ⋯.toFinset ∧ p d) = pr p -/ simp

theorem uniform_lt (j : ℕ) (y : ℝ) : Dep {j} (uniform · j < y) ∧ (0 ≤ y → y ≤ 1 → pr (uniform · j < y) = y) := by
  refine ⟨⟨Set.toFinite _, fun a => (measurable_subtype_coe.lt measurable_const).comp
    (sigma_eval (J := {j}) (k := ([], j)) rfl) (measurableSet_singleton a)⟩, fun h0 h1 => ?_⟩
  --> h0 : 0 ≤ y;  h1 : y ≤ 1  ⊢ (pr fun x => uniform x j < y) = y
  have := (law_uniform j).measureReal_preimage (nullMeasurableSet_Iio (a := y))
  --> this : law.real ((fun x => uniform x j) ⁻¹' Set.Iio y) = (MeasureTheory.volume.restrict (Set.Icc 0 1)).real (Set.Iio y)
  rw [← MeasureTheory.integral_indicator_one (measurable_uniform j measurableSet_Iio),
    ← MeasureTheory.restrict_Ico_eq_restrict_Icc] at this
  --> this : ∫ (x : Draw), ….indicator 1 x ∂law = (MeasureTheory.volume.restrict (Set.Ico 0 1)).real (Set.Iio y)
  simpa [Set.indicator_apply, Set.Ico_inter_Iio, Set.inter_comm (Set.Iio y), pr, E, h0, h1] using this

/-- Within each class, the law of `X` is proportional to `ν`. -/
structure Fits (J : Set ℕ) (ν : α → ℝ) (cls : α → β) (X : Draw → α) : Prop where
  dep : Dep J X
  supp : ∀ d, ν (X d) ≠ 0
  law : ∀ a, ∃ c, ∀ b, cls b = cls a → pr (X · = b) = c * ν b

section
variable {ν : α → ℝ} {cls : α → β} {X Y : Draw → α} {o : α}

theorem Fits.congr (h : Fits J ν cls X) (hJ : J ⊆ J') (e : ∀ d, Y d = X d) : Fits J' ν cls Y :=
  funext e ▸ ⟨h.dep.mono hJ, h.supp, h.law⟩

theorem Fits.const (h : ν o = 1) (only : ∀ b, cls b = cls o → b = o) : Fits J ν cls fun _ => o :=
  ⟨.const _, by simp [h], fun a => ⟨if a = o then 1 else 0, fun b _ => by rw [pr_const]; /-> ⊢ (if o = b then 1 else 0) = (if a = o then 1 else 0) * ν b -/ grind⟩⟩

theorem Fits.retry (hX : Fits J ν (· = o) X) (hY : Fits J' ν (· = o) Y) (hJ : Disjoint J J') :
    Fits (J ∪ J') ν (· = o) fun d => if X d = o then Y d else X d := by
  refine ⟨(hX.dep.mono (by simp)).map₂ (hY.dep.mono (by simp)) fun x y => if x = o then y else x,
    fun d => by split; exacts [hY.supp d, hX.supp d], fun a => ?_⟩
  --> a : α
  --> ⊢ ∃ c, ∀ (b : α), (b = o) = (a = o) → (pr fun x => (if X x = o then Y x else X x) = b) = c * ν b
  obtain ⟨c, hc⟩ := hX.law a
  --> c : ℝ;  hc : ∀ (b : α), (b = o) = (a = o) → (pr fun x => X x = b) = c * ν b
  obtain ⟨c', hc'⟩ := hY.law a
  --> c' : ℝ;  hc' : ∀ (b : α), (b = o) = (a = o) → (pr fun x => Y x = b) = c' * ν b
  refine ⟨(if a = o then 0 else c) + pr (X · = o) * c', fun b e => ?_⟩
  --> b : α;  e : (b = o) = (a = o)  ⊢ … = ((if a = o then 0 else c) + (pr fun x => X x = o) * c') * ν b
  have : (if a = o then 0 else c) * ν b = pr fun d => X d = b ∧ b ≠ o := by split <;> simp [*]
  rw [add_mul, this, mul_assoc, ← hc' b e, ← pr_and hJ (hX.dep.map (· = o)) (hY.dep.map (· = b))]
  --> ⊢ … = (pr fun d => X d = b ∧ b ≠ o) + pr fun d => X d = o ∧ Y d = b
  exact (E_congr fun d => by clear * -; grind).trans
    (E_add (dep_ite (hX.dep.map (· = b ∧ b ≠ o))) (dep_ite (hX.dep.univ.map₂ hY.dep.univ (· = o ∧ · = b))))

end

/-- `ν` is the weight, up to rounding, on a complete prefix code. The empty path stands for failure. -/
structure Code (lo hi : ℝ) (ν : List ℕ → ℝ) : Prop where
  mem : ∀ l, ν l ∈ Set.Icc 0 (W hi l)
  free : ∀ {l r}, l ≠ [] → ν l ≠ 0 → ν r ≠ 0 → l <+: r → l = r
  complete : Complete fun l => l ≠ [] ∧ W lo l ≤ ν l

abbrev Stack := List (List ℕ)

/-- `ν h` is the law of a leaf that lies on `h` others. `cut h j A` says that `A`, the top `j` leaves of `h`, must go. -/
structure Rule where
  ν : ℕ → List ℕ → ℝ
  cut : ℕ → ℕ → Stack → Prop
  size : ∀ {h j A}, cut h j A → ∃ k, j = 2 ^ k ∧ j ∣ h
  empty : ∀ h, cut h 1 [[]]
  sound : ∀ {h j A}, cut h j A → Canonical A.flatten → [] ∈ A

namespace Rule
variable (R : Rule) {A B B' : Stack} {l : List ℕ} {j k h : ℕ} {lo hi : ℝ}

def depth (A : Stack) : ℕ := sInf {j | R.cut A.length j (A.take j)}

def settle (A : Stack) : Stack := A.drop (R.depth A)

def mass : Stack → ℝ
  | [] => 1
  | l :: A => if R.depth (l :: A) = 0 then R.ν A.length l * mass A else 0

variable {R}

theorem depth_le (c : R.cut A.length j (A.take j)) : 0 < R.depth A ∧ R.depth A ≤ j := by
  obtain ⟨k, e : R.depth A = _, -⟩ := R.size (Nat.sInf_mem (s := {j | R.cut A.length j (A.take j)}) ⟨j, c⟩)
  --> k : ℕ;  e : R.depth A = 2 ^ k
  exact ⟨by simp [e], Nat.sInf_le c⟩

theorem depth_cut (pos : 0 < R.depth A) : R.cut A.length (R.depth A) (A.take (R.depth A)) :=
  Nat.sInf_mem (Nat.nonempty_of_pos_sInf pos)

theorem depth_empty : R.depth ([] :: A) = 1 := by have := @depth_le R ([] :: A) 1 (R.empty _); /-> this : 0 < R.depth ([] :: A) ∧ R.depth ([] :: A) ≤ 1 -/ omega

theorem mass_cons : R.mass (l :: A) ≠ 0 ↔ l ≠ [] ∧ R.depth (l :: A) = 0 ∧ R.ν A.length l ≠ 0 ∧ R.mass A ≠ 0 := by
  by_cases e : l = [] <;> simp [mass, e, depth_empty]

theorem mass_drop (h : R.mass A ≠ 0) : R.mass (A.drop j) ≠ 0 ∧ [] ∉ A := by
  induction A generalizing j with
  --> h : R.mass [] ≠ 0  ⊢ R.mass (List.drop j []) ≠ 0 ∧ [] ∉ []
  | nil => simpa
  --> l : List ℕ;  A : List (List ℕ);  ih : ∀ {j : ℕ}, R.mass A ≠ 0 → R.mass (List.drop j A) ≠ 0 ∧ [] ∉ A
  --> h : R.mass (l :: A) ≠ 0  ⊢ R.mass (List.drop j (l :: A)) ≠ 0 ∧ [] ∉ l :: A
  | cons l A ih => have := mass_cons.1 h; /-> this : l ≠ [] ∧ R.depth (l :: A) = 0 ∧ R.ν A.length l ≠ 0 ∧ R.mass A ≠ 0 -/ cases j <;> simp [h, ih this.2.2.2, (@ih 0 this.2.2.2).2, this.1]

theorem depth_inside (e : B'.length = B.length) (h : 0 < R.depth (A ++ B) ∧ R.depth (A ++ B) ≤ A.length) :
    R.depth (A ++ B') = R.depth (A ++ B) := by
  have half {B B' : Stack} (e : B'.length = B.length) (h : 0 < R.depth (A ++ B) ∧ R.depth (A ++ B) ≤ A.length) :=
    @depth_le R (A ++ B') (R.depth (A ++ B)) (by simpa [List.take_append_of_le_length h.2, e] using depth_cut h.1)
  --> half : ∀ {B B' : Stack}, List.length B' = List.length B → 0 < R.depth (A ++ B) ∧ R.depth (A ++ B) ≤ List.length A → 0 < R.depth (A ++ B') ∧ R.depth (A ++ B') ≤ R.depth (A ++ B)
  have := half e h
  --> this : 0 < R.depth (A ++ B') ∧ R.depth (A ++ B') ≤ R.depth (A ++ B)
  have := half e.symm (by omega)
  --> this : 0 < R.depth (A ++ B) ∧ R.depth (A ++ B) ≤ R.depth (A ++ B')
  omega

theorem depth_aligned (h : 2 ^ k ∣ B.length) (pos : 0 < A.length) (lt : A.length < 2 ^ k) : R.depth (A ++ B) ≤ A.length := by
  by_contra! big
  --> big : List.length A < R.depth (A ++ B)  ⊢ False
  obtain ⟨i, e, dvd⟩ := R.size (depth_cut (pos.trans big))
  --> i : ℕ;  e : R.depth (A ++ B) = 2 ^ i;  dvd : R.depth (A ++ B) ∣ List.length (A ++ B)
  rw [e] at big dvd
  --> big : List.length A < 2 ^ i;  dvd : 2 ^ i ∣ List.length (A ++ B)
  rw [List.length_append] at dvd
  --> dvd : 2 ^ i ∣ List.length A + List.length B
  have (n) (hi : n ≤ i) (hk : n ≤ k) := Nat.le_of_dvd pos ((Nat.dvd_add_left ((pow_dvd_pow 2 hk).trans h)).1 ((pow_dvd_pow 2 hi).trans dvd))
  --> this : ∀ n ≤ i, n ≤ k → 2 ^ n ≤ List.length A
  exact (le_total i k).elim (big.not_ge ∘ this i le_rfl) (lt.not_ge <| this k · le_rfl)

theorem mass_append (h : 2 ^ k ∣ B.length) (lt : A.length < 2 ^ k) :
    ∃ c, ∀ B' : Stack, B'.length = B.length → R.mass (A ++ B') = c * R.mass B' := by
  induction A with
  --> lt : [].length < 2 ^ k
  --> ⊢ ∃ c, ∀ (B' : Stack), List.length B' = List.length B → R.mass ([] ++ B') = c * R.mass B'
  | nil => exact ⟨1, by simp⟩
  | cons l A ih =>
    --> l : List ℕ;  A : List (List ℕ)
    --> ih : A.length < 2 ^ k → ∃ c, ∀ (B' : Stack), List.length B' = List.length B → R.mass (A ++ B') = c * R.mass B'
    --> lt : (l :: A).length < 2 ^ k
    --> ⊢ ∃ c, ∀ (B' : Stack), List.length B' = List.length B → R.mass (l :: A ++ B') = c * R.mass B'
    obtain ⟨c, hc⟩ := ih (Nat.lt_of_succ_lt lt)
    --> c : ℝ;  hc : ∀ (B' : Stack), List.length B' = List.length B → R.mass (A ++ B') = c * R.mass B'
    refine ⟨if R.depth (l :: A ++ B) = 0 then R.ν (A ++ B).length l * c else 0, fun B' e => ?_⟩
    --> B' : Stack;  e : List.length B' = List.length B
    --> ⊢ R.mass (l :: A ++ B') = (if R.depth (l :: A ++ B) = 0 then R.ν (A ++ B).length l * c else 0) * R.mass B'
    have := @depth_aligned R _ _ _ h (by simp) lt
    --> this : R.depth (l :: A ++ B) ≤ (l :: A).length
    have := @depth_aligned R _ B' _ (e ▸ h) (by simp) lt
    --> this : R.depth (l :: A ++ B') ≤ (l :: A).length
    have := @depth_inside R (l :: A) _ _ e
    --> this : 0 < R.depth (l :: A ++ B) ∧ R.depth (l :: A ++ B) ≤ (l :: A).length → R.depth (l :: A ++ B') = R.depth (l :: A ++ B)
    have := @depth_inside R (l :: A) _ _ e.symm
    --> this : 0 < R.depth (l :: A ++ B') ∧ R.depth (l :: A ++ B') ≤ (l :: A).length → R.depth (l :: A ++ B) = R.depth (l :: A ++ B')
    rw [show R.depth (l :: A ++ B) = R.depth (l :: A ++ B') by omega]
    --> ⊢ R.mass (l :: A ++ B') = (if R.depth (l :: A ++ B') = 0 then R.ν (A ++ B).length l * c else 0) * R.mass B'
    simp [mass, hc, e, mul_assoc]

theorem step {S : Draw → Stack} {X : ℕ → Draw → List ℕ} (hS : Fits J R.mass List.length S) (hX : ∀ h, Fits J' (R.ν h) (· = []) (X h))
    (hJ : Disjoint J' J) : Fits (J ∪ J') R.mass List.length fun d => R.settle (X (S d).length d :: S d) := by
  let Y (d) := X (S d).length d :: S d
  have dep : Dep (J ∪ J') Y := (hS.dep.mono (by simp)).bind (fun A d => X A.length d :: A) fun e => ((hX _).dep.mono (by simp)).map (· :: S e)
  have law (l A) : pr (Y · = l :: A) = pr (X A.length · = l) * pr (S · = A) :=
    (pr_congr (by simp +contextual [Y])).trans (pr_and hJ ((hX _).dep.map (· = l)) (hS.dep.map (· = A)))
  refine ⟨dep.map _, fun d => ?_, fun B₀ => ?_⟩
  --> d : Draw  ⊢ R.mass (R.settle (X (List.length (S d)) d :: S d)) ≠ 0
  · rcases e : R.depth (Y d) with _ | j <;> rw [settle, e]
    --> e : R.depth (Y d) = 0  ⊢ R.mass (List.drop 0 (X (List.length (S d)) d :: S d)) ≠ 0
    exacts [by simp [mass, Y, e, (hX _).supp, hS.supp], (mass_drop (hS.supp d)).1]
  --> B₀ : Stack
  --> ⊢ ∃ c, ∀ (b : Stack), List.length b = List.length B₀ → (pr fun x => R.settle (X (List.length (S x)) x :: S x) = b) = c * R.mass b
  have term (A : Stack) : ∃ c, ∀ B : Stack, B.length = B₀.length → (if R.depth (A ++ B) = A.length then pr (Y · = A ++ B) else 0) = c * R.mass B := by
    obtain _ | ⟨l, A⟩ := A
    --> ⊢ ∃ c, ∀ (B : Stack), List.length B = List.length B₀ → (if R.depth ([] ++ B) = [].length then pr fun x => Y x = [] ++ B else 0) = c * R.mass B
    · obtain _ | ⟨-, B₀⟩ := B₀
      --> ⊢ ∃ c, ∀ (B : Stack), List.length B = [].length → …
      · exact ⟨0, by simp [Y]⟩
      --> head✝ : List ℕ;  B₀ : List (List ℕ)  ⊢ ∃ c, ∀ (B : Stack), List.length B = (head✝ :: B₀).length → …
      obtain ⟨c, hc⟩ := hS.law B₀
      --> c : ℝ;  hc : ∀ (b : Stack), List.length b = B₀.length → (pr fun x => S x = b) = c * R.mass b
      obtain ⟨c', hc'⟩ := (hX B₀.length).law [0]
      --> c' : ℝ
      --> hc' : ∀ (b : List ℕ), (b = []) = ([0] = []) → (pr fun x => X B₀.length x = b) = c' * R.ν B₀.length b
      refine ⟨c' * c, fun | l :: B, e => ?_⟩
      --> l : List ℕ;  B : List (List ℕ);  e : (l :: B).length = (head✝ :: B₀).length
      --> ⊢ (if R.depth ([] ++ l :: B) = [].length then pr fun x => Y x = [] ++ l :: B else 0) = c' * c * R.mass (l :: B)
      by_cases ne : l = [] <;> simp [mass, depth_empty, ne, law, hc, hc', Nat.succ.inj e, mul_mul_mul_comm]
    --> l : List ℕ;  A : List (List ℕ)
    --> ⊢ ∃ c, ∀ (B : Stack), List.length B = List.length B₀ → (if R.depth (l :: A ++ B) = (l :: A).length then pr fun x => Y x = l :: A ++ B else 0) = c * R.mass B
    by_cases! h : ∀ B : Stack, B.length = B₀.length → R.depth (l :: A ++ B) ≠ (l :: A).length
    --> h : ∀ (B : Stack), List.length B = List.length B₀ → R.depth (l :: A ++ B) ≠ (l :: A).length
    · exact ⟨0, fun B e => by rw [if_neg (h B e), zero_mul]⟩
    --> h : ∃ B, List.length B = List.length B₀ ∧ R.depth (l :: A ++ B) = (l :: A).length
    obtain ⟨B, e, h⟩ := h
    --> B : Stack;  e : List.length B = List.length B₀;  h : R.depth (l :: A ++ B) = (l :: A).length
    obtain ⟨k, hk, dvd⟩ := R.size (depth_cut ((Nat.succ_pos _).trans_eq h.symm))
    --> k : ℕ;  hk : R.depth (l :: A ++ B) = 2 ^ k;  dvd : R.depth (l :: A ++ B) ∣ (l :: A ++ B).length
    rw [h] at hk dvd
    --> hk : (l :: A).length = 2 ^ k;  dvd : (l :: A).length ∣ (l :: A ++ B).length
    rw [List.length_append, hk, Nat.dvd_add_self_left] at dvd
    --> dvd : 2 ^ k ∣ List.length B
    obtain ⟨c, hc⟩ := hS.law (A ++ B)
    --> c : ℝ;  hc : ∀ (b : Stack), List.length b = (A ++ B).length → (pr fun x => S x = b) = c * R.mass b
    obtain ⟨c', hc'⟩ := @mass_append R A B k dvd (by simp [← hk])
    --> c' : ℝ;  hc' : ∀ (B' : Stack), List.length B' = List.length B → R.mass (A ++ B') = c' * R.mass B'
    refine ⟨pr (X (A ++ B).length · = l) * c * c', e ▸ fun B' e => ?_⟩
    --> B' : Stack;  e : List.length B' = List.length B
    --> ⊢ (if R.depth (l :: A ++ B') = (l :: A).length then pr fun x => Y x = l :: A ++ B' else 0) = (pr fun x => X (A ++ B).length x = l) * c * c' * R.mass B'
    rw [depth_inside e (by rw [h]; simp), if_pos h]
    --> ⊢ (pr fun x => Y x = l :: A ++ B') = (pr fun x => X (A ++ B).length x = l) * c * c' * R.mass B'
    simp [law, hc, hc', e, mul_assoc]
  choose c hc using term
  --> c : Stack → ℝ
  --> hc : ∀ (A B : Stack), List.length B = List.length B₀ → (if R.depth (A ++ B) = List.length A then pr fun x => Y x = A ++ B else 0) = c A * R.mass B
  refine ⟨∑' A, c A, fun B e => ?_⟩
  --> B : Stack;  e : List.length B = List.length B₀
  --> ⊢ (pr fun x => R.settle (X (List.length (S x)) x :: S x) = B) = (∑' (A : Stack), c A) * R.mass B
  rw [← tsum_pr (dep.map fun A => A.take (R.depth A)) (dep.map (R.settle · = B)), ← tsum_mul_right]
  --> ⊢ (∑' (a : List (List ℕ)), pr fun d => List.take (R.depth (Y d)) (Y d) = a ∧ R.settle (Y d) = B) = ∑' (x : Stack), c x * R.mass B
  refine tsum_congr fun A => .trans (pr_congr (q := fun d => R.depth (A ++ B) = A.length ∧ Y d = A ++ B) fun d => ?_) (.trans ?_ (hc A B e))
  --> A : List (List ℕ);  d : Draw
  --> ⊢ List.take (R.depth (Y d)) (Y d) = A ∧ R.settle (Y d) = B ↔ R.depth (A ++ B) = A.length ∧ Y d = A ++ B
  · refine ⟨?_, by simp +contextual [settle]⟩
    --> ⊢ List.take (R.depth (Y d)) (Y d) = A ∧ R.settle (Y d) = B → R.depth (A ++ B) = A.length ∧ Y d = A ++ B
    rintro ⟨rfl, rfl⟩
    --> e : List.length (R.settle (Y d)) = List.length B₀
    --> ⊢ R.depth (List.take (R.depth (Y d)) (Y d) ++ R.settle (Y d)) = (List.take (R.depth (Y d)) (Y d)).length ∧ Y d = List.take (R.depth (Y d)) (Y d) ++ R.settle (Y d)
    simpa [settle] using @depth_aligned R (Y d) [] _ (dvd_zero _) (Nat.succ_pos _) Nat.lt_two_pow_self
  --> A : List (List ℕ)
  --> ⊢ (pr fun d => R.depth (A ++ B) = A.length ∧ Y d = A ++ B) = if R.depth (A ++ B) = A.length then pr fun x => Y x = A ++ B else 0
  · split <;> simp only [*, true_and, false_and, pr_const, if_false]

variable (C : ∀ h, Code lo hi (R.ν h))
include C

theorem mass_mem : ∀ A, R.mass A ∈ Set.Icc 0 (W hi A.flatten)
  | [] => by simp [mass, W]
  | l :: A => by
    --> ⊢ R.mass (l :: A) ∈ Set.Icc 0 (W hi (l :: A).flatten)
    obtain ⟨a, b⟩ := (C A.length).mem l
    --> a : 0 ≤ R.ν A.length l;  b : R.ν A.length l ≤ W hi l
    obtain ⟨c, d⟩ := mass_mem A
    --> c : 0 ≤ R.mass A;  d : R.mass A ≤ W hi A.flatten
    rw [mass, List.flatten_cons, W_append]
    --> ⊢ (if R.depth (l :: A) = 0 then R.ν A.length l * R.mass A else 0) ∈ Set.Icc 0 (W hi l * W hi A.flatten)
    split <;> constructor <;> nlinarith

theorem unique {A B : Stack} (e : A.length = B.length) (hA : R.mass A ≠ 0) (hB : R.mass B ≠ 0) (h : A.flatten <+: B.flatten) : A = B :=
  match A, B with
  | [], [] => rfl
  | l :: A, r :: B => by
    --> ⊢ l :: A = r :: B
    rw [mass_cons] at hA hB
    --> hA : l ≠ [] ∧ R.depth (l :: A) = 0 ∧ R.ν A.length l ≠ 0 ∧ R.mass A ≠ 0
    --> hB : r ≠ [] ∧ R.depth (r :: B) = 0 ∧ R.ν B.length r ≠ 0 ∧ R.mass B ≠ 0
    rw [Nat.succ.inj e] at hA
    --> hA : l ≠ [] ∧ R.depth (l :: A) = 0 ∧ R.ν B.length l ≠ 0 ∧ R.mass A ≠ 0
    obtain rfl : l = r := (List.prefix_or_prefix_of_prefix ((List.prefix_append ..).trans h) (List.prefix_append ..)).elim
      ((C _).free hA.1 hA.2.2.1 hB.2.2.1) (.symm ∘ (C _).free hB.1 hB.2.2.1 hA.2.2.1)
    --> ⊢ l :: A = l :: B
    rw [unique (Nat.succ.inj e) hA.2.2.2 hB.2.2.2 (by simpa using h)]

theorem parse (pos : 0 < lo) (m : ℕ) : Complete fun l => ∃ A : Stack, l = A.flatten ∧ A.length = m ∧ W lo l ≤ R.mass A := by
  induction m with
  --> ⊢ Complete fun l => ∃ A, l = List.flatten A ∧ List.length A = 0 ∧ W lo l ≤ R.mass A
  | zero => exact ⟨0, fun _ _ _ => ⟨[], by simp [mass, W]⟩⟩
  | succ m ih =>
    --> ih : Complete fun l => ∃ A, l = List.flatten A ∧ List.length A = m ∧ W lo l ≤ R.mass A
    --> ⊢ Complete fun l => ∃ A, l = List.flatten A ∧ List.length A = m + 1 ∧ W lo l ≤ R.mass A
    obtain ⟨M, first⟩ := (C m).complete
    --> M : ℕ
    --> first : ∀ (u : List ℕ), Canonical u → M ≤ u.length → ∃ l, l <+: u ∧ l.length ≤ M ∧ (fun l => l ≠ [] ∧ W lo l ≤ R.ν m l) l
    obtain ⟨N, ih⟩ := ih
    --> N : ℕ;  ih : ∀ (u : List ℕ), Canonical u → N ≤ u.length → ∃ l, l <+: u ∧ l.length ≤ N ∧ (fun l => …) l
    refine ⟨M + N, fun u hu long => ?_⟩
    --> u : List ℕ;  hu : Canonical u;  long : M + N ≤ u.length
    --> ⊢ ∃ l, l <+: u ∧ l.length ≤ M + N ∧ (fun l => …) l
    obtain ⟨l, ⟨r, rfl⟩, short, ne, hl⟩ := first u hu (by omega)
    --> l r : List ℕ;  hu : Canonical (l ++ r);  long : M + N ≤ (l ++ r).length;  short : l.length ≤ M
    --> ne : l ≠ [];  hl : W lo l ≤ R.ν m l  ⊢ ∃ l_1, l_1 <+: l ++ r ∧ l_1.length ≤ M + N ∧ … l_1
    obtain ⟨_, ⟨r, rfl⟩, short', A, rfl, rfl, hA⟩ := ih r hu.right (by simp at long; /-> long : M + N ≤ l.length + r.length  ⊢ N ≤ r.length -/ omega)
    --> A : Stack;  hu : Canonical (l ++ (List.flatten A ++ r))
    --> long : M + N ≤ (l ++ (List.flatten A ++ r)).length;  short' : (List.flatten A).length ≤ N
    --> hA : W lo (List.flatten A) ≤ R.mass A
    --> first : ∀ (u : List ℕ), Canonical u → M ≤ u.length → ∃ l, l <+: u ∧ l.length ≤ M ∧ (fun l => l ≠ [] ∧ W lo l ≤ R.ν (List.length A) l) l
    --> ih : ∀ (u : List ℕ), Canonical u → N ≤ u.length → ∃ l, l <+: u ∧ l.length ≤ N ∧ (fun l => ∃ A_1, l = List.flatten A_1 ∧ List.length A_1 = List.length A ∧ W lo l ≤ R.mass A_1) l
    --> hl : W lo l ≤ R.ν (List.length A) l
    --> ⊢ ∃ l_1, l_1 <+: l ++ (List.flatten A ++ r) ∧ l_1.length ≤ M + N ∧ (fun l => ∃ A_1, l = List.flatten A_1 ∧ List.length A_1 = List.length A + 1 ∧ W lo l ≤ R.mass A_1) l_1
    refine ⟨l ++ A.flatten, by simp, by rw [List.length_append]; omega, l :: A, rfl, rfl, ?_⟩
    --> ⊢ W lo (l ++ List.flatten A) ≤ R.mass (l :: A)
    rw [mass, W_append, if_pos]
    --> ⊢ W lo l * W lo (List.flatten A) ≤ R.ν (List.length A) l * R.mass A
    · exact mul_le_mul hl hA (W_pos pos _).le ((C _).mem l).1
    --> ⊢ R.depth (l :: A) = 0
    refine Nat.eq_zero_of_not_pos fun h => ?_
    --> h : 0 < R.depth (l :: A)  ⊢ False
    obtain ⟨v, e⟩ := ((List.take_prefix (R.depth (l :: A)) (l :: A)).flatten).trans (List.prefix_append _ r)
    --> v : List ℕ;  e : (List.take (R.depth (l :: A)) (l :: A)).flatten ++ v = (l :: A).flatten ++ r
    simpa [ne, (mass_drop (j := 0) ((W_pos pos _).trans_le hA).ne').2] using
      List.mem_of_mem_take (R.sound (depth_cut h) (alive_append.1 (by rw [e]; simpa)).1)

theorem sample {U : ℝ} (hU : ¬Upper U) (hlo : lo = Real.exp (-U / 2) / 3) {m : ℕ} (hm : 0 < m) {S : Draw → Stack}
    (h : Fits J R.mass List.length S) : Kraft.Sample hi fun d => if (S d).length = m then (S d).flatten else [] := by
  let out (A : Stack) := if A.length = m then A.flatten else []
  have dep := h.dep.univ.map out
  --> dep : Dep Set.univ fun d => out (S d)
  have same {d e} (hd : out (S d) ≠ []) (pre : out (S d) <+: out (S e)) : S d = S e := by
    have gd := (ite_ne_right_iff.1 hd).1
    --> gd : List.length (S d) = m
    have ge := (ite_ne_right_iff.1 (pre.ne_nil hd)).1
    --> ge : List.length (S e) = m
    exact unique C (by omega) (h.supp d) (h.supp e) (by simpa [out, gd, ge] using pre)
  change Kraft.Sample hi fun d => out (S d)
  refine ⟨dep, fun d e hd pre => by rw [same hd pre], fun l hl => ?_⟩
  --> l : List ℕ;  hl : l ≠ []
  --> ⊢ (E fun x => if out (S x) = l then 1 else 0) ≤ (E fun x => if out (S x) = [] then 0 else 1) * (List.map (Kraft.weight hi) l).prod
  have pos : 0 ≤ W hi l := ((C 0).mem l).elim le_trans
  simp only [← ite_not _ (1 : ℝ) 0, pr_eq]
  --> ⊢ (pr fun d => out (S d) = l) ≤ (pr fun d => ¬out (S d) = []) * (List.map (Kraft.weight hi) l).prod
  by_cases! hd : ∀ d, out (S d) ≠ l
  --> hd : ∀ (d : Draw), out (S d) ≠ l
  · simpa [hd, W] using mul_nonneg pr_nonneg pos
  --> hd : ∃ d, out (S d) = l
  obtain ⟨d, rfl⟩ := hd
  --> d : Draw;  hl : out (S d) ≠ [];  pos : 0 ≤ W hi (out (S d))
  --> ⊢ (pr fun d_1 => out (S d_1) = out (S d)) ≤ (pr fun d => ¬out (S d) = []) * (List.map (Kraft.weight hi) (out (S d))).prod
  have prob {d} (hd : out (S d) ≠ []) : pr (fun e => out (S e) = out (S d)) = pr (S · = S d) :=
    pr_congr fun e => ⟨fun h => (same hd (by rw [h])).symm, congrArg out⟩
  obtain ⟨c, hc⟩ := h.law (S d)
  --> c : ℝ;  hc : ∀ (b : Stack), List.length b = List.length (S d) → (pr fun x => S x = b) = c * R.mass b
  rw [prob hl, hc _ rfl]
  --> ⊢ c * R.mass (S d) ≤ (pr fun d => ¬out (S d) = []) * (List.map (Kraft.weight hi) (out (S d))).prod
  obtain c0 | c0 := le_or_gt c 0
  --> c0 : c ≤ 0
  · exact (mul_nonpos_of_nonpos_of_nonneg c0 (mass_mem C _).1).trans (mul_nonneg pr_nonneg pos)
  --> c0 : 0 < c
  have gd := (ite_ne_right_iff.1 hl).1
  --> gd : List.length (S d) = m
  refine mul_le_mul ?_ ((mass_mem C _).2.trans_eq (congrArg (W hi) (if_pos gd).symm)) (mass_mem C _).1 pr_nonneg
  --> ⊢ c ≤ pr fun d => ¬out (S d) = []
  let T := {l ∈ dep.finite.toFinset | c * W lo l ≤ pr fun e => out (S e) = l ∧ out (S e) ≠ []}
  have low : 0 < lo := by rw [hlo]; /-> ⊢ 0 < Real.exp (-U / 2) / 3 -/ positivity
  suffices Complete (· ∈ T) from calc
    _ ≤ ∑ l ∈ T, c * W lo l := by grw [← mul_sum, ← this.heavy hU hlo (by rw [mem_filter]; simp [W, c0]), mul_one]
    _ ≤ _ := sum_le_sum fun l hl => (mem_filter.1 hl).2
    _ = _ := sum_pr dep (dep.map (· ≠ [])) T
    _ ≤ _ := E_mono (dep_ite (dep.map fun l => l ∈ T ∧ l ≠ [])) (dep_ite (dep.map (· ≠ []))) fun _ => by clear * -; /-> ⊢ (if (fun d => out (S d) ∈ T ∧ out (S d) ≠ []) x✝ then 1 else 0) ≤ if out (S x✝) ≠ [] then 1 else 0 -/ grind
  --> ⊢ Complete fun x => x ∈ T
  refine (parse C low m).imp fun N parse u hu long => ?_
  --> N : ℕ
  --> parse : ∀ (u : List ℕ), Canonical u → N ≤ u.length → ∃ l, l <+: u ∧ l.length ≤ N ∧ (fun l => ∃ A, l = List.flatten A ∧ List.length A = m ∧ W lo l ≤ R.mass A) l
  --> u : List ℕ;  hu : Canonical u;  long : N ≤ u.length
  --> ⊢ ∃ l, l <+: u ∧ l.length ≤ N ∧ (fun x => x ∈ T) l
  obtain ⟨_, pre, short, A, rfl, full, hA⟩ := parse u hu long
  --> A : Stack;  pre : List.flatten A <+: u;  short : (List.flatten A).length ≤ N
  --> full : List.length A = m;  hA : W lo (List.flatten A) ≤ R.mass A
  have le : c * W lo A.flatten ≤ pr (S · = A) := by grw [hc A (by omega), hA]
  obtain ⟨e, rfl⟩ : ∃ e, S e = A := by contrapose! le; /-> le : ∀ (e : Draw), S e ≠ A  ⊢ (pr fun x => S x = A) < c * W lo (List.flatten A) -/ simpa [le] using mul_pos c0 (W_pos low _)
  have eq : out (S e) = (S e).flatten := if_pos full
  obtain ⟨l, mem⟩ := List.exists_mem_of_length_pos (full ▸ hm)
  --> mem : l ∈ S e
  have ne : out (S e) ≠ [] := eq ▸ fun nil => (mass_drop (j := 0) (h.supp e)).2 (List.flatten_eq_nil_iff.1 nil l mem ▸ mem)
  exact ⟨_, pre, short, mem_filter.2 ⟨dep.finite.mem_toFinset.2 ⟨e, eq⟩,
    le.trans_eq ((prob ne).symm.trans (pr_congr fun _ => by rw [← eq]; clear * - ne; /-> ⊢ out (S x✝) = out (S e) ↔ out (S x✝) = out (S e) ∧ out (S x✝) ≠ [] -/ grind))⟩⟩

end Rule
end
end Exact

end

section -- Kraft.BitsBack


/-! Kraft's inequality for a randomised encoder: an exact sample can't be compressed. -/

namespace Kraft
open Prob Chance Finset

variable {α β σ : Type} {J J' K : Set ℕ}

/-- The actions minus one. -/
abbrev Path := List (Fin 15)

def Free (A : Finset Path) : Prop := ∀ l ∈ A, ∀ m ∈ A, l <+: m → l = m

/-- `F ω l` is like the chance that a random path starts with `l` and decodes to `ω`. -/
structure Code (S : Finset α) (F : α → Path → ℝ) : Prop where
  nonneg : ∀ ω l, 0 ≤ F ω l
  le (A : α → Finset Path) : (∀ ω, Free (A ω)) → ∑ ω ∈ S, ∑ l ∈ A ω, F ω l ≤ 1

variable {S : Finset α} {F : α → Path → ℝ}

theorem Code.nil {φ : α → ℝ} (h0 : ∀ ω, 0 ≤ φ ω) (h1 : ∑ ω ∈ S, φ ω ≤ 1) : Code S fun ω l => if l = [] then φ ω else 0 :=
  ⟨fun ω _ => ite_nonneg (h0 ω) le_rfl, fun _ _ => (sum_le_sum fun ω _ => by grw [sum_ite_eq', ite_le_sup, max_eq_left (h0 ω)]).trans h1⟩

def after (a : ℕ) (F : α → Path → ℝ) (ω : α) (l : Path) : ℝ := if ∀ b ∈ l.head?, a = b.1 + 1 then F ω l.tail else 0

theorem Code.after (h : Code S F) (a : ℕ) : Code S (after a F) := by
  refine ⟨fun _ _ => ite_nonneg (h.1 ..) le_rfl, fun A hA => ?_⟩
  --> A : α → Finset Path;  hA : ∀ (ω : α), Free (A ω)  ⊢ ∑ ω ∈ S, ∑ l ∈ A ω, Kraft.after a F ω l ≤ 1
  let B (ω) := {l ∈ A ω | ∀ b ∈ l.head?, a = b.1 + 1}
  have key (ω l) (hl : l ∈ B ω) (m) (hm : m ∈ B ω) (e : l.tail <+: m.tail) : l = m := by
    rw [mem_filter] at hl hm
    --> hl : l ∈ A ω ∧ ∀ b ∈ List.head? l, a = ↑b + 1;  hm : m ∈ A ω ∧ ∀ b ∈ List.head? m, a = ↑b + 1
    refine Or.elim ?_ (hA ω l hl.1 m hm.1) (hA ω m hm.1 l hl.1 · |>.symm)
    --> ⊢ l <+: m ∨ m <+: l
    cases l <;> cases m <;> simp_all [Fin.val_inj]
  refine le_of_eq_of_le (sum_congr rfl fun ω _ => ?_) (h.le (B · |>.image List.tail) fun ω =>
    forall_mem_image.2 fun l hl => forall_mem_image.2 fun m hm e => by rw [key ω l hl m hm e])
  --> ω : α;  x✝ : ω ∈ S  ⊢ ∑ l ∈ A ω, Kraft.after a F ω l = ∑ l ∈ image List.tail (B ω), F ω l
  rw [sum_image (g := List.tail) fun l hl m hm e => key ω l hl m hm (e ▸ List.prefix_rfl), sum_filter]; /-> ⊢ ∑ l ∈ A ω, Kraft.after a F ω l = ∑ a_1 ∈ A ω, if ∀ b ∈ a_1.head?, a = ↑b + 1 then F ω a_1.tail else 0 -/ rfl

theorem Code.mix {G : β → α → Path → ℝ} (hG : ∀ i, Code S (G i)) (I : Finset β) (p : β → ℝ) (hp : ∀ i, 0 ≤ p i)
    (h1 : ∑ i ∈ I, p i ≤ 1) (h0 : ∀ ω l, 0 ≤ F ω l) (h : ∀ ω l, F ω l ≤ ∑ i ∈ I, p i * G i ω l) : Code S F := by
  refine ⟨h0, fun A hA => (sum_le_sum fun ω _ => sum_le_sum fun l _ => h ω l).trans (h1.trans' ?_)⟩
  --> A : α → Finset Path;  hA : ∀ (ω : α), Free (A ω)
  --> ⊢ ∑ i ∈ S, ∑ i_1 ∈ A i, ∑ i_2 ∈ I, p i_2 * G i_2 i i_1 ≤ ∑ i ∈ I, p i
  simp only [sum_comm (t := I), ← mul_sum]
  --> ⊢ ∑ x ∈ I, p x * ∑ i ∈ S, ∑ i_1 ∈ A i, G x i i_1 ≤ ∑ i ∈ I, p i
  exact sum_le_sum fun i _ => mul_le_of_le_one_right (hp i) ((hG i).le A hA)

structure FairOn (J : Set ℕ) (f : Draw → ℝ) : Prop where
  dep : Dep J f
  nonneg : ∀ d, 0 ≤ f d
  mean : E f ≤ 1

theorem FairOn.bind {f : Draw → ℝ} (hf : FairOn J f) {X : Draw → α} (hX : Dep J X) {G : α → Draw → ℝ}
    (hG : ∀ a, FairOn J' (G a)) (h : Disjoint J J' ∧ J ⊆ K ∧ J' ⊆ K) : FairOn K fun d => f d * G (X d) d := by
  have hY := hf.dep.map₂ hX Prod.mk
  --> hY : Dep J fun d => (f d, X d)
  refine ⟨(hY.mono h.2.1).bind (fun x d => x.1 * G x.2 d) fun _ => ((hG _).dep.mono h.2.2).map _,
    fun d => mul_nonneg (hf.nonneg d) ((hG _).nonneg d), ?_⟩
  --> ⊢ (E fun d => f d * G (X d) d) ≤ 1
  rw [E_bind h.1 hY (fun x d => x.1 * G x.2 d) fun _ => (hG _).dep.map _]
  --> ⊢ (E fun d => E fun d_1 => (f d, X d).1 * G (f d, X d).2 d_1) ≤ 1
  simp only [E_const_mul]
  --> ⊢ (E fun d => f d * E (G (X d))) ≤ 1
  exact (E_mono (hY.map fun x => x.1 * E (G x.2)) hf.dep fun d => mul_le_of_le_one_right (hf.nonneg d) (hG _).mean).trans hf.mean

theorem fair_randint (j : ℕ) {n : ℕ} (hn : 0 < n) (p : ℕ → Prop) [DecidablePred p] (c : ℕ → ℕ)
    (h : ∀ u < n, p u → #{v ∈ range n | p v} ≤ c u) :
    FairOn {j} fun d => if p (randint d j n) then n / c (randint d j n) else 0 := by
  let f (u) : ℝ := if p u then n / c u else 0
  refine ⟨(dep_randint (Set.mem_singleton j) hn).map f, fun _ => by positivity, ?_⟩
  --> ⊢ (E fun d => if p (randint d j n) then ↑n / ↑(c (randint d j n)) else 0) ≤ 1
  rw [E_randint j hn f, div_le_one (by positivity), ← sum_filter]
  --> ⊢ ∑ a ∈ range n with p a, ↑n / ↑(c a) ≤ ↑n
  refine (sum_le_card_nsmul _ _ (n / #{v ∈ range n | p v} : ℝ) fun u hu => ?_).trans ?_
  --> u : ℕ;  hu : u ∈ {a ∈ range n | p a}  ⊢ ↑n / ↑(c u) ≤ ↑n / ↑(#({v ∈ range n | p v}))
  · have := card_pos.2 ⟨u, hu⟩
    --> this : 0 < #({a ∈ range n | p a})
    gcongr
    --> ⊢ #({v ∈ range n | p v}) ≤ c u
    grind
  --> ⊢ #({a ∈ range n | p a}) • (↑n / ↑(#({v ∈ range n | p v}))) ≤ ↑n
  · rw [nsmul_eq_mul, mul_div_left_comm]
    --> ⊢ ↑n * (↑(#({a ∈ range n | p a})) / ↑(#({v ∈ range n | p v}))) ≤ ↑n
    exact mul_le_of_le_one_right n.cast_nonneg (div_self_le_one _)

/-- Any rule may pick one of several bets, if it divides by its probability. -/
theorem fair_choice {X : Draw → α} (hX : Dep J X) {f : ℕ → Draw → ℝ} (hf : ∀ k, Fair (f k)) (w : α → ℕ → ℕ) {m n : ℕ}
    (hw : ∀ a u, w a u < m) (hn : 0 < n) : Fair fun d => let w := w (X (part d 0)); let k := w (randint d 1 n)
      f k (part d 0) * (n / (∑ u ∈ range n, if w u = k then 1 else 0 : ℕ)) / m := by
  have h (k : ℕ) := FairOn.bind (K := Set.univ) ⟨(hf k).dep.inPart (Set.mem_singleton 0), fun _ => (hf k).nonneg _,
    (E_part (hf k).dep 0).trans_le (hf k).mean⟩ (hX.inPart (Set.mem_singleton 0)) (fun a => fair_randint 1 hn (w a · = k)
      (fun v => ∑ u ∈ range n, if w a u = w a v then 1 else 0) (by simp +contextual)) (by simp)
  --> h : ∀ (k : ℕ), FairOn Set.univ fun d => f k (part d 0) * if w (X (part d 0)) (randint d 1 n) = k then ↑n / ↑(∑ u ∈ range n, if w (X (part d 0)) u = w (X (part d 0)) (randint d 1 n) then 1 else 0) else 0
  refine .congr ⟨(Dep.sum (range m) fun k _ => (h k).dep).map (· / (m : ℝ)),
    fun d => div_nonneg (sum_nonneg fun k _ => (h k).nonneg d) m.cast_nonneg, ?_⟩ (by simp [hw])
  --> ⊢ (E fun d => (∑ i ∈ range m, f i (part d 0) * if w (X (part d 0)) (randint d 1 n) = i then ↑n / ↑(∑ u ∈ range n, if w (X (part d 0)) u = w (X (part d 0)) (randint d 1 n) then 1 else 0) else 0) / ↑m) ≤ 1
  grw [E_div_const, E_sum _ fun k _ => (h k).dep, sum_le_sum fun k _ => (h k).mean]
  --> ⊢ (∑ i ∈ range m, 1) / ↑m ≤ 1
  simp [div_self_le_one]

theorem E_le_sum [DecidableEq α] {X : Draw → α} {w : Draw → ℝ} (hX : Dep J X) (hw : Dep J w) {c : ℝ}
    (h : ∀ a, E (fun d => if X d = a then w d else 0) ≤ c) {F : α → ℝ} (hF : 0 ≤ F) :
    E (fun d => w d * F (X d)) ≤ c * ∑ a ∈ hX.finite.toFinset, F a := by
  rw [E_congr (g := fun d => ∑ a ∈ hX.finite.toFinset, (if X d = a then w d else 0) * F a) (by simp),
    E_sum _ fun a _ => hX.map₂ hw fun x w => (if x = a then w else 0) * F a, mul_sum]
  --> ⊢ (∑ i ∈ ⋯.toFinset, E fun d => (if X d = i then w d else 0) * F i) ≤ ∑ i ∈ ⋯.toFinset, c * F i
  exact sum_le_sum fun a _ => (E_mul_const ..).trans_le (mul_le_mul_of_nonneg_right (h a) (hF a))

theorem weight_pos {z : ℝ} (hz : 0 < z) (ω : List ℕ) : 0 < (ω.map (weight z)).prod :=
  List.prod_pos (List.forall_mem_map.2 fun _ _ => by unfold weight; positivity)

abbrev Starts (ω : List ℕ) (f : ℕ → ℕ) : Prop := ∀ t < ω.length, ω.getD t 0 = f t

theorem Sample.unique {z X} (h : Sample z X) {d e f} (hd : X d ≠ [] ∧ Starts (X d) f) (he : X e ≠ [] ∧ Starts (X e) f) : X d = X e := by
  wlog le : (X d).length ≤ (X e).length
  --> this : ∀ {z : ℝ} {X : Draw → List ℕ}, Sample z X → ∀ {d e : Draw} {f : ℕ → ℕ}, X d ≠ [] ∧ Starts (X d) f → X e ≠ [] ∧ Starts (X e) f → (X d).length ≤ (X e).length → X d = X e
  --> le : ¬(X d).length ≤ (X e).length
  · exact (this h he hd (by omega)).symm
  --> le : (X d).length ≤ (X e).length
  refine h.free d e hd.1 (List.prefix_iff_getElem.2 ⟨le, fun t ht => ?_⟩)
  --> t : ℕ;  ht : t < (X d).length  ⊢ (X d)[t] = (X e)[t]
  simpa [ht, ht.trans_le le] using (hd.2 t ht).trans (he.2 t (by omega)).symm

/-- The encoder `Y` turns a sample into a path, with the inverse of its probability as weight. The model `M` scores that path,
and extends it at random. The result counts if the path ends at a stopping time and its extension decodes to the sample. -/
theorem Sample.fair {z X} (h : Sample z X) (hz : 0 < z) {Y : List ℕ → Draw → β} {M : Path → Draw → σ}
    (hY : ∀ ω, Dep Set.univ (Y ω)) (hM : ∀ l, Dep Set.univ (M l))
    (path : β → Path) (w : List ℕ → β → ℝ) (hw : ∀ ω l, FairOn Set.univ fun e => if path (Y ω e) = l then w ω (Y ω e) else 0)
    (score : Path → σ → ℝ) (decode : σ → ℕ → ℕ)
    (code : ∀ S (φ : List ℕ → (ℕ → ℕ) → ℝ), 0 ≤ φ → (∀ f, ∑ ω ∈ S, φ ω f ≤ 1) →
      Code S fun ω l => E fun f => score l (M l f) * φ ω (decode (M l f)))
    (stop : List ℕ → Path → Prop) [DecidableRel stop] (free : ∀ ω l m, stop ω l → stop ω m → l <+: m → l = m)
    (R : List ℕ → β → σ → ℝ) (h0 : ∀ ω y f, 0 ≤ R ω y (M (path y) f)) (h1 : ∀ y s, R [] y s = 1)
    (hR : ∀ ω ≠ [], ∀ e f, let y := Y ω e; let s := M (path y) f
      R ω y s ≤ (ω.map (weight z)).prod⁻¹ * (w ω y *
        ((if stop ω (path y) then 1 else 0) * (score (path y) s * if ω ≠ [] ∧ Starts ω (decode s) then 1 else 0))))
    {i j : ℕ} (hi : 0 < i) (hj : i < j) :
    let F (ω d) := let y := Y ω (part d i); R ω y (M (path y) (part d j))
    (∀ ω, Dep Set.univ (F ω)) ∧ Fair fun d => F (X (part d 0)) d := by
  let φ (ω f) : ℝ := if ω ≠ [] ∧ Starts ω f then 1 else 0
  let Q (ω l) := E fun f => score l (M l f) * φ ω (decode (M l f))
  have hQ : Code h.dep.finite.toFinset Q := code _ φ (fun _ _ => ite_nonneg zero_le_one le_rfl) fun f => by
    --> f : ℕ → ℕ  ⊢ ∑ ω ∈ ⋯.toFinset, φ ω f ≤ 1
    simp only [φ, sum_boole, Nat.cast_le_one, card_le_one, mem_filter, Set.Finite.mem_toFinset]
    --> ⊢ ∀ (a : List ℕ), a ∈ Set.range X ∧ a ≠ [] ∧ Starts a f → ∀ (b : List ℕ), b ∈ Set.range X ∧ b ≠ [] ∧ Starts b f → a = b
    rintro _ ⟨⟨d, rfl⟩, hd⟩ _ ⟨⟨e, rfl⟩, he⟩
    --> d : Draw;  hd : X d ≠ [] ∧ Starts (X d) f;  e : Draw;  he : X e ≠ [] ∧ Starts (X e) f  ⊢ X d = X e
    exact h.unique hd he
  let P (ω) := ∑ l ∈ ((hY ω).map path).finite.toFinset with stop ω l, Q ω l
  let G (ω) := E fun e => E fun f => R ω (Y ω e) (M (path (Y ω e)) f)
  let u (ω : List ℕ) := if ω = [] then 0 else (ω.map (weight z)).prod⁻¹
  have dG (ω) := (hY ω).map fun y => E fun f => R ω y (M (path y) f)
  --> dG : ∀ (ω : List ℕ), Dep Set.univ fun d => E fun f => R ω (Y ω d) (M (path (Y ω d)) f)
  have hG (ω) : G ω ≤ (1 - if ω = [] then 0 else 1) + u ω * P ω := by
    by_cases nil : ω = [] <;> simp only [G, u, nil, if_true, if_false, h1, sub_self, zero_add]
    --> nil : ω = []  ⊢ (E fun e => E fun f => 1) ≤ 1 - 0 + 0 * P []
    · simp
    --> nil : ¬ω = []
    --> ⊢ (E fun e => E fun f => R ω (Y ω e) (M (path (Y ω e)) f)) ≤ (List.map (weight z) ω).prod⁻¹ * P ω
    let F (l) := (if stop ω l then 1 else 0) * Q ω l
    have := weight_pos hz ω
    --> this : 0 < (List.map (weight z) ω).prod
    grw [E_mono (dG ω) ((hY ω).map fun y => (ω.map (weight z)).prod⁻¹ * (w ω y * F (path y))) fun e => ?_, E_const_mul,
      E_le_sum ((hY ω).map path) ((hY ω).map (w ω)) (fun l => (hw ω l).mean) (F := F) fun l => mul_nonneg (by positivity) (hQ.1 ω l)]
    --> ⊢ (List.map (weight z) ω).prod⁻¹ * (1 * ∑ a ∈ ⋯.toFinset, F a) ≤ (List.map (weight z) ω).prod⁻¹ * P ω
    · simp only [F, P, boole_mul, ← sum_filter, one_mul, le_rfl]
    --> e : Draw  ⊢ (E …) ≤ (List.map (weight z) ω).prod⁻¹ * (w ω (Y ω e) * F (path (Y ω e)))
    · simp only [F, Q, ← E_const_mul]
      --> ⊢ … ≤ E fun d => (List.map (weight z) ω).prod⁻¹ * (w ω (Y ω e) * ((if stop ω (path (Y ω e)) then 1 else 0) * (score (path (Y ω e)) (M (path (Y ω e)) d) * φ ω (decode (M (path (Y ω e)) d)))))
      exact E_mono ((hM _).map _) (((((hM _).map fun s => score _ s * φ ω (decode s)).map _).map _).map _) (hR ω nil e)
  have total : ∑ ω ∈ h.dep.finite.toFinset, P ω ≤ 1 := hQ.le _ fun ω l hl m hm => free ω l m (mem_filter.1 hl).2 (mem_filter.1 hm).2
  have ok := h.dep.map (if · = [] then (0 : ℝ) else 1)
  --> ok : Dep Set.univ fun d => if X d = [] then 0 else 1
  have pos : 0 ≤ E (if X · = [] then 0 else 1) := E_nonneg fun _ => by positivity
  have hu (ω) : E (fun d => if X d = ω then u (X d) else 0) ≤ E (if X · = [] then 0 else 1) := by
    rw [E_congr (g := fun d => (if X d = ω then 1 else 0) * u ω) (by simp +contextual), E_mul_const]
    --> ⊢ (E fun d => if X d = ω then 1 else 0) * u ω ≤ E fun x => if X x = [] then 0 else 1
    unfold u
    --> ⊢ (… * if ω = [] then 0 else (List.map (weight z) ω).prod⁻¹) ≤ …
    split
    --> h✝ : ω = []  ⊢ (E fun d => if X d = ω then 1 else 0) * 0 ≤ E fun x => if X x = [] then 0 else 1
    exacts [by simpa, (mul_inv_le_iff₀ (weight_pos hz ω)).2 (h.law ω ‹_›)]
  have d2 (ω y) := (hM (path y)).map (R ω y)
  --> d2 : ∀ (ω : List ℕ) (y : β), Dep Set.univ fun d => R ω y (M (path y) d)
  have d1 (ω) := ((hY ω).inPart (J := Set.Ioi 0) hi).bind (fun y d => R ω y (M (path y) (part d j))) fun _ => (d2 ..).inPart (hi.trans hj)
  --> d1 : ∀ (ω : List ℕ), Dep (Set.Ioi 0) fun d => R ω (Y ω (part d i)) (M (path (Y ω (part d i))) (part d j))
  refine ⟨fun _ => (d1 _).univ, (h.dep.inPart (Set.mem_univ 0)).bind (fun ω d => R ω (Y ω (part d i)) (M (path (Y ω (part d i))) (part d j))) fun _ => (d1 _).univ,
    fun _ => h0 .., (E_bind (by simp) (h.dep.inPart (Set.mem_singleton 0))
      (fun ω d => R ω (Y ω (part d i)) (M (path (Y ω (part d i))) (part d j))) fun _ => d1 _).trans_le ?_⟩
  --> ⊢ (E fun d => E fun d_1 => R (X (part d 0)) (Y (X (part d 0)) (part d_1 i)) (M (path (Y (X (part d 0)) (part d_1 i))) (part d_1 j))) ≤ 1
  simp only [fun ω => E_bind (Set.disjoint_singleton.2 hj.ne) ((hY ω).inPart (Set.mem_singleton i)) (fun y d => R ω y (M (path y) (part d j)))
    fun _ => (d2 ..).inPart (Set.mem_singleton j), E_part (d2 ..), E_part (dG _)]
  --> ⊢ (E fun d => E fun d_1 => E fun f => R (X (part d 0)) (Y (X (part d 0)) d_1) (M (path (Y (X (part d 0)) d_1)) f)) ≤ 1
  grw [E_part (h.dep.map G), E_mono (h.dep.map G) ((ok.map (1 - ·)).map₂ (h.dep.map fun ω => u ω * P ω) (· + ·)) fun _ => hG _,
    E_add (ok.map (1 - ·)) (h.dep.map fun ω => u ω * P ω), E_sub (.const (J := ∅) 1) ok,
    E_le_sum h.dep (h.dep.map u) hu (F := P) fun ω => sum_nonneg fun l _ => hQ.1 ω l, total]
  --> ⊢ ((E fun x => 1) - E fun d => if X d = [] then 0 else 1) + (E fun x => if X x = [] then 0 else 1) * 1 ≤ 1
  simp

end Kraft

end

section -- Kraft.Labels


/-! One step of the model. Its states have a hidden label, 1 for cheap and 0 for fine. To score a path, the labels are drawn backwards. -/

namespace Kraft
open Prob Chance Finset
noncomputable section

abbrev Kernel := Matrix (Fin 2) (Fin 2) ℝ

def labelled (i : ℕ) (x : ℕ × ℝ) : ℝ := if x.1 % 2 = i then x.2 else 0

/-- Given the later label, `X` draws a weight and a word whose low bit is the earlier label. -/
def kernel (X : ℕ → Draw → ℕ × ℝ) : Kernel := .of fun i j => E fun d => labelled i (X j d)

theorem kernel_nonneg {X} (h : ∀ b d, 0 ≤ (X b d).2) (i j) : 0 ≤ kernel X i j := E_nonneg fun _ => ite_nonneg (h ..) le_rfl

theorem kernel_mul {J J'} {X Y : ℕ → Draw → ℕ × ℝ} (hX : ∀ b < 2, Dep J (X b)) (hY : ∀ b, Dep J' (Y b)) (h : Disjoint J J') :
    let Z (b d) := let x := X ((Y b d).1 % 2) d; (x.1, x.2 * (Y b d).2)
    (∀ b, Dep (J ∪ J') (Z b)) ∧ kernel X * kernel Y = kernel Z := by
  refine ⟨fun b => ((hY b).mono (by simp)).bind (fun y d => let x := X (y.1 % 2) d; (x.1, x.2 * y.2))
    fun _ => ((hX _ (Nat.mod_lt _ two_pos)).mono (by simp)).map fun x => (x.1, x.2 * _), ?_⟩
  --> ⊢ kernel X * kernel Y = kernel fun b d => let x := X ((Y b d).1 % 2) d; (x.1, x.2 * (Y b d).2)
  ext i j
  --> i j : Fin 2
  --> ⊢ (kernel X * kernel Y) i j = kernel (fun b d => let x := X ((Y b d).1 % 2) d; (x.1, x.2 * (Y b d).2)) i j
  simp only [Matrix.mul_apply, kernel, Matrix.of_apply, fun k : Fin 2 => (E_mul h ((hX k k.2).map (labelled i)) ((hY j).map (labelled k))).symm]
  --> ⊢ (∑ j_1, E fun d => labelled (↑i) (X (↑j_1) d) * labelled (↑j_1) (Y (↑j) d)) = E fun d => labelled ↑i ((X ((Y (↑j) d).1 % 2) d).1, (X ((Y (↑j) d).1 % 2) d).2 * (Y (↑j) d).2)
  rw [← E_sum _ fun (k : Fin 2) _ => (hX k k.2).univ.map₂ (hY j).univ (labelled i · * labelled k ·)]
  --> ⊢ (E fun d => ∑ i_1, labelled (↑i) (X (↑i_1) d) * labelled (↑i_1) (Y (↑j) d)) = …
  refine E_congr fun d => ?_
  --> d : Draw
  --> ⊢ ∑ i_1, labelled (↑i) (X (↑i_1) d) * labelled (↑i_1) (Y (↑j) d) = labelled ↑i ((X ((Y (↑j) d).1 % 2) d).1, (X ((Y (↑j) d).1 % 2) d).2 * (Y (↑j) d).2)
  obtain e | e := (Y j d).1.mod_two_eq_zero_or_one <;> simp [labelled, e]

def lookup (u : ℕ) : List (ℕ × ℕ) → ℕ
  | [] => 0
  | x :: l => if u = x.1 then x.2 else lookup u l

def select (r c : ℕ) : List (ℕ × ℕ) → ℕ
  | [] => 0
  | x :: l => if r < c + x.2 then x.1 else select r (c + x.2) l

def mass (l : List (ℕ × ℕ)) : ℕ := (l.map (·.2)).sum

theorem lookup_le (u c : ℕ) (l : List (ℕ × ℕ)) : lookup u l ≤ ∑ r ∈ range (mass l), if select (c + r) c l = u then 1 else 0 := by
  induction l generalizing c with
  --> ⊢ lookup u [] ≤ ∑ r ∈ range (mass []), if select (c + r) c [] = u then 1 else 0
  | nil => rfl
  | cons x l ih =>
    --> x : ℕ × ℕ;  ih : ∀ (c : ℕ), lookup u l ≤ ∑ r ∈ range (mass l), if select (c + r) c l = u then 1 else 0
    --> ⊢ lookup u (x :: l) ≤ ∑ r ∈ range (mass (x :: l)), if select (c + r) c (x :: l) = u then 1 else 0
    rw [lookup, show mass (x :: l) = x.2 + mass l from rfl, sum_range_add]
    --> ⊢ (if u = x.1 then x.2 else lookup u l) ≤ (∑ x_1 ∈ range x.2, if select (c + x_1) c (x :: l) = u then 1 else 0) + ∑ x_1 ∈ range (mass l), if select (c + (x.2 + x_1)) c (x :: l) = u then 1 else 0
    split
    --> h✝ : u = x.1
    --> ⊢ x.2 ≤ (∑ x_1 ∈ range x.2, if select (c + x_1) c (x :: l) = u then 1 else 0) + ∑ x_1 ∈ range (mass l), if select (c + (x.2 + x_1)) c (x :: l) = u then 1 else 0
    exacts [le_add_right (by simp [sum_range, select, *, -sum_boole]), le_add_left (by simpa [select, add_assoc] using ih (c + x.2))]

def share (l : List (ℕ × ℕ)) (a : Fin 15) : ℝ := lookup (a + 1) l / (max (mass l) 1 : ℕ)

theorem sum_share (l : List (ℕ × ℕ)) : ∑ a, share l a ≤ 1 := by
  simp only [share, ← sum_div]
  --> ⊢ (∑ i, ↑(lookup (↑i + 1) l)) / ↑(max (mass l) 1) ≤ 1
  refine div_le_one_of_le₀ ?_ (by positivity)
  --> ⊢ ∑ i, ↑(lookup (↑i + 1) l) ≤ ↑(max (mass l) 1)
  norm_cast
  --> ⊢ ∑ x, lookup (↑x + 1) l ≤ max (mass l) 1
  grw [sum_le_sum fun _ _ => lookup_le _ 0 l, sum_comm, sum_le_card_nsmul _ _ 1 fun r _ => ?_]
  --> ⊢ #(range (mass l)) • 1 ≤ max (mass l) 1
  · simp
  --> r : ℕ;  x✝ : r ∈ range (mass l)  ⊢ (∑ x, if select (0 + r) 0 l = ↑x + 1 then 1 else 0) ≤ 1
  · rw [sum_boole]; /-> ⊢ ↑(#{x | select (0 + r) 0 l = ↑x + 1}) ≤ 1 -/ exact card_le_one.2 (by simp +contextual [Fin.val_inj])

/-- `u` has the fields action 4 | later label 1 | index, and the result earlier label 1 | score 31 | value. -/
def back (l : List (ℕ × ℕ)) (own other u : ℕ) (d : Draw) : ℕ :=
  lookup (u % 16) l % 2147483648 * 2 + if mass l ≤ own ∨ randint d (u / 32) (max (mass l) 1) < own
    then u / 16 % 2 + own * 4294967296 else 1 - u / 16 % 2 + other * 4294967296

/-- `c` is the cheap label's value, and `x`, `y` are the cheap and fine scores. Action 0 asks for a random action. Index 0 ignores the labels. -/
def answer (c : ℕ) (x y : List (ℕ × ℕ)) (u : ℕ) (d : Draw) : ℕ :=
  if u % 16 = 0 then select (randint d (u / 32) (max (mass y) 1)) 0 y else
  if u < 32 ∨ u / 16 % 2 = 0 then back y (if u < 32 then mass y else mass x + mass y - c) c u d else back x c (mass x + mass y - c) u d

variable (c : ℕ) (x y : List (ℕ × ℕ))

theorem answer_zero (u d) : answer c x y (32 * u) d = select (randint d u (max (mass y) 1)) 0 y := by
  rw [answer, if_pos (by omega)]; /-> ⊢ select (randint d (32 * u / 32) (max (mass y) 1)) 0 y = select (randint d u (max (mass y) 1)) 0 y -/ simp

/-- A step between cheap labels doesn't need the fine scores. -/
theorem answer_lazy (junk u d) :
    (let v := if 32 ≤ u ∧ 16 < u % 32 then answer c x junk u d else 0; if v % 2 = 0 then answer c x y u d else v) = answer c x y u d := by
  split <;> refine ite_eq_left_iff.2 ?_
  --> h✝ : 32 ≤ u ∧ 16 < u % 32  ⊢ ¬answer c x junk u d % 2 = 0 → answer c x junk u d = answer c x y u d
  · simp only [answer, back, if_neg (by omega : ¬u % 16 = 0), if_neg (by omega : ¬(u < 32 ∨ u / 16 % 2 = 0))]
    split <;> omega
  --> h✝ : ¬(32 ≤ u ∧ 16 < u % 32)  ⊢ ¬0 % 2 = 0 → 0 = answer c x y u d
  · simp

theorem answer_dep {J u} (h : u / 32 ∈ J ∨ u < 32 ∧ u % 16 ≠ 0) : Dep J (answer c x y u) := by
  unfold answer back
  obtain h | h := h
  --> h : u / 32 ∈ J  ⊢ (long)
  · have (n : ℕ) := dep_randint h (by simp : 0 < max n 1)
    --> this : ∀ (n : ℕ), Dep J fun d => randint d (u / 32) (max n 1)  ⊢ (long)
    exact (this (mass x)).map₂ (this (mass y)) fun r s => ite _ (select s 0 y) (ite _ (_ + ite (_ ∨ s < _) _ _) (_ + ite (_ ∨ r < _) _ _))
  --> h : u < 32 ∧ u % 16 ≠ 0  ⊢ (long)
  · simpa [h] using Dep.const _

def factor (v : ℕ) : ℕ × ℝ := (v, (v / 2 % 2147483648 : ℕ) / (v / 4294967296 : ℕ))

theorem back_le (own other t : ℕ) (a : Fin 15) (i j : Fin 2) : kernel (fun b d => factor (back x own other (a + 1 + 16 * b + 32 * t) d)) i j
    ≤ share x a * if i = j then (min (mass x) own : ℕ) / (own : ℝ) else (mass x - own : ℕ) / (other : ℝ) := by
  have hu : (a.1 + 1 + 16 * j.1 + 32 * t) % 16 = a + 1 ∧ (a.1 + 1 + 16 * j.1 + 32 * t) / 16 % 2 = j.1 := by omega
  let f (v : ℕ) := labelled i.1 (factor v)
  have hf (q b v : ℕ) (h : b < 2) : f (q % 2147483648 * 2 + (b + v * 4294967296)) ≤ if b = i then (q / v : ℝ) else 0 := by
    generalize e : _ + (b + _) = w
    --> w : ℕ;  e : q % 2147483648 * 2 + (b + v * 4294967296) = w  ⊢ f w ≤ if b = ↑i then ↑q / ↑v else 0
    simp only [f, labelled, factor, show w % 2 = b ∧ w / 2 % 2147483648 = q % 2147483648 ∧ w / 4294967296 = v by omega]
    --> ⊢ (if b = ↑i then ↑(q % 2147483648) / ↑v else 0) ≤ if b = ↑i then ↑q / ↑v else 0
    split
    --> h✝ : b = ↑i  ⊢ ↑(q % 2147483648) / ↑v ≤ ↑q / ↑v
    exacts [by grw [Nat.mod_le], le_rfl]
  simp only [kernel, Matrix.of_apply, back, hu]
  --> ⊢ (E fun d => labelled (↑i) (factor (lookup (↑a + 1) x % 2147483648 * 2 + if mass x ≤ own ∨ randint d ((↑a + 1 + 16 * ↑j + 32 * t) / 32) (max (mass x) 1) < own then ↑j + own * 4294967296 else 1 - ↑j + other * 4294967296))) ≤ …
  rw [E_randint _ (by simp : 0 < max (mass x) 1) fun r =>
    f (lookup (a + 1) x % 2147483648 * 2 + if mass x ≤ own ∨ r < own then j + own * 4294967296 else 1 - j + other * 4294967296)]
  --> ⊢ (∑ r ∈ range (max (mass x) 1), f (lookup (↑a + 1) x % 2147483648 * 2 + if mass x ≤ own ∨ r < own then ↑j + own * 4294967296 else 1 - ↑j + other * 4294967296)) / ↑(max (mass x) 1) ≤ …
  simp only [add_ite, apply_ite f, sum_ite, sum_const, nsmul_eq_mul]
  --> ⊢ (↑(#({x_1 ∈ range (max (mass x) 1) | mass x ≤ own ∨ x_1 < own})) * f (lookup (↑a + 1) x % 2147483648 * 2 + (↑j + own * 4294967296)) + ↑(#({x_1 ∈ range (max (mass x) 1) | ¬(mass x ≤ own ∨ x_1 < own)})) * f (lookup (↑a + 1) x % 2147483648 * 2 + (1 - ↑j + other * 4294967296))) / ↑(max (mass x) 1) ≤ …
  grw [hf _ _ _ j.2, hf _ (1 - j) _ (by omega), share]
  --> ⊢ ((… * if ↑j = ↑i then ↑(lookup (↑a + 1) x) / ↑own else 0) + … * if 1 - ↑j = ↑i then ↑(lookup (↑a + 1) x) / ↑other else 0) / ↑(max (mass x) 1) ≤ ↑(lookup (↑a + 1) x) / ↑(max (mass x) 1) * …
  obtain h | h := (mass x).eq_zero_or_pos
  --> h : mass x = 0
  · simp [show lookup (a + 1) x = 0 by simpa [h] using lookup_le (a + 1) 0 x]
  --> h : mass x > 0
  rw [show filter _ _ = range (min (mass x) own) by grind, show filter _ _ = Ico own (mass x) by grind, card_range, Nat.card_Ico]
  --> ⊢ ((↑(min (mass x) own) * …) + ↑(mass x - own) * …) / ↑(max (mass x) 1) ≤ …
  split_ifs <;> first | omega | exact le_of_eq (by ring)

def move (t : ℕ) (a : Fin 15) : Kernel := kernel fun b d => factor (answer c x y (a + 1 + 16 * b + 32 * t) d)

theorem move_nonneg (t a i j) : 0 ≤ move c x y t a i j := kernel_nonneg (fun _ _ => by dsimp only [factor]; positivity) ..

theorem move_le (t a) (i j : Fin 2) : move c x y t a i j ≤
    let flow l (own other : ℕ) := share l a * if i = j then (min (mass l) own : ℕ) / (own : ℝ) else (mass l - own : ℕ) / (other : ℝ)
    if t = 0 ∨ j = 0 then flow y (if t = 0 then mass y else mass x + mass y - c) c else flow x c (mass x + mass y - c) := by
  have : (a.1 + 1 + 16 * j.1 + 32 * t) % 16 ≠ 0 ∧ ((a.1 + 1 + 16 * j.1 + 32 * t) / 16 % 2 = 0 ↔ j = 0) ∧ (a.1 + 1 + 16 * j.1 + 32 * t < 32 ↔ t = 0) := by omega
  refine iteInduction (motive := (move c x y t a i j ≤ ·)) (fun h => ?_) fun h => ?_
  --> h : t = 0 ∨ j = 0  ⊢ move c x y t a i j ≤ (fun l own other => …) y … c
  all_goals
    refine le_of_eq_of_le ?_ (back_le _ _ _ t ..)
    simp only [move, kernel, Matrix.of_apply, answer, this, h, if_true, if_false]

theorem move_zero (a i j) : move c x y 0 a i j ≤ if i = j then share y a else 0 := by
  refine (move_le ..).trans ?_
  --> ⊢ (have flow := fun l own other => share l a * if i = j then ↑(min (mass l) own) / ↑own else ↑(mass l - own) / ↑other; if 0 = 0 ∨ j = 0 then flow y (if 0 = 0 then mass y else mass x + mass y - c) c else flow x c (mass x + mass y - c)) ≤ if i = j then share y a else 0
  split <;> simp [*]
  --> h✝ : i = j  ⊢ share y a * (↑(mass y) / ↑(mass y)) ≤ share y a
  exact mul_le_of_le_one_right (by unfold share; positivity) (div_self_le_one _)

theorem sum_move {t} (h : t ≠ 0) (i) : ∑ j, ∑ a, move c x y t a i j ≤ 1 := by
  grw [sum_le_sum fun j _ => sum_le_sum fun a _ => move_le c x y t a i j]
  --> ⊢ (∑ i_1, ∑ i_2, have flow := fun l own other => share l i_2 * if i = i_1 then ↑(min (mass l) own) / ↑own else ↑(mass l - own) / ↑other; if t = 0 ∨ i_1 = 0 then flow y (if t = 0 then mass y else mass x + mass y - c) c else flow x c (mass x + mass y - c)) ≤ 1
  simp only [Fin.sum_univ_two, h, false_or, one_ne_zero, if_true, if_false, ← sum_mul]
  --> ⊢ (((∑ i, share y i) * if i = 0 then ↑(min (mass y) (mass x + mass y - c)) / ↑(mass x + mass y - c) else ↑(mass y - (mass x + mass y - c)) / ↑c) + (∑ i, share x i) * if i = 1 then ↑(min (mass x) c) / ↑c else ↑(mass x - c) / ↑(mass x + mass y - c)) ≤ 1
  grw [sum_share, sum_share, one_mul, one_mul]
  --> ⊢ ((if i = 0 then … else …) + …) ≤ 1
  split_ifs <;> first | omega | exact (add_div ..).ge.trans (div_le_one_of_le₀ (by norm_cast; omega) (by positivity))

/-- The fields are label 1 | mantissa 58 | exponent. -/
def unpack (x : ℕ) : ℝ := (x / 2 % 288230376151711744 : ℕ) * (1 / (68719476736 * 256 ^ (x / 576460752303423488)))

theorem unpack_nonneg (x : ℕ) : 0 ≤ unpack x := by unfold unpack; /-> ⊢ 0 ≤ ↑(x / 2 % 288230376151711744) * (1 / (68719476736 * 256 ^ (x / 576460752303423488))) -/ positivity

def times (x v : ℕ) : ℕ :=
  let q := v / 2 % 2147483648
  let y := min (x / 2 % 288230376151711744) (18446744073709551615 / q) * q
  (if y < 72057594037927936 then y * 256 else y) / (v / 4294967296) % 288230376151711744 * 2 + v % 2
    + (x / 576460752303423488 + if y < 72057594037927936 then 1 else 0) * 576460752303423488

theorem times_le (x v : ℕ) : times x v % 2 = v % 2 ∧ unpack (times x v) ≤ (factor v).2 * unpack x := by
  have (m k : ℕ) : let w := m % 288230376151711744 * 2 + v % 2 + k * 576460752303423488; w % 2 = v % 2 ∧ unpack w ≤ m * (1 / (68719476736 * 256 ^ k)) := by
    refine ⟨by omega, ?_⟩
    --> ⊢ unpack (m % 288230376151711744 * 2 + v % 2 + k * 576460752303423488) ≤ ↑m * (1 / (68719476736 * 256 ^ k))
    unfold unpack; /-> ⊢ ↑(… / 2 % 288230376151711744) * (1 / (68719476736 * 256 ^ ((m % 288230376151711744 * 2 + v % 2 + k * 576460752303423488) / 576460752303423488))) ≤ ↑m * (1 / (68719476736 * 256 ^ k)) -/ gcongr <;> first | omega | norm_num
  refine (this _ _).imp_right (·.trans ?_)
  split <;> grw [Nat.cast_div_le] <;> push_cast <;> grw [min_le_left] <;> exact le_of_eq (by unfold unpack factor; ring)

end
end Kraft

end

section -- Kraft.Model


/-! The model: a table that is filled from a forced path and then from the policy's own choices. -/

namespace Kraft
open Prob Chance Finset
noncomputable section

abbrev Table := ℕ → ℕ

def shift (o : ℕ) (d : Draw) : Draw := fun k => d (k.1, k.2 + o)

theorem law_shift (o : ℕ) : MeasureTheory.MeasurePreserving (shift o) law law :=
  ⟨by unfold shift; fun_prop, MeasureTheory.Measure.map_infinitePi_infinitePi_of_inj (Function.injective_id.prodMap (add_left_injective o))⟩

theorem dep_shift {α : Type} {J} {X : Draw → α} (h : Dep J X) (o : ℕ) : Dep Set.univ (X <| shift o ·) :=
  ⟨h.finite.subset (Set.range_comp_subset_range _ X), fun a =>
    @measurable_pi_lambda _ _ _ (Prob.sigma _) _ (shift o) (fun _ => sigma_eval (Set.mem_univ _)) _ (sigma_le _ _ (h.meas a))⟩

theorem E_shift {J} {f : Draw → ℝ} (h : Dep J f) (o : ℕ) : E (f <| shift o ·) = E f := by
  rw [E, ← MeasureTheory.integral_map (law_shift o).aemeasurable (h.measurable.mono (sigma_le J) le_rfl).aestronglyMeasurable, (law_shift o).map_eq, E]

def pack : ℕ → Path → ℕ
  | n + 1, a :: l => a + 1 + 16 * pack n l
  | _, _ => 0

theorem pack_cons (n : ℕ) (a : Fin 15) (l : Path) :
    pack (n + 1) (a :: l) ≠ 0 ∧ pack (n + 1) (a :: l) % 16 = a + 1 ∧ pack (n + 1) (a :: l) / 16 = pack n l := by
  rw [pack]; /-> ⊢ ↑a + 1 + 16 * pack n l ≠ 0 ∧ (↑a + 1 + 16 * pack n l) % 16 = ↑a + 1 ∧ (↑a + 1 + 16 * pack n l) / 16 = pack n l -/ omega

@[simp] theorem pack_nil (n : ℕ) : pack n [] = 0 := by simp [pack]

def past (T : Table) (i j : ℕ) : ℕ := if i = 0 then 0 else T (i - 1 - j)

structure Model where
  policy : ℕ → Table → ℕ → Draw → ℕ
  next : ℕ → Table → Table
  derived : ℕ → Table → ℕ
  walk : Draw → (n u f w : ℕ) → Table → ℕ
  score : Draw → (n r t f b : ℕ) → Table → ℕ
  table : Draw → ℕ → Table → Table
  scored : (ℕ → Table) → Table
  (sure warm : Table)
  policy_eq : ∀ flags s, ∃ c x y, policy flags s = answer c x y
  walk_eq : ∀ d n u f w s, walk d n u f w s = if n = 0 then w else
    let a := (if f = 0 then policy 0 s (32 * u) d else f) % 16
    walk d (n - 1) (u + 1) (f / 16) (w / 16 + a * 1152921504606846976) (next a s)
  score_eq : ∀ d n r t f b s, score d n r t f b s =
    if n = 0 then b + 137438953472 else if f = 0 then b + if t = 0 then 137438953472 else 0 else
    let x := score d (n - 1) r (t - 1) (f / 16) b (next (f % 16) s)
    times x (policy (min 1 (min t (r - t)) + 2 * min 1 (min (t - 1) (r - (t - 1)))) s (f % 16 + 16 * (x % 2) + 32 * t) d)
  scored_eq : ∀ f i, scored f i = f i (past (scored f) i 0)
  table_eq : ∀ d o F i, table d o F i =
    if i % 27 = 26 then if 1152921504606846976 ≤ F (i / 27) then F (i / 27) else walk d 16 (16 * (i / 27) + o) (F (i / 27)) 0 (past (table d o F) i)
    else derived i (past (table d o F) i)

namespace Model
variable (M : Model)

def unpacked (x : ℕ) : ℕ × ℝ := (x, unpack x)

def odds (n r t : ℕ) (s : Table) (l : Path) : Kernel := kernel fun b d => unpacked (M.score d n r t (pack n l) b s)

theorem odds_nonneg (n r t s l i j) : 0 ≤ M.odds n r t s l i j := kernel_nonneg (fun _ _ => unpack_nonneg _) ..

theorem score_dep (n r t l b s) : Dep (Set.Ioc (t - n) t) (M.score · n r t (pack n l) b s) := by
  induction n generalizing t l s with
  --> ⊢ Dep (Set.Ioc (t - 0) t) fun x => M.score x 0 r t (pack 0 l) b s
  | zero => simpa [M.score_eq _ 0] using Dep.const _
  | succ n ih =>
    --> ih : ∀ (t : ℕ) (l : Path) (s : Table), Dep (Set.Ioc (t - n) t) fun x => M.score x n r t (pack n l) b s
    --> ⊢ Dep (Set.Ioc (t - (n + 1)) t) fun x => M.score x (n + 1) r t (pack (n + 1) l) b s
    simp only [M.score_eq _ (n + 1)]
    obtain _ | ⟨a, l⟩ := l
    · simpa using Dep.const _
    --> a : Fin 15;  l : List (Fin 15)  ⊢ (long)
    generalize min 1 _ + _ = flags
    --> flags : ℕ  ⊢ (long)
    obtain ⟨c, x, y, h⟩ := M.policy_eq flags s
    --> c : ℕ;  x y : List (ℕ × ℕ);  h : M.policy flags s = answer c x y  ⊢ (long)
    simp only [pack_cons, n.succ_ne_zero, if_false, h]
    --> ⊢ Dep (Set.Ioc (t - (n + 1)) t) fun x_1 => times (M.score x_1 (n + 1 - 1) r (t - 1) (pack n l) b (M.next (↑a + 1) s)) (answer c x y (↑a + 1 + 16 * (M.score x_1 (n + 1 - 1) r (t - 1) (pack n l) b (M.next (↑a + 1) s) % 2) + 32 * t) x_1)
    exact ((ih (t - 1) l _).mono (by grind)).bind (fun v d => times v (answer c x y (a + 1 + 16 * (v % 2) + 32 * t) d))
      fun _ => (answer_dep c x y (by grind)).map _

theorem odds_stop (n r t s l) (h : n = 0 ∨ l = []) (i j) : M.odds n r t s l i j = if i = j ∧ (n = 0 ∨ t = 0) then 1 else 0 := by
  refine (E_congr fun d => ?_).trans (E_const _)
  --> d : Draw  ⊢ labelled (↑i) ((fun b d => unpacked (M.score d n r t (pack n l) b s)) (↑j) d) = …
  simp only [M.score_eq d n, unpacked]
  have : (j.1 + 137438953472) % 2 = j ∧ unpack (j + 137438953472) = 1 ∧ unpack j = 0 := by fin_cases j <;> norm_num [unpack]
  grind [labelled, pack_nil]

theorem odds_cons (n r t s) : ∃ c x y, (t = 0 → M.policy 0 s = answer c x y) ∧
    ∀ a l i j, M.odds (n + 1) r t s (a :: l) i j ≤ (move c x y t a * M.odds n r (t - 1) (M.next (a + 1) s) l) i j := by
  obtain ⟨c, x, y, h⟩ := M.policy_eq (min 1 (min t (r - t)) + 2 * min 1 (min (t - 1) (r - (t - 1)))) s
  --> c : ℕ;  x y : List (ℕ × ℕ)
  --> h : M.policy (min 1 (min t (r - t)) + 2 * min 1 (min (t - 1) (r - (t - 1)))) s = answer c x y
  refine ⟨c, x, y, fun e => by simpa [e] using h, fun a l i j => ?_⟩
  --> a : Fin 15;  l : List (Fin 15);  i j : Fin 2
  have hX (b) (h : b < 2) := (answer_dep c x y (J := Set.Ioi (t - 1)) (u := a + 1 + 16 * b + 32 * t) (by grind)).map factor
  --> hX : ∀ b < 2, Dep (Set.Ioi (t - 1)) fun d => factor (answer c x y (↑a + 1 + 16 * b + 32 * t) d)
  have hY (b) := (M.score_dep n r (t - 1) l b (M.next (a + 1) s)).map unpacked
  --> hY : ∀ (b : ℕ), Dep (Set.Ioc (t - 1 - n) (t - 1)) fun d => unpacked (M.score d n r (t - 1) (pack n l) b (M.next (↑a + 1) s))
  rw [move, odds, odds, (kernel_mul hX hY (by grind)).2]
  --> ⊢ kernel (fun b d => unpacked (M.score d (n + 1) r t (pack (n + 1) (a :: l)) b s)) i j ≤ kernel (fun b d => have x := factor (answer c x y (↑a + 1 + 16 * ((unpacked (M.score d n r (t - 1) (pack n l) b (M.next (↑a + 1) s))).1 % 2) + 32 * t) d); (x.1, x.2 * (unpacked (M.score d n r (t - 1) (pack n l) b (M.next (↑a + 1) s))).2)) i j
  refine E_mono (((M.score_dep ..).map unpacked).map (labelled i)) (((kernel_mul hX hY (by grind)).1 j).map (labelled i)) fun d => ?_
  --> d : Draw  ⊢ labelled (↑i) (… (↑j) d) ≤ labelled (↑i) (… (↑j) d)
  simp only [M.score_eq d (n + 1), pack_cons, n.succ_ne_zero, Nat.add_sub_cancel, if_false, h, labelled, unpacked, factor, (times_le ..).1]
  split
  --> h✝ : answer c x y (↑a + 1 + 16 * (M.score d n r (t - 1) (pack n l) (↑j) (M.next (↑a + 1) s) % 2) + 32 * t) d % 2 = ↑i
  --> ⊢ (long)
  exacts [(times_le ..).2.trans (if_pos ‹_›).ge, (if_neg ‹_›).ge]

theorem walk_shift (d : Draw) (o n u : ℕ) : M.walk d n (u + o) = M.walk (shift o d) n u := by
  have (s : Table) (u : ℕ) : M.policy 0 s (32 * (u + o)) d = M.policy 0 s (32 * u) (shift o d) := by
    obtain ⟨c, x, y, h⟩ := M.policy_eq 0 s
    --> c : ℕ;  x y : List (ℕ × ℕ);  h : M.policy 0 s = answer c x y
    simp only [h, answer_zero]; /-> ⊢ select (randint d (u + o) (max (mass y) 1)) 0 y = select (randint (shift o d) u (max (mass y) 1)) 0 y -/ rfl
  induction n generalizing u <;> ext <;> rw [M.walk_eq d, M.walk_eq (shift o d)] <;>
    simp [add_right_comm _ o, *]

theorem walk_full {d n u w s l} (h : 16 ^ n ≤ 16 * pack n l + 15) : M.walk d n u (pack n l) w s = (w + 2 ^ 64 * pack n l) / 16 ^ n := by
  induction n generalizing u w s l <;> rw [M.walk_eq]
  --> h : 16 ^ 0 ≤ 16 * pack 0 l + 15
  --> ⊢ (if 0 = 0 then w else let a := (if pack 0 l = 0 then M.policy 0 s (32 * u) d else pack 0 l) % 16; M.walk d (0 - 1) (u + 1) (pack 0 l / 16) (w / 16 + a * 1152921504606846976) (M.next a s)) = (w + 2 ^ 64 * pack 0 l) / 16 ^ 0
  · simp [pack]
  --> a✝ : ∀ {u w : ℕ} {s : Table} {l : Path}, 16 ^ n✝ ≤ 16 * pack n✝ l + 15 → M.walk d n✝ u (pack n✝ l) w s = (w + 2 ^ 64 * pack n✝ l) / 16 ^ n✝
  --> h : 16 ^ (n✝ + 1) ≤ 16 * pack (n✝ + 1) l + 15
  --> ⊢ (if n✝ + 1 = 0 then w else let a := (if pack (n✝ + 1) l = 0 then M.policy 0 s (32 * u) d else pack (n✝ + 1) l) % 16; M.walk d (n✝ + 1 - 1) (u + 1) (pack (n✝ + 1) l / 16) (w / 16 + a * 1152921504606846976) (M.next a s)) = (w + 2 ^ 64 * pack (n✝ + 1) l) / 16 ^ (n✝ + 1)
  rename_i n ih
  --> ih : ∀ {u w : ℕ} {s : Table} {l : Path}, 16 ^ n ≤ 16 * pack n l + 15 → M.walk d n u (pack n l) w s = (w + 2 ^ 64 * pack n l) / 16 ^ n
  --> h : 16 ^ (n + 1) ≤ 16 * pack (n + 1) l + 15
  --> ⊢ (if n + 1 = 0 then w else let a := (if pack (n + 1) l = 0 then M.policy 0 s (32 * u) d else pack (n + 1) l) % 16; M.walk d (n + 1 - 1) (u + 1) (pack (n + 1) l / 16) (w / 16 + a * 1152921504606846976) (M.next a s)) = (w + 2 ^ 64 * pack (n + 1) l) / 16 ^ (n + 1)
  have := n.one_le_pow' 15
  --> this : 1 ≤ (15 + 1) ^ n
  obtain _ | ⟨a, l⟩ := l
  --> h : 16 ^ (n + 1) ≤ 16 * pack (n + 1) [] + 15
  --> ⊢ (if n + 1 = 0 then w else let a := (if pack (n + 1) [] = 0 then M.policy 0 s (32 * u) d else pack (n + 1) []) % 16; M.walk d (n + 1 - 1) (u + 1) (pack (n + 1) [] / 16) (w / 16 + a * 1152921504606846976) (M.next a s)) = (w + 2 ^ 64 * pack (n + 1) []) / 16 ^ (n + 1)
  · grind [pack]
  --> a : Fin 15;  l : List (Fin 15);  h : 16 ^ (n + 1) ≤ 16 * pack (n + 1) (a :: l) + 15
  --> ⊢ (if n + 1 = 0 then w else let a_1 := (if pack (n + 1) (a :: l) = 0 then M.policy 0 s (32 * u) d else pack (n + 1) (a :: l)) % 16; M.walk d (n + 1 - 1) (u + 1) (pack (n + 1) (a :: l) / 16) (w / 16 + a_1 * 1152921504606846976) (M.next a_1 s)) = (w + 2 ^ 64 * pack (n + 1) (a :: l)) / 16 ^ (n + 1)
  simp only [pack_cons, n.succ_ne_zero, if_false, Nat.add_sub_cancel]
  --> ⊢ M.walk d n (u + 1) (pack n l) (w / 16 + (↑a + 1) * 1152921504606846976) (M.next (↑a + 1) s) = …
  rw [ih (by grind [pack]), pack, pow_succ' 16, ← Nat.div_div_eq_div_mul]
  --> ⊢ (w / 16 + (↑a + 1) * 1152921504606846976 + 2 ^ 64 * pack n l) / 16 ^ n = (w + 2 ^ 64 * (↑a + 1 + 16 * pack n l)) / 16 / 16 ^ n
  exact congrArg (· / _) (by omega)

theorem table_shift (d : Draw) (o : ℕ) (F : Table) (i : ℕ) : M.table (shift o d) 0 F i = M.table d o F i := by
  induction i using Nat.strong_induction_on with | _ i ih =>
  --> ih : ∀ m < i, M.table (shift o d) 0 F m = M.table d o F m
  rw [M.table_eq, M.table_eq d, M.walk_shift d, show past _ i = past (M.table d o F) i from
    funext fun _ => if_ctx_congr .rfl (fun _ => rfl) fun _ => ih _ (by omega), add_zero]

theorem walk_dep (n u f w : ℕ) (s : Table) : Dep (Set.Ico u (u + n)) (M.walk · n u f w s) := by
  induction n generalizing u f w s with
  --> ⊢ Dep (Set.Ico u (u + 0)) fun x => M.walk x 0 u f w s
  | zero => exact (Dep.const w).congr fun _ => M.walk_eq ..
  | succ n ih =>
    --> ih : ∀ (u f w : ℕ) (s : Table), Dep (Set.Ico u (u + n)) fun x => M.walk x n u f w s
    --> ⊢ Dep (Set.Ico u (u + (n + 1))) fun x => M.walk x (n + 1) u f w s
    obtain ⟨c, x, y, h⟩ := M.policy_eq 0 s
    --> c : ℕ;  x y : List (ℕ × ℕ);  h : M.policy 0 s = answer c x y
    refine (((answer_dep c x y (u := 32 * u) (by simp)).map fun a => (if f = 0 then a else f) % 16).bind
      (fun a d => M.walk d n (u + 1) (f / 16) (w / 16 + a * 1152921504606846976) (M.next a s)) fun _ => (ih ..).mono (by grind)).congr fun d => ?_
    --> d : Draw
    --> ⊢ M.walk d (n + 1) u f w s = M.walk d n (u + 1) (f / 16) (w / 16 + (if f = 0 then answer c x y (32 * u) d else f) % 16 * 1152921504606846976) (M.next ((if f = 0 then answer c x y (32 * u) d else f) % 16) s)
    rw [M.walk_eq, h]; /-> ⊢ (if n + 1 = 0 then w else let a := …; M.walk d (n + 1 - 1) (u + 1) (f / 16) (w / 16 + a * 1152921504606846976) (M.next a s)) = M.walk d n (u + 1) (f / 16) (w / 16 + … % 16 * 1152921504606846976) (M.next ((if f = 0 then answer c x y (32 * u) d else f) % 16) s) -/ simp

variable {α : Type} {S : Finset α} (r t : ℕ)

theorem walk_code {F : ℕ → Fin 2 → α → Path → ℝ} (hF : ∀ w j, Code S (F w j)) (n u w s i) :
    Code S fun ω l => ∑ j, M.odds n r t s l i j * E fun d => F (M.walk d n u (pack n l) w s) j ω (l.drop n) := by
  let G (n t u w s i ω l) := ∑ j, M.odds n r t s l i j * E fun d => F (M.walk d n u (pack n l) w s) j ω (l.drop n)
  have pos (X : Draw → ℕ) (j ω l) : 0 ≤ E fun d => F (X d) j ω l := E_nonneg fun _ => (hF ..).1 ..
  change Code S (G n t u w s i)
  induction n generalizing t u w s i with
  --> ⊢ Code S (G 0 t u w s i)
  | zero => simpa [G, M.walk_eq _ 0, odds_stop, -Fin.sum_univ_two] using hF w i
  | succ n ih =>
    --> ih : ∀ (t u w : ℕ) (s : Table) (i : Fin 2), Code S (G n t u w s i)  ⊢ Code S (G (n + 1) t u w s i)
    obtain ⟨c, x, y, plain, le⟩ := M.odds_cons n r t s
    --> c : ℕ;  x y : List (ℕ × ℕ);  plain : t = 0 → M.policy 0 s = answer c x y
    --> le : ∀ (a : Fin 15) (l : List (Fin 15)) (i j : Fin 2), M.odds (n + 1) r t s (a :: l) i j ≤ (move c x y t a * M.odds n r (t - 1) (M.next (↑a + 1) s) l) i j
    let H (a) := G n (t - 1) (u + 1) (w / 16 + a % 16 * 1152921504606846976) (M.next (a % 16) s)
    have hH (a k) : Code S (after a (H a k)) := (ih ..).after a
    have h0 (ω l) : 0 ≤ G (n + 1) t u w s i ω l := sum_nonneg fun _ _ => mul_nonneg (M.odds_nonneg ..) (pos ..)
    have cons (ω a l) : G (n + 1) t u w s i ω (a :: l) ≤ ∑ k, move c x y t a i k * H (a + 1) k ω l := by
      refine (sum_le_sum fun j _ => mul_le_mul_of_nonneg_right (le a l i j) (pos ..)).trans_eq ?_
      --> ⊢ (∑ i_1, (move c x y t a * M.odds n r (t - 1) (M.next (↑a + 1) s) l) i i_1 * E fun d => F (M.walk d (n + 1) u (pack (n + 1) (a :: l)) w s) i_1 ω (List.drop (n + 1) (a :: l))) = …
      simp [H, G, M.walk_eq _ (n + 1), pack_cons, Matrix.mul_apply, show (a.1 + 1) % 16 = a + 1 by omega]
      ring
    obtain rfl | ht := eq_or_ne t 0
    --> plain : 0 = 0 → M.policy 0 s = answer c x y
    --> le : ∀ (a : Fin 15) (l : List (Fin 15)) (i j : Fin 2), M.odds (n + 1) r 0 s (a :: l) i j ≤ (move c x y 0 a * M.odds n r (0 - 1) (M.next (↑a + 1) s) l) i j
    --> h0 : ∀ (ω : α) (l : Path), 0 ≤ G (n + 1) 0 u w s i ω l
    --> cons : ∀ (ω : α) (a : Fin 15) (l : List (Fin 15)), G (n + 1) 0 u w s i ω (a :: l) ≤ ∑ k, move c x y 0 a i k * H (↑a + 1) k ω l
    --> ⊢ Code S (G (n + 1) 0 u w s i)
    · have one : 0 < max (mass y) 1 := by simp
      refine .mix (fun r => hH (select r 0 y) i) (range (max (mass y) 1)) (fun _ => (max (mass y) 1 : ℕ)⁻¹) (by simp) (by simp [mul_inv_le_one]) h0 fun ω l => ?_
      --> ω : α;  l : Path
      --> ⊢ G (n + 1) 0 u w s i ω l ≤ ∑ i_1 ∈ range (max (mass y) 1), (↑(max (mass y) 1))⁻¹ * after (select i_1 0 y) (H (select i_1 0 y) i) ω l
      rw [← mul_sum, inv_mul_eq_div]
      --> ⊢ G (n + 1) 0 u w s i ω l ≤ (∑ i_1 ∈ range (max (mass y) 1), …) / ↑(max (mass y) 1)
      obtain _ | ⟨a, l⟩ := l
      --> ⊢ G (n + 1) 0 u w s i ω [] ≤ (∑ i_1 ∈ range (max (mass y) 1), after (select i_1 0 y) (H (select i_1 0 y) i) ω []) / ↑(max (mass y) 1)
      · simpa [G, H, after, odds_stop, M.walk_eq _ (n + 1), plain, answer_zero, -Fin.sum_univ_two] using (E_rand (j := u) (by simp) one
          (fun r d => F (M.walk d n (u + 1) 0 (w / 16 + select r 0 y % 16 * 1152921504606846976) (M.next (select r 0 y % 16) s)) i ω [])
            fun _ _ => (M.walk_dep n (u + 1) ..).map (F · i ω [])).le
      --> a : Fin 15;  l : List (Fin 15)
      --> ⊢ G (n + 1) 0 u w s i ω (a :: l) ≤ (∑ i_1 ∈ range (max (mass y) 1), after (select i_1 0 y) (H (select i_1 0 y) i) ω (a :: l)) / ↑(max (mass y) 1)
      have pos (k) : 0 ≤ H (a + 1) k ω l := (ih ..).1 ..
      have (b : ℕ) : after b (H b i) ω (a :: l) = (if b = a + 1 then 1 else 0 : ℕ) * H (a + 1) i ω l := by simp +contextual [after]
      grw [cons, sum_le_sum fun k _ => mul_le_mul_of_nonneg_right (move_zero ..) (pos k)]
      --> ⊢ ∑ i_1, (if i = i_1 then share y a else 0) * H (↑a + 1) i_1 ω l ≤ …
      simp only [this, ← sum_mul, ← Nat.cast_sum, ite_mul, zero_mul, Fintype.sum_ite_eq, share, div_mul_eq_mul_div]
      --> ⊢ ↑(lookup (↑a + 1) y) * H (↑a + 1) i ω l / ↑(max (mass y) 1) ≤ ↑(∑ x ∈ range (max (mass y) 1), if select x 0 y = ↑a + 1 then 1 else 0) * H (↑a + 1) i ω l / ↑(max (mass y) 1)
      gcongr
      --> ⊢ 0 ≤ H (↑a + 1) i ω l
      exacts [pos i, by grw [lookup_le _ 0, ← le_max_left]; /-> ⊢ (∑ r ∈ range (mass y), if select (0 + r) 0 y = ↑a + 1 then 1 else 0) ≤ ∑ x ∈ range (mass y), if select x 0 y = ↑a + 1 then 1 else 0 -/ simp]
    --> ht : t ≠ 0
    refine .mix (fun p : Fin 2 × Fin 15 => hH (p.2 + 1) p.1) univ (fun p => move c x y t p.2 i p.1) (fun _ => move_nonneg ..)
      ((Fintype.sum_prod_type _).trans_le (sum_move c x y ht i)) h0 fun ω l => ?_
    --> ω : α;  l : Path
    --> ⊢ G (n + 1) t u w s i ω l ≤ ∑ i_1, move c x y t i_1.2 i i_1.1 * after (↑i_1.2 + 1) (H (↑i_1.2 + 1) i_1.1) ω l
    obtain _ | ⟨a, l⟩ := l
    --> ⊢ G (n + 1) t u w s i ω [] ≤ ∑ i_1, move c x y t i_1.2 i i_1.1 * after (↑i_1.2 + 1) (H (↑i_1.2 + 1) i_1.1) ω []
    · exact le_trans (by simp [G, odds_stop, ht]) (sum_nonneg fun _ _ => mul_nonneg (move_nonneg ..) ((hH ..).1 ..))
    --> a : Fin 15;  l : List (Fin 15)
    --> ⊢ G (n + 1) t u w s i ω (a :: l) ≤ ∑ i_1, move c x y t i_1.2 i i_1.1 * after (↑i_1.2 + 1) (H (↑i_1.2 + 1) i_1.1) ω (a :: l)
    · simpa [after, Fintype.sum_prod_type, Fin.val_inj] using cons ω a l

def filled (l : Path) (d : Draw) : Table := M.table d 0 fun c => pack 16 (l.drop (16 * c))

/-- The first `i` entries, last first, and the probability of their forced actions. -/
def state (i : ℕ) (l : Path) (d : Draw) : Table × Kernel :=
  (past (M.filled l d) i, ((List.range (i / 27)).map fun c => M.odds 16 r (t - 16 * c) (past (M.filled l d) (27 * c + 26)) (l.drop (16 * c))).prod)

def push (i : ℕ) (s : Table) (v j : ℕ) : ℕ := if i = 0 ∨ j = 0 then v else s (j - 1)

def step (i : ℕ) (l : Path) (x : Table × Kernel) (d : Draw) : Table × Kernel :=
  if i % 27 = 26 then (push i x.1 (M.walk d 16 (16 * (i / 27)) (pack 16 l) 0 x.1), x.2 * M.odds 16 r (t - 16 * (i / 27)) x.1 l) else (push i x.1 (M.derived i x.1), x.2)

theorem state_succ (i : ℕ) (l : Path) (d : Draw) :
    M.state r t (i + 1) l d = M.step r t i (l.drop (16 * (i / 27))) (M.state r t i l d) d := by
  have (T : Table) : past T (i + 1) = push i (past T i) (T i) := by
    ext j; simp only [past, push]; /-> j : ℕ  ⊢ (if i + 1 = 0 then 0 else T (i + 1 - 1 - j)) = if i = 0 ∨ j = 0 then T i else if i = 0 then 0 else T (i - 1 - (j - 1)) -/ split_ifs <;> first | omega | contradiction | (congr 1; omega)
  rw [state, this, filled, M.table_eq, step, (ite_eq_right_iff (p := _ ≤ _)).2 fun _ => by rw [M.walk_full (by omega)]; /-> x✝ : 1152921504606846976 ≤ pack 16 (List.drop (16 * (i / 27)) l)  ⊢ pack 16 (List.drop (16 * (i / 27)) l) = (0 + 2 ^ 64 * pack 16 (List.drop (16 * (i / 27)) l)) / 16 ^ 16 -/ omega]
  split
  --> h✝ : i % 27 = 26  ⊢ (long)
  · rw [show (i + 1) / 27 = i / 27 + 1 by omega, List.prod_range_succ, show 27 * (i / 27) + 26 = i by omega]; rfl
  --> h✝ : ¬i % 27 = 26
  --> ⊢ (push i (past (M.table d 0 fun c => pack 16 (List.drop (16 * c) l)) i) (M.derived i (past (M.table d 0 fun c => pack 16 (List.drop (16 * c) l)) i)), (List.map (fun c => M.odds 16 r (t - 16 * c) (past (M.table d 0 fun c => pack 16 (List.drop (16 * c) l)) (27 * c + 26)) (List.drop (16 * c) l)) (List.range ((i + 1) / 27))).prod) = (push i (M.state r t i l d).1 (M.derived i (M.state r t i l d).1), (M.state r t i l d).2)
  · rw [show (i + 1) / 27 = i / 27 by omega]; /-> ⊢ (…, (List.map … (List.range (i / 27))).prod) = … -/ rfl

theorem step_dep (i : ℕ) (l : Path) (x : Table × Kernel) : Dep (Set.Ico (16 * (i / 27)) (16 * ((i + 1) / 27))) (M.step r t i l x) := by
  unfold step
  --> ⊢ Dep … fun d => if i % 27 = 26 then (push i x.1 (M.walk d 16 (16 * (i / 27)) (pack 16 l) 0 x.1), x.2 * M.odds 16 r (t - 16 * (i / 27)) x.1 l) else (push i x.1 (M.derived i x.1), x.2)
  split
  --> h✝ : i % 27 = 26  ⊢ Dep … fun d => …
  exacts [((M.walk_dep ..).mono (by grind)).map (push i x.1 ·, _), .const _]

theorem state_dep (i : ℕ) (l : Path) : Dep (Set.Iio (16 * (i / 27))) (M.state r t i l) := by
  induction i with
  --> ⊢ Dep (Set.Iio (16 * (0 / 27))) (M.state r t 0 l)
  | zero => exact .const (0, 1)
  --> ih : Dep (Set.Iio (16 * (i / 27))) (M.state r t i l)
  --> ⊢ Dep (Set.Iio (16 * ((i + 1) / 27))) (M.state r t (i + 1) l)
  | succ i ih => exact ((ih.mono (by grind)).bind (M.step r t i _) fun _ => (M.step_dep ..).mono Set.Ico_subset_Iio_self).congr (M.state_succ r t i l)

theorem state_code (i : ℕ) (F : Table → Fin 2 → α → Path → ℝ) (hF : ∀ s j, Code S (F s j)) :
    Code S fun ω l => E fun d => ∑ j, (M.state r t i l d).2 0 j * F (M.state r t i l d).1 j ω (l.drop (16 * (i / 27))) := by
  induction i generalizing F with
  --> ⊢ Code S fun ω l => E fun d => ∑ j, (M.state r t 0 l d).2 0 j * F (M.state r t 0 l d).1 j ω (List.drop (16 * (0 / 27)) l)
  | zero => simpa [show ∀ l d, M.state r t 0 l d = (0, 1) from fun _ _ => rfl] using hF 0 0
  | succ i ih =>
    --> ih : ∀ (F : Table → Fin 2 → α → Path → ℝ), (∀ (s : Table) (j : Fin 2), Code S (F s j)) → Code S fun ω l => E fun d => ∑ j, (M.state r t i l d).2 0 j * F (M.state r t i l d).1 j ω (List.drop (16 * (i / 27)) l)
    --> ⊢ Code S fun ω l => E fun d => ∑ j, (M.state r t (i + 1) l d).2 0 j * F (M.state r t (i + 1) l d).1 j ω (List.drop (16 * ((i + 1) / 27)) l)
    have dep (ω l m x) := (M.step_dep r t i l x).map fun x => ∑ j, x.2 0 j * F x.1 j ω m
    --> dep : ∀ (ω : α) (l m : Path) (x : Table × Kernel), Dep (Set.Ico (16 * (i / 27)) (16 * ((i + 1) / 27))) fun d => ∑ j, (M.step r t i l x d).2 0 j * F (M.step r t i l x d).1 j ω m
    simp only [state_succ, fun ω l l' m => E_bind ((Set.Iio_disjoint_Ici le_rfl).mono_right Set.Ico_subset_Ici_self) (M.state_dep r t i l)
      (fun x d => ∑ j, (M.step r t i l' x d).2 0 j * F (M.step r t i l' x d).1 j ω m) fun _ => dep ..]
    --> ⊢ Code S fun ω l => E fun d => E fun d_1 => ∑ j, (M.step r t i (List.drop (16 * (i / 27)) l) (M.state r t i l d) d_1).2 0 j * F (M.step r t i (List.drop (16 * (i / 27)) l) (M.state r t i l d) d_1).1 j ω (List.drop (16 * ((i + 1) / 27)) l)
    by_cases h : i % 27 = 26
    --> h : i % 27 = 26
    · convert ih _ fun s => M.walk_code r (t - 16 * (i / 27)) (hF <| push i s ·) 16 (16 * (i / 27)) 0 s using 5
      --> x✝² : α;  x✝¹ : Path;  x✝ : Draw  ⊢ (long)
      simp only [step, if_pos h, fun (K : Kernel) u f s ω l => E_sum univ fun j _ => (M.walk_dep 16 u f 0 s).map fun w => K 0 j * F (push i s w) j ω l]
      simp [Matrix.mul_apply, E_const_mul, show (i + 1) / 27 = i / 27 + 1 by omega, Nat.mul_succ]
      ring
    --> h : ¬i % 27 = 26
    · simpa [step, h, show (i + 1) / 27 = i / 27 by omega] using ih _ fun s => hF (push i s (M.derived i s))

def product (T : Table) (i : ℕ) : ℕ × ℝ := (past T i 0, ∏ c ∈ range i, unpack (T c))

theorem product_mean (X : ℕ → ℕ → Draw → ℕ) (hX : ∀ c b, Dep (Set.Ioc (t - 16 * c - 16) (t - 16 * c)) (X c b)) (W i : ℕ) (hi : i ≤ W + 1) :
    let Y (d) := product (M.scored fun i v => X (W - i) (v % 2) d) i
    let P (n) := ((List.range n).map fun c => kernel fun b d => unpacked (X c b d)).prod
    Dep (Set.Ioc 0 (t - 16 * (W + 1 - i))) Y ∧ (P (W + 1 - i) * kernel fun _ => Y) 0 0 = P (W + 1) 0 0 := by
  induction i with
  --> hi : 0 ≤ W + 1
  --> ⊢ let Y := fun d => product … 0; let P := …; Dep (Set.Ioc 0 (t - 16 * (W + 1 - 0))) Y ∧ (P (W + 1 - 0) * kernel fun x => Y) 0 0 = P (W + 1) 0 0
  | zero => exact ⟨.const (0, 1), by simp [Matrix.mul_apply, kernel, labelled, product, past]⟩
  | succ i ih =>
    --> ih : i ≤ W + 1 → let Y := fun d => product (M.scored fun i v => X (W - i) (v % 2) d) i; let P := fun n => (List.map (fun c => kernel fun b d => unpacked (X c b d)) (List.range n)).prod; Dep (Set.Ioc 0 (t - 16 * (W + 1 - i))) Y ∧ (P (W + 1 - i) * kernel fun x => Y) 0 0 = P (W + 1) 0 0
    --> hi : i + 1 ≤ W + 1
    --> ⊢ let Y := fun d => product … (i + 1); let P := …; Dep (Set.Ioc 0 (t - 16 * (W + 1 - (i + 1)))) Y ∧ (P (W + 1 - (i + 1)) * kernel fun x => Y) 0 0 = P (W + 1) 0 0
    obtain ⟨dep, mean⟩ := ih (by omega)
    --> dep : Dep (Set.Ioc 0 (t - 16 * (W + 1 - i))) fun d => product (M.scored fun i v => X (W - i) (v % 2) d) i
    --> mean : ((fun n => (List.map (fun c => kernel fun b d => unpacked (X c b d)) (List.range n)).prod) (W + 1 - i) * kernel fun x d => product (M.scored fun i v => X (W - i) (v % 2) d) i) 0 0 = (fun n => (List.map (fun c => kernel fun b d => unpacked (X c b d)) (List.range n)).prod) (W + 1) 0 0
    obtain ⟨dep, mul⟩ := kernel_mul (fun b _ => (hX (W - i) b).map unpacked) (fun _ => dep) (by grind)
    --> dep : ∀ (b : ℕ), Dep (Set.Ioc (t - 16 * (W - i) - 16) (t - 16 * (W - i)) ∪ Set.Ioc 0 (t - 16 * (W + 1 - i))) ((fun b d => have x := unpacked (X (W - i) ((product … i).1 % 2) d); (x.1, x.2 * (product (M.scored fun i v => X (W - i) (v % 2) d) i).2)) b)
    --> mul : ((kernel fun b d => unpacked (X (W - i) b d)) * kernel fun x d => product (M.scored fun i v => X (W - i) (v % 2) d) i) = kernel fun b d => have x := unpacked (X (W - i) ((product (M.scored fun i v => X (W - i) (v % 2) d) i).1 % 2) d); (x.1, x.2 * (product (M.scored fun i v => X (W - i) (v % 2) d) i).2)
    have (f : ℕ → Table) : product (M.scored f) (i + 1) = let y := product (M.scored f) i; let x := unpacked (f i y.1); (x.1, x.2 * y.2) := by
      simp only [product, prod_range_succ_comm, ← M.scored_eq]; /-> ⊢ (past (M.scored f) (i + 1) 0, unpack (M.scored f i) * ∏ c ∈ range i, unpack (M.scored f c)) = ((unpacked (M.scored f i)).1, (unpacked (M.scored f i)).2 * ∏ c ∈ range i, unpack (M.scored f c)) -/ rfl
    simp only [this, ← mean, Nat.add_sub_add_right, ← mul, show W + 1 - i = W - i + 1 by omega, List.prod_range_succ, mul_assoc, and_true]
    --> ⊢ Dep (Set.Ioc 0 (t - 16 * (W - i))) fun d => ((unpacked (X (W - i) ((product … i).1 % 2) d)).1, (unpacked (X (W - i) ((product (M.scored fun i v => X (W - i) (v % 2) d) i).1 % 2) d)).2 * (product (M.scored fun i v => X (W - i) (v % 2) d) i).2)
    exact (dep 0).mono (by grind)

/-- The table for `W + 1` words with `k` forced actions, and an estimate of their probability. -/
def run (W k : ℕ) (word : Table) (d : Draw) : Table × ℝ :=
  let code (i) := M.table (part d 0) (4294967296 - k) word (min i (27 * W + 26))
  let T := M.scored fun i v => M.score (part d 1) 16 (M.warm W) (M.sure W - 16 * (W - i)) (word (W - i)) (v % 2) (code <| 27 * (W - i) + 25 - ·)
  (code, if T W % 2 = 0 then ∏ c ∈ range (W + 1), unpack (T c) else 0)

theorem run_nonneg (W k word d) : 0 ≤ (M.run W k word d).2 := ite_nonneg (prod_nonneg fun _ _ => unpack_nonneg _) le_rfl

theorem run_code (W : ℕ) : let X (l : Path) := M.run W l.length fun c => pack 16 (l.drop (16 * c))
    (∀ l, Dep Set.univ (X l)) ∧ ∀ S (F : Table → α → Path → ℝ), (∀ s, Code S (F s)) →
      Code S fun ω l => E fun d => (X l d).2 * F (X l d).1 ω (l.drop (16 * (W + 1))) := by
  intro X
  --> X : Path → Draw → Table × ℝ
  --> ⊢ (∀ (l : Path), Dep Set.univ (X l)) ∧ ∀ (S : Finset α) (F : Table → α → Path → ℝ), (∀ (s : Table), Code S (F s)) → Code S fun ω l => E fun d => (X l d).2 * F (X l d).1 ω (List.drop (16 * (W + 1)) l)
  let code (s : Table) (i) := s (27 * W + 26 - i)
  let Y := M.state (M.warm W) (M.sure W) (27 * (W + 1))
  let score (l : Path) (s c b d) := M.score d 16 (M.warm W) (M.sure W - 16 * c) (pack 16 (l.drop (16 * c))) b (code s <| 27 * c + 25 - ·)
  let Z (l s d) := labelled 0 (product (M.scored fun i v => score l s (W - i) (v % 2) d) (W + 1))
  have key (l s) := M.product_mean (M.sure W) (score l s) (fun _ _ => M.score_dep ..) W _ le_rfl
  --> key : ∀ (l : Path) (s : Table), have Y := fun d => product (M.scored fun i v => score l s (W - i) (v % 2) d) (W + 1); have P := fun n => (List.map (fun c => kernel fun b d => unpacked (score l s c b d)) (List.range n)).prod; Dep (Set.Ioc 0 (M.sure W - 16 * (W + 1 - (W + 1)))) Y ∧ (P (W + 1 - (W + 1)) * kernel fun x => Y) 0 0 = P (W + 1) 0 0
  have hZ (l s) : Dep _ (Z l s) := (key l s).1.map (labelled 0)
  --> hZ : ∀ (l : Path) (s : Table), Dep (Set.Ioc 0 (M.sure W - 16 * (W + 1 - (W + 1)))) (Z l s)
  have hY (l) : Dep _ fun d => (Y l d).1 := (M.state_dep ..).map _
  --> hY : ∀ (l : Path), Dep (Set.Iio (16 * (27 * (W + 1) / 27))) fun d => (Y l d).1
  have hS (l) := dep_shift (hY l) (4294967296 - l.length)
  --> hS : ∀ (l : Path), Dep Set.univ fun x => (Y l (shift (4294967296 - List.length l) x)).1
  have code_eq (l d) : code (Y l d).1 = fun i => M.filled l d (min i (27 * W + 26)) := by
    ext; /-> ⊢ code (Y l d).1 x✝ = M.filled l d (min x✝ (27 * W + 26)) -/ exact congrArg (M.filled l d) (by omega)
  have mean (l d) : E (Z l (Y l d).1) = (Y l d).2 0 0 := by
    refine Eq.trans (by simp [kernel, Z]) ((key l (Y l d).1).2.trans (congrArg (List.prod (α := Kernel) · 0 0) ?_))
    --> ⊢ List.map (fun c => kernel fun b d_1 => unpacked (score l (Y l d).1 c b d_1)) (List.range (W + 1)) = List.map (fun c => M.odds 16 (M.warm W) (M.sure W - 16 * c) (past (M.filled l d) (27 * c + 26)) (List.drop (16 * c) l)) (List.range (27 * (W + 1) / 27))
    simp only [score, code_eq, Nat.mul_div_cancel_left _ (by simp : 0 < 27)]
    --> ⊢ List.map (fun c => kernel fun b d_1 => unpacked (M.score d_1 16 (M.warm W) (M.sure W - 16 * c) (pack 16 (List.drop (16 * c) l)) b fun x => M.filled l d (min (27 * c + 25 - x) (27 * W + 26)))) (List.range (W + 1)) = List.map … (List.range (W + 1))
    exact List.map_congr_left fun c hc => congrArg (M.odds _ _ _ · _) (funext fun j => congrArg (M.filled l d) (by grind))
  have eq (l) : X l = fun d => let s := (Y l (shift (4294967296 - l.length) (part d 0))).1; (code s, Z l s (part d 1)) := by
    simp only [Z, score, code_eq, filled, table_shift]; rfl
  simp only [eq]
  refine ⟨fun l => ((hS l).inPart (Set.mem_univ 0)).bind (fun s d => (code s, Z l s (part d 1)))
    fun _ => ((hZ ..).inPart (Set.mem_univ 1)).map _, fun S F hF => ?_⟩
  --> S : Finset α;  F : Table → α → Path → ℝ;  hF : ∀ (s : Table), Code S (F s)
  --> ⊢ Code S fun ω l => E fun d => Z l (Y l (shift (4294967296 - List.length l) (part d 0))).1 (part d 1) * F (code (Y l (shift (4294967296 - List.length l) (part d 0))).1) ω (List.drop (16 * (W + 1)) l)
  convert M.state_code (S := S) (M.warm W) (M.sure W) (27 * (W + 1)) (fun s => ![F (code s), 0])
    (fun s => Fin.forall_fin_two.2 ⟨hF _, by simp, by simp⟩) using 3 with ω l
  --> ω : α;  l : Path
  --> ⊢ (E …) = E fun d => ∑ j, (M.state (M.warm W) (M.sure W) (27 * (W + 1)) l d).2 0 j * ![F (code (M.state (M.warm W) (M.sure W) (27 * (W + 1)) l d).1), 0] j ω (List.drop (16 * (27 * (W + 1) / 27)) l)
  rw [E_bind (J' := {1}) (by simp) ((hS l).inPart (Set.mem_singleton 0)) (fun s d => Z l s (part d 1) * F (code s) ω _)
    fun _ => ((hZ ..).inPart (Set.mem_singleton 1)).map (· * _)]
  --> ⊢ (E fun d => E fun d_1 => Z l … (part d_1 1) * …) = …
  let G (s) := E (Z l s) * F (code s) ω (l.drop (16 * (W + 1)))
  simpa [E_mul_const, E_part (hZ ..), G, mean] using (E_part ((hS l).map G) 0).trans (E_shift ((hY l).map G) _)

end Model
end
end Kraft

end

section -- Kraft.Coder


/-! The encoder, and the whole bet on one sample. -/

namespace Kraft
open Prob Chance Finset
noncomputable section

def pick (v u : ℕ) : ℕ :=
  (if (if v % 128 < 100 then u else 0) < v % 128 then v % 128 + 128 * (min 2 (v / 128 % 4) + v / 512 % 4 * 4)
    else 100 - v % 128 + 128 * (min 2 (v / 2048 % 4) * 4 + 3)) + v / 8192 * 2048

def action (v : ℕ) : Fin 15 := ⟨min 14 (v / 128 % 16), by omega⟩

theorem pick_honest (v u : ℕ) : #{w ∈ range 100 | action (pick v w) = action (pick v u)} ≤ pick v u % 128 := by
  simp only [action, Fin.mk.injEq, pick]
  generalize ha : min 2 _ + _ = a, hb : _ + 3 = b, hc : v % 128 = c, v / 8192 = r
  --> a b c r : ℕ;  ha : min 2 (v / 128 % 4) + v / 512 % 4 * 4 = a;  hb : min 2 (v / 2048 % 4) * 4 + 3 = b
  --> hc : v % 128 = c
  --> ⊢ #({w ∈ range 100 | min 14 (((if (if c < 100 then w else 0) < c then c + 128 * a else 100 - c + 128 * b) + r * 2048) / 128 % 16) = min 14 (((if (if c < 100 then u else 0) < c then c + 128 * a else 100 - c + 128 * b) + r * 2048) / 128 % 16)}) ≤ ((if (if c < 100 then u else 0) < c then c + 128 * a else 100 - c + 128 * b) + r * 2048) % 128
  have : a < 15 ∧ b < 15 ∧ c < 128 ∧ a ≠ b := by omega
  clear ha hb hc
  by_cases h : (if c < 100 then u else 0) < c <;> simp only [h, if_true, if_false]
  --> h : (if c < 100 then u else 0) < c
  --> ⊢ #({x ∈ range 100 | min 14 (((if (if c < 100 then x else 0) < c then c + 128 * a else 100 - c + 128 * b) + r * 2048) / 128 % 16) = min 14 ((c + 128 * a + r * 2048) / 128 % 16)}) ≤ (c + 128 * a + r * 2048) % 128
  · exact (card_le_card (t := range c) fun w => by simp only [mem_filter, mem_range]; split_ifs <;> omega).trans (by simp; /-> ⊢ c ≤ (c + 128 * a + r * 2048) % 128 -/ omega)
  --> h : ¬(if c < 100 then u else 0) < c
  --> ⊢ #({x ∈ range 100 | min 14 (((if (if c < 100 then x else 0) < c then c + 128 * a else 100 - c + 128 * b) + r * 2048) / 128 % 16) = min 14 ((100 - c + 128 * b + r * 2048) / 128 % 16)}) ≤ (100 - c + 128 * b + r * 2048) % 128
  · exact (card_le_card (t := Ico c 100) fun w => by simp only [mem_filter, mem_range, mem_Ico]; split_ifs <;> omega).trans (by simp; /-> ⊢ 100 ≤ (100 - c + 128 * b + r * 2048) % 128 + c -/ omega)

def entries (T : Table) (k : ℕ) : List ℕ := (List.range k).reverse.map T

def gain (v : List ℕ) : ℝ := (v.map fun x => (100 : ℕ) / (x % 128 : ℕ) : List ℝ).prod

def digits (l : Path) (t : ℕ) : ℕ := l[t]?.elim 0 (·.1 + 1)

def counts (v : List ℕ) (t : ℕ) : ℕ := (v.reverse.map (· % 128)).getD t 1

theorem digits_entries (T : Table) (k : ℕ) :
    digits ((entries T k).map action) = fun t => if t < k then min 14 (T (k - 1 - t) / 128 % 16) + 1 else 0 := by
  ext t; /-> t : ℕ  ⊢ digits (List.map action (entries T k)) t = if t < k then min 14 (T (k - 1 - t) / 128 % 16) + 1 else 0 -/ split <;> simp [digits, entries, action, *]

theorem counts_entries (T : Table) (k : ℕ) : counts (entries T k) = fun t => if t < k then T t % 128 else 1 := by
  ext t; /-> t : ℕ  ⊢ counts (entries T k) t = if t < k then T t % 128 else 1 -/ split <;> simp [counts, entries, *]

theorem prod_getD {M : Type} [CommMonoid M] (l : List M) {n : ℕ} (h : l.length ≤ n) : ∏ t ∈ range n, l.getD t 1 = l.prod := by
  induction l generalizing n <;> cases n <;> simp_all [prod_range_succ', mul_comm]

theorem gain_eq {v : List ℕ} {n : ℕ} (h : v.length ≤ 8 * n) :
    gain v = 100 ^ v.length / ∏ c ∈ range n, ((∏ k ∈ range 8, counts v (8 * c + k) : ℕ) : ℝ) := by
  have (n : ℕ) : ∏ c ∈ range n, ∏ k ∈ range 8, counts v (8 * c + k) = ∏ t ∈ range (8 * n), counts v t := by
    induction n; /-> h : v.length ≤ 8 * n  ⊢ ∏ c ∈ range 0, ∏ k ∈ range 8, counts v (8 * c + k) = ∏ t ∈ range (8 * 0), counts v t -/ rfl
    --> h : v.length ≤ 8 * n
    --> a✝ : ∏ c ∈ range n✝, ∏ k ∈ range 8, counts v (8 * c + k) = ∏ t ∈ range (8 * n✝), counts v t
    --> ⊢ ∏ c ∈ range (n✝ + 1), ∏ k ∈ range 8, counts v (8 * c + k) = ∏ t ∈ range (8 * (n✝ + 1)), counts v t
    rw [prod_range_succ, Nat.mul_succ, prod_range_add _ (8 * _)]; /-> ⊢ (∏ x ∈ range n✝, ∏ k ∈ range 8, counts v (8 * x + k)) * ∏ k ∈ range 8, counts v (8 * n✝ + k) = (∏ x ∈ range (8 * n✝), counts v x) * ∏ x ∈ range 8, counts v (8 * n✝ + x) -/ congr
  rw [← Nat.cast_prod, this, show ∏ t ∈ _, counts v t = _ from prod_getD _ (by simpa), List.map_reverse, List.prod_reverse, gain]
  --> ⊢ (List.map (fun x => ↑100 / ↑(x % 128)) v).prod = 100 ^ v.length / ↑(List.map (fun x => x % 128) v).prod
  clear h this
  induction v <;> simp_all [pow_succ', div_mul_div_comm]

theorem sum_digits (n t : ℕ) (l : Path) : ∑ k ∈ range n, digits l (t + k) * 16 ^ k = pack n (l.drop t) := by
  simp only [digits, ← List.getElem?_drop]
  --> ⊢ ∑ x ∈ range n, ((List.drop t l)[x]?.elim 0 fun x => ↑x + 1) * 16 ^ x = pack n (List.drop t l)
  generalize l.drop t = l
  --> l : List (Fin 15)  ⊢ ∑ x ∈ range n, (l[x]?.elim 0 fun x => ↑x + 1) * 16 ^ x = pack n l
  induction l generalizing n <;> cases n <;> simp [pack, sum_range_succ', pow_succ, ← mul_assoc, ← sum_mul, *]
  --> l : Path;  head✝ : Fin 15
  --> tail_ih✝ : ∀ (n : ℕ), ∑ x ∈ range n, (tail✝[x]?.elim 0 fun x => ↑x + 1) * 16 ^ x = pack n tail✝
  --> ⊢ pack n✝ tail✝ * 16 + (↑head✝ + 1) = ↑head✝ + 1 + 16 * pack n✝ tail✝
  ring

def letters (f : Table) (n : ℕ) : ℕ × ℕ := (∑ t ∈ range n, min 1 (f t % 4), ∑ t ∈ range n, min 1 (f t / 4))

/-- The last of `n` actions is the first after which both words are longer than `p`. -/
abbrev Enters (p : ℕ × ℕ) (n : ℕ) (f : Table) : Prop :=
  ¬(p.1 < (letters f (n - 1)).1 ∧ p.2 < (letters f (n - 1)).2) ∧
    p.1 < (letters f (n - 1)).1 + min 1 (f (n - 1) % 4) ∧ p.2 < (letters f (n - 1)).2 + min 1 (f (n - 1) / 4)

theorem Enters.unique {p} {l m : Path} (hl : Enters p l.length (digits l)) (hm : Enters p m.length (digits m)) (h : l <+: m) : l = m := by
  refine h.eq_of_length_le (not_lt.1 fun lt => hm.1 ?_)
  --> lt : List.length l < List.length m
  --> ⊢ p.1 < (letters (digits m) (List.length m - 1)).1 ∧ p.2 < (letters (digits m) (List.length m - 1)).2
  have pos : 0 < l.length := by cases l; simp [Enters, letters, digits] at hl; /-> head✝ : Fin 15;  tail✝ : List (Fin 15);  hl : Enters p (head✝ :: tail✝).length (digits (head✝ :: tail✝));  h : head✝ :: tail✝ <+: m;  lt : (head✝ :: tail✝).length < List.length m  ⊢ 0 < (head✝ :: tail✝).length -/ simp
  have (g : Table) : ∑ t ∈ range (l.length - 1), g (digits l t) + g (digits l (l.length - 1)) ≤ ∑ t ∈ range (m.length - 1), g (digits m t) := by
    rw [← sum_range_succ (g <| digits l ·), Nat.sub_add_cancel pos]
    --> ⊢ ∑ x ∈ range (List.length l), g (digits l x) ≤ ∑ t ∈ range (List.length m - 1), g (digits m t)
    refine le_of_eq_of_le (sum_congr rfl fun t ht => ?_) (sum_le_sum_of_subset (range_mono (by omega)))
    --> t : ℕ;  ht : t ∈ range (List.length l)  ⊢ g (digits l t) = g (digits m t)
    obtain ⟨_, rfl⟩ := h
    --> w✝ : List (Fin 15);  hm : Enters p (l ++ w✝).length (digits (l ++ w✝))
    --> lt : List.length l < (l ++ w✝).length  ⊢ g (digits l t) = g (digits (l ++ w✝) t)
    rw [digits, digits, List.getElem?_append_left (mem_range.1 ht)]
  exact hl.2.imp (·.trans_le <| this (min 1 <| · % 4)) (·.trans_le <| this (min 1 <| · / 4))

def compare (n : ℕ) (f g : Table) : ℕ := ∑ t ∈ range n, if f t = g t then if f t % 5 = 0 then 1 else 0 else 4294967296

theorem compare_lt {ω : List ℕ} {g : Table} (h : compare ω.length (ω.getD · 0) g < 4294967296) (z : ℝ) :
    Starts ω g ∧ z ^ ω.length * (4 * z) ^ compare ω.length (ω.getD · 0) g = (ω.map (weight z)).prod := by
  have : Starts ω g := fun t ht => by
    --> t : ℕ;  ht : t < ω.length  ⊢ ω.getD t 0 = g t
    by_contra e
    --> e : ¬ω.getD t 0 = g t  ⊢ False
    exact h.not_ge ((if_neg e).ge.trans (single_le_sum_of_canonicallyOrdered (f := fun t => ite (ω.getD t 0 = g t) _ _) (mem_range.2 ht)))
  refine ⟨this, ?_⟩
  --> ⊢ z ^ ω.length * (4 * z) ^ compare ω.length (fun x => ω.getD x 0) g = (List.map (weight z) ω).prod
  rw [compare, sum_congr rfl fun t ht => if_pos (this t (mem_range.1 ht))]
  --> ⊢ (z ^ ω.length * (4 * z) ^ ∑ t ∈ range ω.length, if ω.getD t 0 % 5 = 0 then 1 else 0) = (List.map (weight z) ω).prod
  clear h this
  induction ω with
  --> ⊢ (z ^ [].length * (4 * z) ^ ∑ t ∈ range [].length, if [].getD t 0 % 5 = 0 then 1 else 0) = (List.map (weight z) []).prod
  | nil => simp
  | cons a ω ih =>
    --> a : ℕ
    --> ih : (z ^ ω.length * (4 * z) ^ ∑ t ∈ range ω.length, if ω.getD t 0 % 5 = 0 then 1 else 0) = (List.map (weight z) ω).prod
    --> ⊢ (z ^ (a :: ω).length * (4 * z) ^ ∑ t ∈ range (a :: ω).length, if (a :: ω).getD t 0 % 5 = 0 then 1 else 0) = (List.map (weight z) (a :: ω)).prod
    simp only [List.length_cons, sum_range_succ', List.getD_cons_succ, List.getD_cons_zero, List.map_cons, List.prod_cons, ← ih, weight]
    --> ⊢ z ^ (ω.length + 1) * (4 * z) ^ ((∑ x ∈ range ω.length, if ω.getD x 0 % 5 = 0 then 1 else 0) + if a % 5 = 0 then 1 else 0) = (if a % 5 = 0 then 4 * z ^ 2 else z) * (z ^ ω.length * (4 * z) ^ ∑ x ∈ range ω.length, if ω.getD x 0 % 5 = 0 then 1 else 0)
    split <;> ring

structure Coder extends Model where
  (segment copies : Table)
  (alive xs ys : ℕ → Table → ℕ)
  (word count : Table → Table)
  (segments : ℕ) (pos : 0 < segments)
  leak : ℕ → Table → ℕ → ℕ → Table
  trace : Draw → Table → Table
  decoded : ℕ → Table → Table
  (newer older : ℕ → Table → ℕ → Table → ℕ)
  honest : ∀ a, #{u ∈ range segments | segment u = a} ≤ copies a
  word_eq : ∀ f c, word f c = ∑ k ∈ range 16, f (16 * c + k) * 16 ^ k
  count_eq : ∀ f c, count f c = ∏ k ∈ range 8, f (8 * c + k)
  trace_eq : ∀ e back i, trace e back i = pick (back (if i = 0 then 0 else trace e back (i - 1))) (randint e (i + 2) 100)

namespace Coder
variable (C : Coder) (W : ℕ)

theorem entries_succ (e back k) : entries (C.trace e back) (k + 1) =
    pick (back ((entries (C.trace e back) k).headD 0)) (randint e (k + 2) 100) :: entries (C.trace e back) k := by
  simp [entries, List.range_succ, C.trace_eq e back k]
  --> ⊢ pick (back (if k = 0 then 0 else C.trace e back (k - 1))) (randint e (k + 2) 100) = pick (back ((Option.map (C.trace e back) (List.range k).getLast?).getD 0)) (randint e (k + 2) 100)
  cases k <;> simp [List.range_succ]

theorem entries_dep (back k) : Dep (Set.Ico 2 (k + 2)) fun e => entries (C.trace e back) k := by
  induction k with
  --> ⊢ Dep (Set.Ico 2 (0 + 2)) fun e => entries (C.trace e back) 0
  | zero => exact .const []
  | succ k ih =>
    --> ih : Dep (Set.Ico 2 (k + 2)) fun e => entries (C.trace e back) k
    --> ⊢ Dep (Set.Ico 2 (k + 1 + 2)) fun e => entries (C.trace e back) (k + 1)
    exact ((ih.mono (by grind)).map₂ (dep_randint (j := k + 2) (by simp) (by simp : 0 < 100))
      fun v u => pick (back (v.headD 0)) u :: v).congr (C.entries_succ · back k)

def hit (l : Path) (v : List ℕ) : ℝ := if v.map action = l then gain v else 0

theorem gain_nonneg (v : List ℕ) : 0 ≤ gain v := List.prod_nonneg (List.forall_mem_map.2 fun _ _ => by positivity)

theorem hit_fair (back l) : FairOn (Set.Ico 2 (l.length + 2)) fun e => hit l (entries (C.trace e back) l.length) := by
  induction l with
  --> ⊢ FairOn (Set.Ico 2 ([].length + 2)) fun e => hit [] (entries (C.trace e back) [].length)
  | nil => exact ⟨.const 1, fun _ => zero_le_one, (E_const 1).le⟩
  | cons a l ih =>
    --> a : Fin 15;  l : List (Fin 15)
    --> ih : FairOn (Set.Ico 2 (l.length + 2)) fun e => hit l (entries (C.trace e back) l.length)
    --> ⊢ FairOn (Set.Ico 2 ((a :: l).length + 2)) fun e => hit (a :: l) (entries (C.trace e back) (a :: l).length)
    convert ih.bind (K := Set.Ico 2 (l.length + 1 + 2)) (C.entries_dep back _) (fun v => fair_randint (l.length + 2) (by simp : 0 < 100)
      (fun u => action (pick (back (v.headD 0)) u) = a) (pick (back (v.headD 0)) · % 128) fun u _ e => e ▸ pick_honest ..) (by grind) using 2
    --> ⊢ (a :: l).length + 2 = l.length + 1 + 2
    · rfl
    --> x✝ : Draw
    --> ⊢ hit (a :: l) (entries (C.trace x✝ back) (a :: l).length) = hit l (entries (C.trace x✝ back) l.length) * if action (pick (back ((entries (C.trace x✝ back) l.length).headD 0)) (randint x✝ (l.length + 2) 100)) = a then ↑100 / ↑(pick (back ((entries (C.trace x✝ back) l.length).headD 0)) (randint x✝ (l.length + 2) 100) % 128) else 0
    simp only [List.length_cons, entries_succ, hit, gain, List.map_cons, List.prod_cons, List.cons.injEq, ← ite_zero_mul_ite_zero]
    exact mul_comm ..

def size (T : Table) : ℕ := min (16 * W) (C.alive W fun t => if t < 16 * W then T t else 0)

def traced (back : Table) (e : Draw) : List ℕ := entries (C.trace e back) (C.size W (C.trace e back))

theorem traced_dep (back) : Dep (Set.Ici 2) (C.traced W back) := by
  have (k : ℕ) := (C.entries_dep back k).mono Set.Ico_subset_Ici_self
  --> this : ∀ (k : ℕ), Dep (Set.Ici 2) fun e => entries (C.trace e back) k
  exact ((((this (16 * W)).map fun v t => v.reverse.getD t 0).congr (Y := fun e t => if t < 16 * W then C.trace e back t else 0)
    (by grind [entries]) |>.map (C.alive W)).map (min _)).bind (fun k e => entries (C.trace e back) k) fun _ => this _

theorem traced_fair (back l) : FairOn (Set.Ici 2) (hit l <| C.traced W back ·) := by
  have h := C.hit_fair back l
  --> h : FairOn (Set.Ico 2 (List.length l + 2)) fun e => hit l (entries (C.trace e back) (List.length l))
  have dep := (C.traced_dep W back).map (hit l)
  --> dep : Dep (Set.Ici 2) fun d => hit l (C.traced W back d)
  refine ⟨dep, fun _ => ite_nonneg (gain_nonneg _) le_rfl, (E_mono dep h.dep fun e => ?_).trans h.mean⟩
  --> e : Draw  ⊢ hit l (C.traced W back e) ≤ hit l (entries (C.trace e back) (List.length l))
  by_cases eq : (C.traced W back e).map action = l
  --> eq : List.map action (C.traced W back e) = l
  · simp [← eq, traced, entries]
  --> eq : ¬List.map action (C.traced W back e) = l
  · exact (if_neg eq).trans_le (h.nonneg e)

def encode (ω : List ℕ) (e : Draw) : ℕ × ℕ × List ℕ :=
  let a := C.segment (randint e 0 C.segments)
  let b := randint e 1 (3 ^ (a / 1152921504606846976))
  (a, b, C.traced W (C.leak ω.length (ω.getD · 0) a b) e)

def refund (a' b' a b : ℕ) (g : ℝ) : ℝ :=
  (if a = a' then C.segments / C.copies a else 0 : ℝ) * ((if b = b' then (3 ^ (a / 1152921504606846976) : ℕ) / (1 : ℕ) else 0 : ℝ) * g)

theorem encode_dep (ω) : Dep Set.univ (C.encode W ω) :=
  ((dep_randint (Set.mem_univ 0) C.pos).map C.segment).bind
    (fun a e => let b := randint e 1 (3 ^ (a / _)); (a, b, C.traced W (C.leak _ _ a b) e)) fun _ =>
      Dep.rand (Set.mem_univ 1) (by positivity) (fun b e => (_, b, C.traced W (C.leak _ _ _ b) e)) fun _ _ => (C.traced_dep ..).univ.map (_, _, ·)

theorem encode_fair (ω l a' b') : FairOn Set.univ fun e => let y := C.encode W ω e; C.refund a' b' y.1 y.2.1 (hit l y.2.2) :=
  have pos (a : ℕ) : 0 < 3 ^ (a / 1152921504606846976) := by positivity
  ((fair_randint 0 C.pos (C.segment · = a') (C.copies <| C.segment ·) fun _ _ e => e ▸ C.honest _).bind (K := Set.univ)
    ((dep_randint (Set.mem_singleton 0) C.pos).map C.segment) (fun a => (fair_randint 1 (pos a) (· = b') (fun _ => 1) (by grind [card_le_one])).bind
      (K := Set.Ici 1) (dep_randint (Set.mem_singleton 1) (pos a)) (fun b => C.traced_fair W (C.leak ω.length (ω.getD · 0) a b) l) (by simp)) (by simp) :)

def ratio (z : ℝ) (n : ℕ) (own : Table) (a b k : ℕ) (forced count : Table) (s : Table × ℝ) : ℝ :=
  let m := compare n own (C.decoded W s.1)
  if n = 0 then 1 else
  if (if m < 4294967296 ∧ a = C.newer n own k forced ∧ b = C.older n own k forced ∧ Enters (C.xs n own, C.ys n own) k forced then 1 else 0) = 0 then 0 else
  s.2 / ((∏ c ∈ range (2 * W), (count c : ℝ)) / 100 ^ k) / (C.copies a / C.segments / (3 ^ (a / 1152921504606846976) : ℕ)) / (z ^ n * (4 * z) ^ m)

def block (z : ℝ) (n : ℕ) (own : Table) (e f : Draw) : ℝ :=
  let a := C.segment (randint e 0 C.segments)
  let b := randint e 1 (3 ^ (a / 1152921504606846976))
  let T := C.trace e (C.leak n own a b)
  let k := C.size W T
  let forced t := if t < k then min 14 (T (k - 1 - t) / 128 % 16) + 1 else 0
  C.ratio W z n own a b k forced (C.count fun t => if t < k then T t % 128 else 1) (C.run W k (C.word forced) f)

def bet (z : ℝ) (k : ℕ) (ω : List ℕ) (d : Draw) : ℝ :=
  C.block (if ω.length = 0 then 0 else W) z ω.length (ω.getD · 0) (part d (2 * k + 1)) (part d (2 * k + 2))

theorem fair {z X} (hz : 0 < z) (h : Sample z X) (k : ℕ) : (∀ ω, Dep Set.univ (C.bet W z k ω)) ∧ Fair fun d => C.bet W z k (X (part d 0)) d := by
  let path (y : ℕ × ℕ × List ℕ) := y.2.2.map action
  obtain ⟨dep, code⟩ := C.run_code (α := List ℕ) W
  --> dep : ∀ (l : Path), Dep Set.univ ((fun l => C.run W (List.length l) fun c => pack 16 (List.drop (16 * c) l)) l)
  --> code : ∀ (S : Finset (List ℕ)) (F : Table → List ℕ → Path → ℝ), (∀ (s : Table), Code S (F s)) → Code S fun ω l => E fun d => ((fun l => C.run W (List.length l) fun c => pack 16 (List.drop (16 * c) l)) l d).2 * F ((fun l => C.run W (List.length l) fun c => pack 16 (List.drop (16 * c) l)) l d).1 ω (List.drop (16 * (W + 1)) l)
  have word_eq (l) : C.word (digits l) = fun c => pack 16 (l.drop (16 * c)) := by ext; /-> ⊢ C.word (digits l) x✝ = pack 16 (List.drop (16 * x✝) l) -/ rw [C.word_eq, sum_digits]
  have nonneg (n own a b k forced count s) (h : 0 ≤ s.2) : 0 ≤ C.ratio W z n own a b k forced count s := by
    simp only [ratio]; /-> ⊢ 0 ≤ if n = 0 then 1 else if (if compare n own (C.decoded W s.1) < 4294967296 ∧ a = C.newer n own k forced ∧ b = C.older n own k forced ∧ Enters (C.xs n own, C.ys n own) k forced then 1 else 0) = 0 then 0 else s.2 / ((∏ c ∈ range (2 * W), ↑(count c)) / 100 ^ k) / (↑(C.copies a) / ↑C.segments / ↑(3 ^ (a / 1152921504606846976))) / (z ^ n * (4 * z) ^ compare n own (C.decoded W s.1)) -/ positivity
  refine Eq.subst (motive := fun F : List ℕ → Draw → ℝ => (∀ ω, Dep Set.univ (F ω)) ∧ Fair fun d => F (X (part d 0)) d)
    (funext₂ fun ω d => ?eq) (h.fair hz (C.encode_dep W) dep path
    (fun ω y => C.refund (C.newer ω.length (ω.getD · 0) (path y).length (digits (path y)))
      (C.older ω.length (ω.getD · 0) (path y).length (digits (path y))) y.1 y.2.1 (gain y.2.2)) (fun ω l => ?_)
    (fun l s => s.2 * if l.drop (16 * (W + 1)) = [] then 1 else 0) (C.decoded W ·.1) (fun S φ h0 h1 => ?_)
    (fun ω l => Enters (C.xs ω.length (ω.getD · 0), C.ys ω.length (ω.getD · 0)) l.length (digits l)) (fun _ _ _ => Enters.unique)
    (fun ω y s => C.ratio W z ω.length (ω.getD · 0) y.1 y.2.1 (path y).length (digits (path y)) (C.count (counts y.2.2)) s)
    (fun _ _ _ => nonneg (h := C.run_nonneg ..) ..) (fun _ _ => rfl) (fun ω hω e f => ?_) (i := 2 * k + 1) (j := 2 * k + 2) (by simp) (by simp))
  --> ω : List ℕ;  d : Draw
  --> ⊢ (have y := C.encode W ω (part d (2 * k + 1)); C.ratio W z ω.length (fun x => ω.getD x 0) y.1 y.2.1 (path y).length (digits (path y)) (C.count (counts y.2.2)) (C.run W (path y).length (fun c => pack 16 (List.drop (16 * c) (path y))) (part d (2 * k + 2)))) = C.bet W z k ω d
  case eq =>
    have len (T k) : (entries T k).length = k := by simp [entries]
    by_cases nil : ω.length = 0
    --> nil : ω.length = 0
    · simp [nil, bet, block, ratio]
    --> nil : ¬ω.length = 0
    simp only [← word_eq, path, encode, traced, digits_entries, counts_entries, List.length_map, len, if_neg nil, bet, block]
  --> ω : List ℕ;  l : Path
  --> ⊢ FairOn Set.univ fun e => if path (C.encode W ω e) = l then C.refund (C.newer ω.length (fun x => ω.getD x 0) (path (C.encode W ω e)).length (digits (path (C.encode W ω e)))) (C.older ω.length (fun x => ω.getD x 0) (path (C.encode W ω e)).length (digits (path (C.encode W ω e)))) (C.encode W ω e).1 (C.encode W ω e).2.1 (gain (C.encode W ω e).2.2) else 0
  · convert C.encode_fair W ω l (C.newer ω.length (ω.getD · 0) l.length (digits l)) (C.older ω.length (ω.getD · 0) l.length (digits l)) using 2
    --> x✝ : Draw  ⊢ (long)
    simp only [hit, path]
    split <;> simp [refund, *]
  --> S : Finset (List ℕ);  φ : List ℕ → (ℕ → ℕ) → ℝ;  h0 : 0 ≤ φ;  h1 : ∀ (f : ℕ → ℕ), ∑ ω ∈ S, φ ω f ≤ 1
  --> ⊢ Code S fun ω l => E fun f => ((C.run W (List.length l) (fun c => pack 16 (List.drop (16 * c) l)) f).2 * if List.drop (16 * (W + 1)) l = [] then 1 else 0) * φ ω (C.decoded W (C.run W (List.length l) (fun c => pack 16 (List.drop (16 * c) l)) f).1)
  · convert code S _ fun s => .nil (h0 · (C.decoded W s)) (h1 _) using 4
    --> x✝¹ : List ℕ;  x✝ : Path  ⊢ (long)
    split <;> simp
  --> ω : List ℕ;  hω : ω ≠ [];  e f : Draw  ⊢ (long)
  · have len : (C.encode W ω e).2.2.length ≤ 8 * (2 * W) := by simp [encode, traced, entries, size, ← mul_assoc]
    generalize C.encode W ω e = y at len
    --> y : ℕ × ℕ × List ℕ;  len : y.2.2.length ≤ 8 * (2 * W)  ⊢ (long)
    have := gain_nonneg y.2.2
    --> this : 0 ≤ gain y.2.2  ⊢ (long)
    have := weight_pos hz ω
    --> this : 0 < (List.map (weight z) ω).prod  ⊢ (long)
    simp only [ratio, List.length_eq_zero_iff, hω, if_false, ite_eq_right_iff, one_ne_zero, imp_false, ite_not, ne_eq, not_false_eq_true, true_and]
    generalize hs : C.run _ _ _ f = s
    --> s : Table × ℝ;  hs : C.run W (path y).length (fun c => pack 16 (List.drop (16 * c) (path y))) f = s
    --> ⊢ (long)
    have : 0 ≤ s.2 := hs ▸ C.run_nonneg ..
    refine iteInduction (motive := (· ≤ _)) (fun ⟨hm, ha, hb, hs⟩ => ?_) fun _ => by unfold refund; /-> x✝ : ¬(compare ω.length (fun x => ω.getD x 0) (C.decoded W s.1) < 4294967296 ∧ y.1 = C.newer ω.length (fun x => ω.getD x 0) (path y).length (digits (path y)) ∧ y.2.1 = C.older ω.length (fun x => ω.getD x 0) (path y).length (digits (path y)) ∧ Enters (C.xs ω.length fun x => ω.getD x 0, C.ys ω.length fun x => ω.getD x 0) (path y).length (digits (path y)))  ⊢ (long) -/ positivity
    --> x✝ : compare ω.length (fun x => ω.getD x 0) (C.decoded W s.1) < 4294967296 ∧ y.1 = C.newer ω.length (fun x => ω.getD x 0) (path y).length (digits (path y)) ∧ y.2.1 = C.older ω.length (fun x => ω.getD x 0) (path y).length (digits (path y)) ∧ Enters (C.xs ω.length fun x => ω.getD x 0, C.ys ω.length fun x => ω.getD x 0) (path y).length (digits (path y))
    --> hm : compare ω.length (fun x => ω.getD x 0) (C.decoded W s.1) < 4294967296
    --> ha : y.1 = C.newer ω.length (fun x => ω.getD x 0) (path y).length (digits (path y))
    --> hb : y.2.1 = C.older ω.length (fun x => ω.getD x 0) (path y).length (digits (path y))
    --> hs : Enters (C.xs ω.length fun x => ω.getD x 0, C.ys ω.length fun x => ω.getD x 0) (path y).length (digits (path y))
    --> ⊢ (long)
    grw [(compare_lt hm z).2, if_pos (compare_lt hm z).1, if_pos hs, refund, if_pos ha, if_pos hb, if_pos (by simp [path]; omega), gain_eq len]
    --> ⊢ s.2 / ((∏ c ∈ range (2 * W), ↑(C.count (counts y.2.2) c)) / 100 ^ (path y).length) / (↑(C.copies y.1) / ↑C.segments / ↑(3 ^ (y.1 / 1152921504606846976))) / (List.map (weight z) ω).prod ≤ (List.map (weight z) ω).prod⁻¹ * (↑C.segments / ↑(C.copies y.1) * (↑(3 ^ (y.1 / 1152921504606846976)) / ↑1 * (100 ^ y.2.2.length / ∏ c ∈ range (2 * W), ↑(∏ k ∈ range 8, counts y.2.2 (8 * c + k)))) * (1 * (s.2 * 1 * 1)))
    simp only [C.count_eq, path, List.length_map, div_eq_mul_inv, mul_inv, inv_inv]
    exact le_of_eq (by ring)

theorem rehearsed {z : ℝ} (hz : 0 < z) {steps : Draw → ℕ} {tie : Draw → Table} (h : Sample z fun d => (List.range (steps d)).map (tie d))
    {ratio : ℕ → Table → ℕ → ℕ → Draw → Draw → ℝ}
    (hr : ∀ n tie s W e f, ratio n tie s W e f = C.block W z (n - s) (fun t => if t < n - s then tie (s + t) else 0) e f)
    (W before short tries slots : ℕ) [NeZero tries] [NeZero slots] (winner : (Fin tries → ℝ) → Table) : Fair fun d =>
      let e := part d 0
      let n := steps (part e 0)
      let run (s W k : ℕ) := ratio n (tie (part e 0)) s (if n - s = 0 then 0 else W) (part e (2 * k + 1)) (part e (2 * k + 2))
      let w u := winner (run (n - before) short ·) u % tries
      let k := w (randint d 1 slots)
      run 0 W k * (slots / (∑ u ∈ range slots, if w u = k then 1 else 0 : ℕ)) / tries := by
  have own (n s) (tie : Table) : ((((List.range n).map tie).drop s).getD · 0) = fun t => if t < n - s then tie (s + t) else 0 := by grind
  have dep (ω : List ℕ) := Dep.sum univ fun (k : Fin tries) _ => ((C.fair short hz h k).1 (ω.drop (ω.length - before))).map (Pi.single (M := fun _ => ℝ) k)
  --> dep : ∀ (ω : List ℕ), Dep Set.univ fun d => ∑ i, Pi.single i (C.bet short z (↑i) (List.drop (ω.length - before) ω) d)
  simp only [univ_sum_single] at dep
  --> dep : ∀ (ω : List ℕ), Dep Set.univ fun d i => C.bet short z (↑i) (List.drop (ω.length - before) ω) d
  refine (fair_choice ((h.dep.inPart (Set.mem_univ 0)).bind (fun ω d (k : Fin tries) => C.bet short z k (ω.drop (ω.length - before)) d)
    fun _ => dep _) (fun k => (C.fair W hz h k).2) (winner · · % tries) (fun _ _ => Nat.mod_lt _ (NeZero.pos _)) (NeZero.pos slots)).congr fun d => ?_
  --> d : Draw  ⊢ (long)
  have all := (own · 0)
  --> all : ∀ (x : ℕ) (tie : Table), (fun x_1 => (List.drop 0 (List.map tie (List.range x))).getD x_1 0) = fun t => if t < x - 0 then tie (0 + t) else 0
  --> ⊢ (long)
  simp only [List.drop_zero] at all
  --> all : ∀ (x : ℕ) (tie : Table), (fun x_1 => (List.map tie (List.range x)).getD x_1 0) = …  ⊢ (long)
  simp only [hr, bet, own, all, List.length_drop, List.length_map, List.length_range, Nat.sub_zero]

end Coder
end
end Kraft

end

section -- Kraft.Game


namespace Kraft
open Prob Chance Finset

theorem game {bet : Draw → ℕ → ℝ} (h : ∀ n, Fair (bet · n)) {play : ℕ → Draw → ℝ → ℝ} (size : ℝ → ℕ → ℕ)
    (hp : ∀ k d w, play k d w = if k = 0 ∨ 1000000000 ≤ w then w else
      play (k - 1) d (w * ∏ i ∈ range 64, bet (part (part d k) i) (size w i))) (K : ℕ) :
    law.real {d | ((randint d 0 1000000000 + 1 : ℕ) : ℝ) ≤ play K d 1 ∧ True} ≤ 1 / 10 ^ 9 := by
  simp only [and_true]
  --> ⊢ law.real {d | ↑(randint d 0 1000000000 + 1) ≤ play K d 1} ≤ 1 / 10 ^ 9
  refine betting (fun d k => play k d) (fun d w => by simp [hp 0]) (fun k w _ => ?_) K
  --> k : ℕ;  w : ℝ;  x✝ : 0 ≤ w
  --> ⊢ (∀ (d : Draw), play (k + 1) d w = w) ∨ ∃ f, Fair f ∧ ∀ (d : Draw), play (k + 1) d w = play k d (w * f (part d (k + 1)))
  simp only [hp (k + 1)]
  --> ⊢ (∀ (d : Draw), (if k + 1 = 0 ∨ 1000000000 ≤ w then w else play (k + 1 - 1) d (w * ∏ i ∈ range 64, bet (part (part d (k + 1)) i) (size w i))) = w) ∨ ∃ f, Fair f ∧ ∀ (d : Draw), (if k + 1 = 0 ∨ 1000000000 ≤ w then w else play (k + 1 - 1) d (w * ∏ i ∈ range 64, bet (part (part d (k + 1)) i) (size w i))) = play k d (w * f (part d (k + 1)))
  by_cases done : 1000000000 ≤ w
  --> done : 1000000000 ≤ w
  · simp [done]
  --> done : ¬1000000000 ≤ w
  · exact .inr ⟨_, .prod (m := 64) fun i _ => h (size w i), by simp [done]⟩

def advance (cross holes : ℕ → ℕ → ℕ → ℕ → ℕ) (a : ℕ) (s : Table) (j : ℕ) : ℕ :=
  let sa := cross (a / 4) (s 5) (s 3) (s 1)
  let sb := cross (a % 4) (s 4) (s 2) (s 0)
  let plane (c x : ℕ) := if x = 0 then s j else s j / 2 + (if x = c then 1 else 0) * 4611686018427387904
  [plane 3 (a / 4), plane 3 (a % 4), plane 2 (a / 4), plane 2 (a % 4), holes (a / 4) (a % 4) sb sa, holes (a % 4) (a / 4) sa sb].getD j 0

open Lean Meta Elab

partial def extract (name : Name) (cut : Array Name) (xs : Array Expr) (e : Expr) : MetaM Expr := do
  let bind (x : Name) (t b : Expr) := withLocalDeclD x t fun y => extract name cut (if cut.contains x then xs.push y else xs) (b.instantiate1 y)
  match e with
  | .lam x t b _ | .forallE x t b _ => bind x t b
  | .letE x t v b _ => if x == name then mkLambdaFVars xs v else if cut.contains x then bind x t b else extract name cut xs (b.instantiate1 v)
  | .mdata _ e | .app _ e => extract name cut xs e
  | _ => throwError "no local definition {name}"

/-- `inner% f x a b …` is the local definition `x` in the definition or equation `f`, as a function of the earlier names `a b …`. -/
elab "inner% " f:ident x:ident cut:(colGt ident)* : term => do
  let info ← getConstInfo (← realizeGlobalConstNoOverload f)
  extract x.getId (cut.map (·.getId)) #[] (if info.isDefinition then info.value! else info.type)

end Kraft

end

section -- Exact.Proof




/-! The program of sampler.py. A generator copies this file and changes the first line. -/

namespace Exact
noncomputable section
open Numerics Prob Chance Finset
attribute [-simp] Nat.reducePow
attribute [local irreducible] Scross Spush Sdead Scell Sturn Smove Sadvance Snext Scost Sworth Srest Sodds Srep Scount Ssound Scalm
  Sbudget Saccept Stry Splus Sminus Sbase Smood Swindow randint Slow Shigh

variable {α : Type} {a b : Arm} {s : Arms} {f : Cell → Bool} {c own k r n t i y id mood : ℕ} {d : Draw} {l l' u : List ℕ}

/-! ### Words and arms -/

def wide (c : ℕ) (a : Arm) : ℕ := bits Prod.snd 63 (cross c a) + 2 ^ 63 * (carry c a).toNat

theorem wide_parts : wide c a / 2 ^ 63 = (carry c a).toNat ∧ wide c a % 2 ^ 63 = bits Prod.snd 63 (cross c a) :=
  (Nat.div_mod_unique (by simp)).2 ⟨rfl, bits_lt⟩

theorem cross_eq (hc : c < 4) (n : ℕ) :
    Scross c (bits Prod.snd 63 a) (bits (has 1) 63 a) (bits (has 2) 63 a) (carry c ((a.drop 63).take n)).toNat = wide c (a.take (63 + n)) := by
  simp only [← bits_take (a := a) (Nat.le_add_right 63 n), List.take_drop]
  --> ⊢ Scross c (bits Prod.snd 63 (List.take (63 + n) a)) (bits (has 1) 63 (List.take (63 + n) a)) (bits (has 2) 63 (List.take (63 + n) a)) (carry c (List.drop 63 (List.take (63 + n) a))).toNat = wide c (List.take (63 + n) a)
  generalize a.take _ = a
  --> a : List Cell
  --> ⊢ Scross c (bits Prod.snd 63 a) (bits (has 1) 63 a) (bits (has 2) 63 a) (carry c (List.drop 63 a)).toNat = wide c a
  obtain rfl | ne := eq_or_ne c 0
  --> hc : 0 < 4
  --> ⊢ Scross 0 (bits Prod.snd 63 a) (bits (has 1) 63 a) (bits (has 2) 63 a) (carry 0 (List.drop 63 a)).toNat = wide 0 a
  · simp [E.Scross, wide, cross_zero]
  --> ne : c ≠ 0
  have lt := @bits_lt a Prod.snd 63
  --> lt : bits Prod.snd 63 a < 2 ^ 63
  have mask (m : ℕ) (e : m = bits (has 1) 63 a * (c % 2) + bits (has 2) 63 a * (c / 2 % 2)) :
      (bits Prod.snd 63 a &&& if c = 3 then 18446744073709551615 - m else m) = bits Prod.snd 63 a &&& bits (has c) 63 a := by
    rw [← Nat.mod_eq_of_lt (Nat.and_le_left.trans_lt lt), Nat.and_mod_two_pow, Nat.mod_eq_of_lt lt]
    --> ⊢ bits Prod.snd 63 a &&& (if c = 3 then 18446744073709551615 - m else m) % 2 ^ 63 = …
    have := @bits_letters a 63
    --> this : bits (has 1) 63 a + bits (has 2) 63 a + bits (has 3) 63 a + 1 = 2 ^ 63 ∧ bits (has 0) 63 a = 0
    congr 1
    --> ⊢ (if c = 3 then 18446744073709551615 - m else m) % 2 ^ 63 = bits (has c) 63 a
    split <;> interval_cases c <;> omega
  have plus {x y : ℕ} : x + y < 2 ^ 64 → Splus x y = x + y := by unfold Splus; /-> ⊢ x + y < 2 ^ 64 → zBadd x y = x + y -/ exact E.zadd ∘ .inr
  have minus (x y : ℕ) : Sminus x (x &&& y) = x - (x &&& y) := by rw [Sminus, E.zsub, if_neg Nat.and_le_left.not_gt]
  have := @bits_letters a 63
  --> this : bits (has 1) 63 a + bits (has 2) 63 a + bits (has 3) 63 a + 1 = 2 ^ 63 ∧ bits (has 0) 63 a = 0
  have := @Nat.and_le_left (bits Prod.snd 63 a) (bits (has c) 63 a)
  --> this : bits Prod.snd 63 a &&& bits (has c) 63 a ≤ bits Prod.snd 63 a
  have := (carry c (a.drop 63)).toNat_le
  --> this : (carry c (List.drop 63 a)).toNat ≤ 1
  simp only [E.Scross, if_neg ne, mask (Splus (_ * (c % 2)) _) (plus (by interval_cases c <;> omega)), minus]
  --> ⊢ Splus (Splus (bits Prod.snd 63 a) (bits Prod.snd 63 a &&& bits (has c) 63 a)) (carry c (List.drop 63 a)).toNat ||| bits Prod.snd 63 a - (bits Prod.snd 63 a &&& bits (has c) 63 a) = wide c a
  rewrite [@plus (bits ..) _ (by omega), plus (by omega)]
  --> ⊢ bits Prod.snd 63 a + … + (carry c (List.drop 63 a)).toNat ||| … = wide c a
  simp only [wide, ← (@bits_cross a 63 c).1, ← (@bits_cross a 63 c).2, Bits.crossV, Bits.crossU]
  --> ⊢ … = ((bits Prod.snd 63 a + (bits Prod.snd 63 a &&& bits (has c) 63 a) + (carry c (List.drop 63 a)).toNat) % 2 ^ 63 ||| bits Prod.snd 63 a - (bits Prod.snd 63 a &&& bits (has c) 63 a)) + 2 ^ 63 * ((bits Prod.snd 63 a + (bits Prod.snd 63 a &&& bits (has c) 63 a) + (carry c (List.drop 63 a)).toNat) / 2 ^ 63)
  refine (Nat.mod_add_div _ (2 ^ 63)).symm.trans ?_
  --> ⊢ (… ||| …) % 2 ^ 63 + 2 ^ 63 * ((… + (carry c (List.drop 63 a)).toNat ||| …) / 2 ^ 63) = (… % 2 ^ 63 ||| bits Prod.snd 63 a - (bits Prod.snd 63 a &&& bits (has c) 63 a)) + 2 ^ 63 * ((bits Prod.snd 63 a + (bits Prod.snd 63 a &&& bits (has c) 63 a) + (carry c (List.drop 63 a)).toNat) / 2 ^ 63)
  rw [Nat.or_mod_two_pow, Nat.or_div_two_pow, Nat.mod_eq_of_lt (Nat.sub_lt_of_lt lt), Nat.div_eq_of_lt (Nat.sub_lt_of_lt lt), Nat.or_zero]

theorem cross_zero_eq (hc : c < 4) : Scross c (bits Prod.snd 63 a) (bits (has 1) 63 a) (bits (has 2) 63 a) 0 = wide c (a.take 63) :=
  cross_eq hc 0

theorem dead_eq : 0 < Sdead k (wide (k / 4) a) (wide (k % 4) b) ↔ Dead (a, b) k := by
  have : wide (k / 4) a / 2 ^ 62 = (front (cross (k / 4) a)).2.toNat + 2 * (carry (k / 4) a).toNat := by
    have := @bits_lt (cross (k / 4) a).tail Prod.snd 62
    --> this : bits Prod.snd 62 (List.tail (cross (k / 4) a)) < 2 ^ 62
    rw [wide, bits]; /-> ⊢ (bits Prod.snd 62 (List.tail (cross (k / 4) a)) + 2 ^ 62 * (front (cross (k / 4) a)).2.toNat + 2 ^ 63 * (carry (k / 4) a).toNat) / 2 ^ 62 = … -/ omega
  simp only [E.Sdead, wide_parts, this, Dead]
  --> ⊢ 0 < (carry (k / 4) a).toNat + (carry (k % 4) b).toNat + ((front (cross (k / 4) a)).2.toNat + 2 * (carry (k / 4) a).toNat) * (1 - k % 4) ↔ carry (k / 4) a = true ∨ carry (k % 4) b = true ∨ k % 4 = 0 ∧ (front (cross (k / 4) a)).2 = true
  cases carry _ a <;> cases carry _ b <;> cases (front _).2 <;> simp

theorem push_eq : bits f 63 (op own c a) = Spush own (bits f 63 (cross c a)) (f (cell own c)).toNat ∧
    bits f 63 ((op own c a).drop 63) = Spush own (bits f 63 (cross c (a.drop 63))) (bits f 63 (cross c a) % 2) := by
  simp only [op, E.Spush, ← drop_cross]
  --> ⊢ (bits f 63 (if own = 0 then cross c a else cell own c :: cross c a) = if own = 0 then bits f 63 (cross c a) else bits f 63 (cross c a) / 2 + (f (cell own c)).toNat * 2 ^ 62) ∧ bits f 63 (List.drop 63 (if own = 0 then cross c a else cell own c :: cross c a)) = if own = 0 then bits f 63 (List.drop 63 (cross c a)) else bits f 63 (List.drop 63 (cross c a)) / 2 + bits f 63 (cross c a) % 2 * 2 ^ 62
  split
  --> h✝ : own = 0  ⊢ bits f 63 (cross c a) = bits f 63 (cross c a) ∧ … = …
  exacts [⟨rfl, rfl⟩, ⟨bits_cons _, bits_drop (m := 62) (a := cross c a)⟩]

theorem cell_bits : (cell own c).2.toNat = (if c = 0 then 1 else 0) ∧
    (has 1 (cell own c)).toNat = (if own = 1 then 1 else 0) ∧ (has 2 (cell own c)).toNat = if own = 2 then 1 else 0 := by
  unfold cell has
  --> ⊢ ((if own = 1 then 0 else if own = 2 then 1 else 2, c == 0).2.toNat = if c = 0 then 1 else 0) ∧ ((↑(if own = 1 then 0 else if own = 2 then 1 else 2, c == 0).1 + 1 == 1).toNat = if own = 1 then 1 else 0) ∧ (↑(if own = 1 then 0 else if own = 2 then 1 else 2, c == 0).1 + 1 == 2).toNat = if own = 2 then 1 else 0
  split_ifs <;> simp_all

def limb (F : ℕ → ℕ → ℕ → α) (a : Arm) : α := F (bits Prod.snd 63 a) (bits (has 1) 63 a) (bits (has 2) 63 a)

def near (F : ℕ → ℕ → ℕ → ℕ → ℕ → ℕ → α) (s : Arms) : α := limb (limb F s.1) s.2

def queue (F : ℕ → ℕ → ℕ → ℕ → ℕ → ℕ → ℕ → ℕ → ℕ → ℕ → ℕ → ℕ → ℕ → ℕ → ℕ → ℕ → ℕ → ℕ → ℕ → ℕ → ℕ → ℕ → ℕ → ℕ → ℕ → ℕ → ℕ → ℕ → ℕ → ℕ → ℕ → ℕ → ℕ)
    (D : ℕ → ℕ) : ℕ := F (D 0) (D 1) (D 2) (D 3) (D 4) (D 5) (D 6) (D 7) (D 8) (D 9) (D 10) (D 11) (D 12) (D 13) (D 14) (D 15)
  (D 16) (D 17) (D 18) (D 19) (D 20) (D 21) (D 22) (D 23) (D 24) (D 25) (D 26) (D 27) (D 28) (D 29) (D 30) (D 31)

def scanner (n : ℕ) (d : Draw) (i y : ℕ) (s : Arms) : (ℕ → ℕ) → ℕ :=
  queue (near (near (Sscan n d i y) (s.1, s.1.drop 63)) (s.2, s.2.drop 63))

theorem letters_lt : k % 4 < 4 ∧ k % 16 / 4 < 4 := by omega

macro "planes" loc:(Lean.Parser.Tactic.location)? : tactic => `(tactic|
  simp -implicitDefEqProofs only [near, limb, after, cut, cross_zero_eq, cross_eq, letters_lt, dead_eq, wide_parts, push_eq, cell_bits,
    bits_has, List.drop_take, bits_take, Nat.reduceAdd, Nat.reduceSub, Nat.reduceLeDiff] $[$loc]?)

-- Lean would unfold the arithmetic in these, in unary.
irreducible_def even : ℕ := 31232
irreducible_def coarse : ℕ := 2 ^ 14
irreducible_def fine : ℕ := 2 ^ 50
irreducible_def cost (r : ℕ) : ℕ := Scost r
irreducible_def worth (r : ℕ) : ℕ := Sworth r
irreducible_def capital (mood : ℕ) : ℕ := Sbudget mood
irreducible_def next (r k : ℕ) : ℕ := Snext r k % 2 ^ 18
irreducible_def count (r k : ℕ) : ℕ := Scount r k * 2 ^ 46 + Srest r k
irreducible_def move (r x z : ℕ) : ℕ := if x < 16368 then Smove r x else Sfine 15 r z

abbrev Halt (mood n b r : ℕ) (s : Arms) : Prop :=
  b < 512 ∨ n ≤ 15360 ∧ (n = 1 ∨ b + 2 * n < 31234) ∨ near (Scalm mood n b) s = 1 ∧ 0 < cost r

theorem attempt_eq {b : ℕ} : near (Sattempt n d mood i y b) s =
    if n = 0 then 0 else if y % 16 = 0 ∨ Dead (cut 63 63 s) (y % 16) then 0
    else if Halt mood n b (y / 16 % 2 ^ 18) (after (cut 63 63 s) (y % 16)) then Saccept d i y b
    else near (Sattempt (n - 1) d mood (i + 1) (Sadvance d i y) (b - cost (Sadvance d i y / 16 % 2 ^ 18) + 2)) (after (cut 63 63 s) (y % 16)) := by
  refine (E.Sattempt ..).trans ?_
  simp only [Halt, ← cost_def, Nat.sub_zero]
  planes

theorem scanner_eq {D : ℕ → ℕ} (h : D 32 = 0) : scanner n d i y s D =
    if n = 0 then 0 else if i = D 0 then if D 1 % 2 ^ 14 = 0 then 0 else scanner (n - 1) d (D 1 / 2 ^ 14 * 2 ^ 14) (y % 16) s fun j => D (j + 1)
    else if Dead (cut 126 126 s) (y % 16) then 1 else scanner (n - 1) d (i + 1) (Sadvance d i y) (after (cut 126 126 s) (y % 16)) D := by
  refine (E.Sscan ..).trans ?_
  unfold scanner queue
  planes
  rw [h]

/-! ### The automaton -/

structure Checked : Prop where
  start : ∀ j < 8, Srep 0 j = 0
  states : ∀ r < 2 ^ 18, (Sworth r = 30720 ∧ Scost r ≤ 512 ∨ Sworth r ≤ 30720 ∧ Scost r = 0) ∧ Sfine 15 r 1125899906842624 % 16 = 0 ∧
    ∀ k < 16, 0 < Ssound r k
  reals : (∀ i < 81500, Slow * (4 * Slow) ^ (i % 2) ≤ Sweight i ∧ Sweight i ≤ Shigh * (4 * Shigh) ^ (i % 2)) ∧
    ∀ u : ℕ, u < 1024 → ↑(u + 1) * Sbase ^ Sluck u ≤ 1024 ∧ 1024 ≤ ↑(u + 1) * Sbase ^ (Sluck u + 1)

theorem low_pos : 0 < Slow := by unfold Slow; /-> ⊢ 0 < Real.exp (-1.0176962092 / 2) / 3 -/ positivity

theorem high_pos : 0 < Shigh := by unfold Shigh Slow; /-> ⊢ 0 < Real.exp (-1.0176962092 / 2) / 3 * (1 + 1e-12) -/ positivity

theorem one_le_base : 1 ≤ Sbase := by norm_num [Sbase]

theorem fine_pos : 0 < fine := by simp [fine_def]

theorem next_lt (r k : ℕ) : next r k < 2 ^ 18 := by rw [next_def]; /-> ⊢ Snext r k % 2 ^ 18 < 2 ^ 18 -/ omega

def given (r k z : ℕ) : ℝ := (∑ x ∈ range coarse, if move r x z % 16 = k then 1 else 0) / coarse

def chance (r k : ℕ) : ℝ := (∑ z ∈ range fine, given r k z) / fine

theorem fine_eq (n r z : ℕ) : ∃ k ≤ n, Sfine n r z = next r k * 16 + k := by
  rewrite [E.Sfine, ← next_def]
  --> ⊢ ∃ k ≤ n, (have m := Srest r n; if n = 0 ∨ z < m then next r n * 16 + n else Sfine (n - 1) r (z - m)) = next r k * 16 + k
  dsimp only
  --> ⊢ ∃ k ≤ n, (if n = 0 ∨ z < Srest r n then next r n * 16 + n else Sfine (n - 1) r (z - Srest r n)) = next r k * 16 + k
  split
  --> h✝ : n = 0 ∨ z < Srest r n  ⊢ ∃ k ≤ n, next r n * 16 + n = next r k * 16 + k
  exacts [⟨n, le_rfl, rfl⟩, (fine_eq (n - 1) r _).imp fun _ => .imp_left (by omega)]

theorem fine_count {N : ℕ} (hk : 0 < k ∧ k ≤ n ∧ n < 16) (h : Sfine n r N % 16 = 0) :
    ∑ z ∈ range N, (if Sfine n r z % 16 = k then 1 else 0) = Srest r k := by
  induction n generalizing N with
  --> hk : 0 < k ∧ k ≤ 0 ∧ 0 < 16;  h : Sfine 0 r N % 16 = 0
  --> ⊢ (∑ z ∈ range N, if Sfine 0 r z % 16 = k then 1 else 0) = Srest r k
  | zero => omega
  | succ n ih =>
    --> ih : ∀ {N : ℕ}, 0 < k ∧ k ≤ n ∧ n < 16 → Sfine n r N % 16 = 0 → (∑ z ∈ range N, if Sfine n r z % 16 = k then 1 else 0) = Srest r k
    --> hk : 0 < k ∧ k ≤ n + 1 ∧ n + 1 < 16;  h : Sfine (n + 1) r N % 16 = 0
    --> ⊢ (∑ z ∈ range N, if Sfine (n + 1) r z % 16 = k then 1 else 0) = Srest r k
    have e (z) : Sfine (n + 1) r z % 16 = if z < Srest r (n + 1) then n + 1 else Sfine n r (z - Srest r (n + 1)) % 16 := by
      rw [E.Sfine]; /-> ⊢ (have m := Srest r (n + 1); if n + 1 = 0 ∨ z < m then Snext r (n + 1) % 2 ^ 18 * 16 + (n + 1) else Sfine (n + 1 - 1) r (z - m)) % 16 = … -/ simp [apply_ite (· % 16), Nat.mod_eq_of_lt hk.2.2]
    obtain ⟨N, rfl⟩ := Nat.exists_eq_add_of_le (show Srest r (n + 1) ≤ N by by_contra! lt; /-> lt : N < Srest r (n + 1)  ⊢ False -/ simp [e, lt] at h)
    --> h : Sfine (n + 1) r (Srest r (n + 1) + N) % 16 = 0
    --> ⊢ (∑ z ∈ range (Srest r (n + 1) + N), if Sfine (n + 1) r z % 16 = k then 1 else 0) = Srest r k
    simp only [sum_range_add, e, add_lt_iff_neg_left, not_lt_zero, if_false, Nat.add_sub_cancel_left] at h ⊢
    --> h : Sfine n r N % 16 = 0
    --> ⊢ ((∑ x ∈ range (Srest r (n + 1)), if (if x < Srest r (n + 1) then n + 1 else Sfine n r (x - Srest r (n + 1)) % 16) = k then 1 else 0) + ∑ x ∈ range N, if Sfine n r x % 16 = k then 1 else 0) = Srest r k
    rewrite [sum_congr rfl fun z hz => by rw [if_pos (mem_range.1 hz)]]
    --> ⊢ ((∑ z ∈ range (Srest r (n + 1)), if n + 1 = k then 1 else 0) + …) = Srest r k
    obtain rfl | ne := eq_or_ne (n + 1) k
    --> ih : ∀ {N : ℕ}, 0 < n + 1 ∧ n + 1 ≤ n ∧ n < 16 → Sfine n r N % 16 = 0 → (∑ z ∈ range N, if Sfine n r z % 16 = n + 1 then 1 else 0) = Srest r (n + 1)
    --> hk : 0 < n + 1 ∧ n + 1 ≤ n + 1 ∧ n + 1 < 16
    --> ⊢ ((∑ z ∈ range (Srest r (n + 1)), if n + 1 = n + 1 then 1 else 0) + ∑ x ∈ range N, if Sfine n r x % 16 = n + 1 then 1 else 0) = Srest r (n + 1)
    · simp [show ∀ z, Sfine n r z % 16 ≠ n + 1 from fun z => by have := fine_eq n r z; /-> z : ℕ;  this : ∃ k ≤ n, Sfine n r z = next r k * 16 + k  ⊢ Sfine n r z % 16 ≠ n + 1 -/ omega]
    --> ne : n + 1 ≠ k
    · rw [ih (by omega) h]; /-> ⊢ (∑ z ∈ range (Srest r (n + 1)), if n + 1 = k then 1 else 0) + Srest r k = Srest r k -/ simp [ne]

def Rep (r : ℕ) : Arms → Prop :=
  near (Srep r 0 = · ∧ Srep r 1 = · ∧ Srep r 2 = · ∧ Srep r 4 = · ∧ Srep r 5 = · ∧ Srep r 6 = ·)

namespace Checked
variable (C : Checked) (hr : r < 2 ^ 18)
include C hr

theorem sound (hk : k < 16) : Scount r k ≤ 2 ^ 14 ∧ Ssound r k ≠ 0 :=
  have := ((C.states r hr).2.2 k hk).ne'
  ⟨not_lt.1 fun h => this (by simp only [E.Ssound, if_pos h]), this⟩

theorem edge (hk : k < 16) (ne : k ≠ 0) (h : count r k ≠ 0) : worth (next r k) + 31234 - worth r - cost r < 40750 ∧
    count r k = Sodds (2 * (worth (next r k) + 31234 - worth r - cost r) + (1 - k % 5)) ∧
    ∀ s, Rep r s → Rep (next r k) (cut (Srep (next r k) 3) (Srep (next r k) 7) (after (cut 63 63 s) k)) := by
  obtain ⟨le, this⟩ := C.sound hr hk
  --> le : Scount r k ≤ 2 ^ 14;  this : Ssound r k ≠ 0
  simp only [E.Ssound, ← count_def, ← next_def, ← worth_def, ← cost_def, if_neg le.not_gt, if_neg ne, if_neg h, ite_ne_right_iff] at this
  obtain ⟨⟨h1, h2, rep⟩, -⟩ := this
  --> h1 : worth (next r k) + 31234 - worth r - cost r < 40750
  --> h2 : count r k = Sodds (2 * (worth (next r k) + 31234 - worth r - cost r) + (1 - k % 5))
  refine ⟨h1, h2, fun s e => ?_⟩
  --> s : Arms;  e : Rep r s
  rw [← Nat.mod_eq_of_lt hk] at rep ⊢
  --> ⊢ Rep (next r (k % 16)) (cut (Srep (next r (k % 16)) 3) (Srep (next r (k % 16)) 7) (after (cut 63 63 s) (k % 16)))
  simp only [Rep, near, limb, cut.eq_1 (Srep _ _), ← bits_cut (m := Srep _ _) (f := Prod.snd) rfl,
    ← bits_cut (m := Srep _ _) (f := has 1) rfl, ← bits_cut (m := Srep _ _) (f := has 2) rfl] at e ⊢
  --> e : Srep r 0 = bits Prod.snd 63 s.1 ∧ Srep r 1 = bits (has 1) 63 s.1 ∧ Srep r 2 = bits (has 2) 63 s.1 ∧ Srep r 4 = bits Prod.snd 63 s.2 ∧ Srep r 5 = bits (has 1) 63 s.2 ∧ Srep r 6 = bits (has 2) 63 s.2
  --> ⊢ (long)
  simp only [e] at rep
  planes at rep ⊢
  exact rep

theorem moves (hk : k < 16) : ∑ x ∈ range 16368, (if Smove r x % 16 = k then 1 else 0) = Scount r k ∧
    ∀ x < 16368, Smove r x % 16 = k → Smove r x / 16 = next r k := by
  have le := (C.sound hr hk).1
  --> le : Scount r k ≤ 2 ^ 14
  rw [E.Scount] at le ⊢
  --> le : ∑ c ∈ range 8, (Sshare r k (Scell r c) (min 2046 (Scell r c / 2 ^ 53)) + Sshare r k (Scell r c / 2 ^ 22) (2046 - Scell r c / 2 ^ 53)) ≤ 2 ^ 14
  --> ⊢ … = ∑ c ∈ range 8, (Sshare r k (Scell r c) (min 2046 (Scell r c / 2 ^ 53)) + Sshare r k (Scell r c / 2 ^ 22) (2046 - Scell r c / 2 ^ 53)) ∧ …
  have cell (c) (hc : c < 8) := (single_le_sum (fun _ _ => Nat.zero_le _) (mem_range.2 hc)).trans le
  --> cell : ∀ c < 8, Sshare r k (Scell r c) (min 2046 (Scell r c / 2 ^ 53)) + Sshare r k (Scell r c / 2 ^ 22) (2046 - Scell r c / 2 ^ 53) ≤ 2 ^ 14
  simp only [E.Sshare, ← next_def] at cell ⊢
  --> cell : ∀ c < 8, ((if Sturn r (Scell r c % 2 ^ 22) % 2 ^ 22 % 16 ≠ k then 0 else if Sturn r (Scell r c % 2 ^ 22) % 2 ^ 22 / 16 = next r k then min 2046 (Scell r c / 2 ^ 53) else 2 ^ 15) + if Sturn r (Scell r c / 2 ^ 22 % 2 ^ 22) % 2 ^ 22 % 16 ≠ k then 0 else if Sturn r (Scell r c / 2 ^ 22 % 2 ^ 22) % 2 ^ 22 / 16 = next r k then 2046 - Scell r c / 2 ^ 53 else 2 ^ 15) ≤ 2 ^ 14
  --> ⊢ … = ∑ x ∈ range 8, ((if Sturn r (Scell r x % 2 ^ 22) % 2 ^ 22 % 16 ≠ k then 0 else if Sturn r (Scell r x % 2 ^ 22) % 2 ^ 22 / 16 = next r k then min 2046 (Scell r x / 2 ^ 53) else 2 ^ 15) + if Sturn r (Scell r x / 2 ^ 22 % 2 ^ 22) % 2 ^ 22 % 16 ≠ k then 0 else if Sturn r (Scell r x / 2 ^ 22 % 2 ^ 22) % 2 ^ 22 / 16 = next r k then 2046 - Scell r x / 2 ^ 53 else 2 ^ 15) ∧ …
  have share {p q : Prop} [Decidable p] [Decidable q] {m : ℕ} (h : (if ¬p then 0 else if q then m else 2 ^ 15) ≤ 2 ^ 14) :
      (p → q) ∧ (if ¬p then 0 else if q then m else 2 ^ 15) = m * if p then 1 else 0 := by clear cell le; grind
  have left (c hc) := share (Nat.le_of_add_right_le (cell c hc))
  --> left : ∀ c < 8, (Sturn r (Scell r c % 2 ^ 22) % 2 ^ 22 % 16 = k → Sturn r (Scell r c % 2 ^ 22) % 2 ^ 22 / 16 = next r k) ∧ (if ¬Sturn r (Scell r c % 2 ^ 22) % 2 ^ 22 % 16 = k then 0 else if Sturn r (Scell r c % 2 ^ 22) % 2 ^ 22 / 16 = next r k then min 2046 (Scell r c / 2 ^ 53) else 2 ^ 15) = min 2046 (Scell r c / 2 ^ 53) * if Sturn r (Scell r c % 2 ^ 22) % 2 ^ 22 % 16 = k then 1 else 0
  have right (c hc) := share (Nat.le_of_add_left_le (cell c hc))
  constructor
  · rewrite [show 16368 = 8 * 2046 from rfl]
    --> ⊢ (∑ x ∈ range (8 * 2046), if Smove r x % 16 = k then 1 else 0) = …
    refine Nat.cast_injective (R := ℝ) ?_
    --> ⊢ ↑… = ↑(∑ x ∈ range 8, …)
    simp only [Nat.cast_sum, sum_range_mul]
    --> ⊢ ∑ u ∈ range 8, ∑ v ∈ range 2046, ↑(if Smove r (u + 8 * v) % 16 = k then 1 else 0) = ∑ x ∈ range 8, ↑…
    refine sum_congr rfl fun c hc => ?_
    --> c : ℕ;  hc : c ∈ range 8  ⊢ (long)
    have e (v : ℕ) : (c + 8 * v) % 8 = c ∧ (c + 8 * v) / 8 = v := by rw [mem_range] at hc; /-> hc : c < 8 -/ omega
    have split (F : ℕ → ℕ) (n m x y : ℕ) : ∑ v ∈ range n, F (if v < m then x else y) = min n m * F x + (n - m) * F y := by
      simp only [apply_ite F, sum_ite, not_lt, range_eq_Ico, Ico_filter_lt, Ico_filter_le]; /-> ⊢ ∑ x_1 ∈ Ico 0 (min n m), F x + ∑ x ∈ Ico (max 0 m) n, F y = min n m * F x + (n - m) * F y -/ simp
    simp only [← Nat.cast_sum, Nat.cast_inj, E.Smove, e, split fun w => if Sturn r (w % 2 ^ 22) % 2 ^ 22 % 16 = k then 1 else 0]
    exact .symm (congrArg₂ _ (left c (mem_range.1 hc)).2 (right c (mem_range.1 hc)).2)
  --> ⊢ ∀ x < 16368, Smove r x % 16 = k → Smove r x / 16 = next r k
  · intro x _
    --> x : ℕ;  a✝ : x < 16368
    simp only [E.Smove]
    --> ⊢ Sturn r ((if x / 8 < Scell r (x % 8) / 2 ^ 53 then Scell r (x % 8) else Scell r (x % 8) / 2 ^ 22) % 2 ^ 22) % 2 ^ 22 % 16 = k → Sturn r ((if x / 8 < Scell r (x % 8) / 2 ^ 53 then Scell r (x % 8) else Scell r (x % 8) / 2 ^ 22) % 2 ^ 22) % 2 ^ 22 / 16 = next r k
    split
    --> h✝ : x / 8 < Scell r (x % 8) / 2 ^ 53
    --> ⊢ Sturn r (Scell r (x % 8) % 2 ^ 22) % 2 ^ 22 % 16 = k → Sturn r (Scell r (x % 8) % 2 ^ 22) % 2 ^ 22 / 16 = next r k
    exacts [(left _ (by omega)).1, (right _ (by omega)).1]

theorem move_eq (x z : ℕ) : move r x z / 16 = next r (move r x z % 16) := by
  rewrite [move_def]
  --> ⊢ (if x < 16368 then Smove r x else Sfine 15 r z) / 16 = next r ((if x < 16368 then Smove r x else Sfine 15 r z) % 16)
  split
  --> h✝ : x < 16368  ⊢ Smove r x / 16 = next r (Smove r x % 16)
  · exact (C.moves hr (by omega)).2 x ‹_› rfl
  --> h✝ : ¬x < 16368  ⊢ Sfine 15 r z / 16 = next r (Sfine 15 r z % 16)
  · obtain ⟨k, _, _⟩ := fine_eq 15 r z
    --> k : ℕ;  left✝ : k ≤ 15;  right✝ : Sfine 15 r z = next r k * 16 + k
    rw [show Sfine 15 r z % 16 = k by omega]; /-> ⊢ Sfine 15 r z / 16 = next r k -/ omega

theorem chance_eq (hk : k < 16) (ne : k ≠ 0) : chance r k = count r k / 1152921504606846976 := by
  have parts (m n z) : ∑ x ∈ range (m + n), (if (if x < m then Smove r x else z) % 16 = k then 1 else 0) =
      ∑ x ∈ range m, (if Smove r x % 16 = k then 1 else 0) + n * if z % 16 = k then 1 else 0 := by
    rewrite [sum_range_add, sum_congr rfl fun x hx => by rw [if_pos (mem_range.1 hx)]]
    --> ⊢ (… + ∑ x ∈ range n, if (if m + x < m then Smove r (m + x) else z) % 16 = k then 1 else 0) = (∑ x ∈ range m, if Smove r x % 16 = k then 1 else 0) + n * if z % 16 = k then 1 else 0
    simp
  have sum : ∑ z ∈ range fine, ∑ x ∈ range coarse, (if move r x z % 16 = k then 1 else 0) = fine * Scount r k + 16 * Srest r k := by
    simp only [move_def, show coarse = 16368 + 16 from coarse_def, parts, (C.moves hr hk).1]
    --> ⊢ ∑ x ∈ range fine, (Scount r k + 16 * if Sfine 15 r x % 16 = k then 1 else 0) = fine * Scount r k + 16 * Srest r k
    rw [sum_add_distrib, ← mul_sum, fine_count (by omega) (by rw [fine_def]; exact (C.states r hr).2.1), sum_const, card_range, smul_eq_mul]
  apply congrArg (Nat.cast (R := ℝ)) at sum
  --> sum : ↑… = ↑(fine * Scount r k + 16 * Srest r k)
  simp only [Nat.cast_sum, Nat.cast_ite, Nat.cast_one, Nat.cast_zero] at sum
  --> sum : (∑ x ∈ range fine, ∑ x_1 ∈ range coarse, if move r x_1 x % 16 = k then 1 else 0) = …
  simp only [chance, given, ← sum_div, sum]
  --> ⊢ ↑(fine * Scount r k + 16 * Srest r k) / ↑coarse / ↑fine = ↑(count r k) / 1152921504606846976
  rewrite [count_def, coarse_def, fine_def]
  --> ⊢ ↑(2 ^ 50 * Scount r k + 16 * Srest r k) / ↑(2 ^ 14) / ↑(2 ^ 50) = ↑(Scount r k * 2 ^ 46 + Srest r k) / 1152921504606846976
  push_cast
  --> ⊢ (2 ^ 50 * ↑(Scount r k) + 16 * ↑(Srest r k)) / 2 ^ 14 / 2 ^ 50 = (↑(Scount r k) * 2 ^ 46 + ↑(Srest r k)) / 1152921504606846976
  ring

theorem allowed (e : Rep r s) (h : Alive s (k :: u)) : count r k ≠ 0 := fun zero => by
  --> ⊢ False
  obtain ⟨le, this⟩ := C.sound hr h.1
  --> le : Scount r k ≤ 2 ^ 14;  this : Ssound r k ≠ 0
  simp only [Rep, near, limb] at e
  --> e : Srep r 0 = bits Prod.snd 63 s.1 ∧ Srep r 1 = bits (has 1) 63 s.1 ∧ Srep r 2 = bits (has 2) 63 s.1 ∧ Srep r 4 = bits Prod.snd 63 s.2 ∧ Srep r 5 = bits (has 1) 63 s.2 ∧ Srep r 6 = bits (has 2) 63 s.2
  simp only [E.Ssound, ← count_def, if_neg le.not_gt, if_neg h.2.1.1.ne', if_pos zero, if_pos h.2.1.2, e, ← Nat.pos_iff_ne_zero] at this
  --> this : 0 < Sdead k (Scross (k / 4) (bits Prod.snd 63 s.1) (bits (has 1) 63 s.1) (bits (has 2) 63 s.1) 0) (Scross (k % 4) (bits Prod.snd 63 s.2) (bits (has 1) 63 s.2) (bits (has 2) 63 s.2) 0)
  rw [← Nat.mod_eq_of_lt h.1] at this h
  --> h : Alive s (k % 16 :: u)
  --> this : 0 < Sdead (k % 16) (Scross (k % 16 / 4) (bits Prod.snd 63 s.1) (bits (has 1) 63 s.1) (bits (has 2) 63 s.1) 0) (Scross (k % 16 % 4) (bits Prod.snd 63 s.2) (bits (has 1) 63 s.2) (bits (has 2) 63 s.2) 0)
  planes at this
  --> this : Dead (List.take 63 s.1, List.take 63 s.2) (k % 16)
  exact (h.cut 63 63).2.2.1 this

theorem possible {x z : ℕ} (hx : x < coarse) (hz : z < fine) (ne : move r x z % 16 ≠ 0) : count r (move r x z % 16) ≠ 0 := fun zero => by
  --> ⊢ False
  have : 0 < chance r (move r x z % 16) := div_pos (sum_pos' (fun _ _ => by unfold given; positivity) ⟨z, by simpa,
    div_pos (sum_pos' (fun _ _ => by positivity) ⟨x, by simpa⟩) (mod_cast hx.pos)⟩) (mod_cast hz.pos)
  simp [C.chance_eq hr (by omega) ne, zero] at this

theorem prices : worth r = 30720 ∧ cost r ≤ 512 ∨ worth r ≤ 30720 ∧ cost r = 0 := worth_def r ▸ cost_def r ▸ (C.states r hr).1

theorem weight (hk : k < 16) (ne : k ≠ 0) (h : count r k ≠ 0) {p q : ℕ} (e : q + worth r + cost r = p + worth (next r k) + 2) :
    chance r k * (Sbase ^ p / Sbase ^ q) ∈ Set.Icc (Kraft.weight Slow k) (Kraft.weight Shigh k) := by
  obtain ⟨lt, odds, -⟩ := C.edge hr hk ne h
  --> lt : worth (next r k) + 31234 - worth r - cost r < 40750
  --> odds : count r k = Sodds (2 * (worth (next r k) + 31234 - worth r - cost r) + (1 - k % 5))
  generalize hj : worth (next r k) + 31234 - worth r - cost r = j at lt odds
  --> j : ℕ;  hj : worth (next r k) + 31234 - worth r - cost r = j;  lt : j < 40750
  --> odds : count r k = Sodds (2 * j + (1 - k % 5))
  have w (z : ℝ) : Kraft.weight z k = z * (4 * z) ^ ((2 * j + (1 - k % 5)) % 2) := by rw [Kraft.weight]; cases k % 5 <;> simp; /-> ⊢ 4 * z ^ 2 = z * (4 * z) -/ ring
  have := one_le_base
  --> this : 1 ≤ Sbase
  have : Sbase ^ p / Sbase ^ q = Sbase ^ even / Sbase ^ ((2 * j + (1 - k % 5)) / 2) := by
    rw [div_eq_div_iff (by positivity) (by positivity), ← pow_add, ← pow_add]
    --> ⊢ Sbase ^ (p + (2 * j + (1 - k % 5)) / 2) = Sbase ^ (even + q)
    exact congrArg _ (by have := C.prices hr; have := even_def; /-> this✝ : worth r = 30720 ∧ cost r ≤ 512 ∨ worth r ≤ 30720 ∧ cost r = 0;  this : even = 31232  ⊢ p + (2 * j + (1 - k % 5)) / 2 = even + q -/ omega)
  rewrite [C.chance_eq hr hk ne, odds, this, even_def, ← mul_div_assoc, ← E.Sweight, w, w]
  --> ⊢ Sweight (2 * j + (1 - k % 5)) ∈ Set.Icc (Slow * (4 * Slow) ^ ((2 * j + (1 - k % 5)) % 2)) (Shigh * (4 * Shigh) ^ ((2 * j + (1 - k % 5)) % 2))
  exact C.reals.1 _ (by omega)

end Checked

theorem accept_eq (C : Checked) {b : ℕ} : Saccept d i y b =
    if uniform d (i / 2 ^ 14 * 2 ^ 15 + 2) < 1 / Sbase ^ (b + cost (y / 16 % 2 ^ 18) + worth (y / 16 % 2 ^ 18) - even) then i else 0 := by
  rewrite [E.Saccept, ← cost_def, ← worth_def, ← even_def]
  --> ⊢ (have e := … - even; have j := i / 2 ^ 14 * 2 ^ 15 + 2; have u := randint d j 1024; if 0 < u ∧ e ≤ Sluck u ∨ (u = 0 ∨ e ≤ Sluck (u - 1)) ∧ uniform d j < 1 / Sbase ^ e then i else 0) = if uniform d (i / 2 ^ 14 * 2 ^ 15 + 2) < 1 / Sbase ^ (b + cost (y / 16 % 2 ^ 18) + worth (y / 16 % 2 ^ 18) - even) then i else 0
  extract_lets e j u
  --> e j u : ℕ  ⊢ (if … then i else 0) = …
  show _ = if uniform d j < 1 / Sbase ^ e then i else 0
  --> ⊢ … = if uniform d j < 1 / Sbase ^ e then i else 0
  clear_value e j
  have base := one_le_base
  --> base : 1 ≤ Sbase
  have floor (pos : 0 < u) : u < 1024 ∧ u ≤ 1024 * uniform d j ∧ 1024 * uniform d j < ↑(u + 1) := by
    obtain ⟨h0, h1⟩ : uniform d j ∈ Set.Icc 0 1 := (d _).2
    have : ⌊1024 * uniform d j⌋₊ ≤ 1024 := Nat.floor_le_of_le (by simpa)
    have : u = ⌊1024 * uniform d j⌋₊ % 1024 := by simp [u, randint]
    exact ⟨by omega, Nat.cast_succ (R := ℝ) u ▸ (Nat.floor_eq_iff (by positivity)).1 (by omega)⟩
  refine if_congr (Iff.intro (·.elim (fun ⟨pos, le⟩ => ?_) And.right) fun h => .inr ⟨u.eq_zero_or_pos.imp_right fun pos => ?_, h⟩) rfl rfl
  --> x✝¹ : 0 < u ∧ e ≤ Sluck u ∨ (u = 0 ∨ e ≤ Sluck (u - 1)) ∧ uniform d j < 1 / Sbase ^ e
  --> x✝ : 0 < u ∧ e ≤ Sluck u;  pos : 0 < u;  le : e ≤ Sluck u  ⊢ uniform d j < 1 / Sbase ^ e
  all_goals obtain ⟨lt, low, high⟩ := floor pos
  --> lt : u < 1024;  low : ↑u ≤ 1024 * uniform d j;  high : 1024 * uniform d j < ↑(u + 1)
  · have := (C.reals.2 u lt).1
    --> this : ↑(u + 1) * Sbase ^ Sluck u ≤ 1024
    grw [← le] at this
    --> this : ↑(u + 1) * Sbase ^ e ≤ 1024
    exact (lt_div_iff₀ (c := Sbase ^ e) (by positivity)).2 (by nlinarith only [this, high, one_le_pow₀ (n := e) base])
  --> h : uniform d j < 1 / Sbase ^ e;  pos : u > 0;  lt : u < 1024;  low : ↑u ≤ 1024 * uniform d j
  --> high : 1024 * uniform d j < ↑(u + 1)  ⊢ e ≤ Sluck (u - 1)
  · by_contra! big
    --> big : Sluck (u - 1) < e  ⊢ False
    have := (C.reals.2 (u - 1) (by omega)).2
    --> this : 1024 ≤ ↑(u - 1 + 1) * Sbase ^ (Sluck (u - 1) + 1)
    grw [Nat.add_one_le_of_lt big, Nat.sub_add_cancel pos] at this
    --> this : 1024 ≤ ↑u * Sbase ^ e
    nlinarith only [this, low, one_le_pow₀ (n := e) base, (lt_div_iff₀ (c := Sbase ^ e) (by positivity)).1 h]

/-! ### Walks, with the newest action first -/

def digit (d : Draw) (i : ℕ) : ℕ := randint d (i / 4) (2 ^ 56) / (2 ^ 14) ^ (i % 4) % 2 ^ 14

theorem digit_iid : IID coarse digit := coarse_def ▸ (iid_randint (by simp)).digits (B := 2 ^ 14) (m := 4) (by simp) (by simp)

def row : List ℕ → ℕ
  | [] => 0
  | k :: l => next (row l) k

theorem row_lt : row l < 2 ^ 18 := by cases l <;> simp [row, next_lt]

def odds : List ℕ → ℝ
  | [] => 1
  | k :: l => chance (row l) k * odds l

def place (id t : ℕ) : ℕ := (id * 2 ^ 12 + t / 4) * 32 + t % 4

def act' (d : Draw) (id t r : ℕ) : ℕ := move r (digit d (place id t)) (randint d (2 * (id * 2 ^ 14 + t) + 1) fine) % 16

def walk (d : Draw) (id : ℕ) : ℕ → List ℕ
  | 0 => []
  | t + 1 => act' d id t (row (walk d id t)) :: walk d id t

def act (d : Draw) (id t : ℕ) : ℕ := act' d id t (row (walk d id t))

theorem reverse_walk : (walk d id t).reverse = (List.range t).map (act d id) := by
  induction t <;> simp [walk, act, List.range_succ, *]

theorem length_walk : (walk d id t).length = t := by simpa using congrArg List.length reverse_walk

theorem walk_suffix (h : t ≤ n) : walk d id t <:+ walk d id n :=
  h.rec List.suffix_rfl fun _ ih => ih.trans (List.suffix_cons ..)

theorem walk_dep (h : t ≤ 16380) : Dep {j | j / 2 ^ 15 = id ∧ j % 8 ≠ 2} fun d => walk d id t := by
  induction t with
  --> h : 0 ≤ 16380  ⊢ Dep {j | j / 2 ^ 15 = id ∧ j % 8 ≠ 2} fun d => walk d id 0
  | zero => exact .const []
  | succ t ih =>
    --> ih : t ≤ 16380 → Dep {j | j / 2 ^ 15 = id ∧ j % 8 ≠ 2} fun d => walk d id t;  h : t + 1 ≤ 16380
    --> ⊢ Dep {j | j / 2 ^ 15 = id ∧ j % 8 ≠ 2} fun d => walk d id (t + 1)
    exact (ih (by omega)).map₂ (((dep_randint (j := place id t / 4) (n := 2 ^ 56) (by rw [Set.mem_ofPred, place]; omega) (by simp)).map
      (· / (2 ^ 14) ^ (place id t % 4) % 2 ^ 14)).map₂ (dep_randint (j := 2 * (id * 2 ^ 14 + t) + 1) (by rw [Set.mem_ofPred]; omega) fine_pos) Prod.mk)
      fun l x => move (row l) x.1 x.2 % 16 :: l

def fines (d : Draw) (id : ℕ) : ℕ → List ℕ
  | 0 => []
  | t + 1 => randint d (2 * (id * 2 ^ 14 + t) + 1) fine :: fines d id t

def trail (ω : ℕ → ℕ) (id : ℕ) : List ℕ → List ℕ
  | [] => []
  | z :: u => move (row (trail ω id u)) (ω (place id u.length)) z % 16 :: trail ω id u

theorem trail_dep : Dep {j | j % 2 = 0} fun d => trail (digit d) id u := by
  induction u with
  --> ⊢ Dep {j | j % 2 = 0} fun d => trail (digit d) id []
  | nil => exact .const []
  | cons z u ih =>
    --> z : ℕ;  ih : Dep {j | j % 2 = 0} fun d => trail (digit d) id u
    --> ⊢ Dep {j | j % 2 = 0} fun d => trail (digit d) id (z :: u)
    exact ih.map₂ ((dep_randint (j := place id u.length / 4) (n := 2 ^ 56) (by rw [Set.mem_ofPred, place]; omega) (by simp)).map
      (· / (2 ^ 14) ^ (place id u.length % 4) % 2 ^ 14)) fun l x => move (row l) x z % 16 :: l

theorem trail_law {z : ℕ} : pr (fun d => trail (digit d) id (z :: u) = k :: l) = given (row l) k z * pr fun d => trail (digit d) id u = l := by
  have before : Before (place id u.length) (trail · id u) := fun ω ω' e => by
    --> ω ω' : ℕ → ℕ;  e : ∀ s < place id u.length, ω s = ω' s
    --> ⊢ (fun x => trail x id u) ω = (fun x => trail x id u) ω'
    induction u with
    --> e : ∀ s < place id [].length, ω s = ω' s  ⊢ (fun x => trail x id []) ω = (fun x => trail x id []) ω'
    | nil => rfl
    | cons z u ih =>
      --> ih : (∀ s < place id u.length, ω s = ω' s) → (fun x => trail x id u) ω = (fun x => trail x id u) ω'
      --> e : ∀ s < place id (z :: u).length, ω s = ω' s
      --> ⊢ (fun x => trail x id (z :: u)) ω = (fun x => trail x id (z :: u)) ω'
      have lt : place id u.length < place id (u.length + 1) := by unfold place; /-> ⊢ (id * 2 ^ 12 + u.length / 4) * 32 + u.length % 4 < (id * 2 ^ 12 + (u.length + 1) / 4) * 32 + (u.length + 1) % 4 -/ omega
      simp [trail, e _ lt, show trail ω id u = _ from ih fun s h => e s (h.trans lt)]
  have := digit_iid.next (t := place id u.length) (G := fun ω x => if trail ω id u = l ∧ move (row l) x z % 16 = k then 1 else 0)
    fun ω ω' e => by simp only [show trail ω id _ = _ from before ω ω' e]
  --> this : (E fun d => if trail (digit d) id u = l ∧ move (row l) (digit d (place id u.length)) z % 16 = k then 1 else 0) = E fun d => (∑ r ∈ range coarse, if trail (digit d) id u = l ∧ move (row l) r z % 16 = k then 1 else 0) / ↑coarse
  rewrite [← pr_eq, ← pr_eq, ← E_const_mul, given]
  --> ⊢ (E fun d => if … then 1 else 0) = E fun d => (∑ x ∈ range coarse, if move (row l) x z % 16 = k then 1 else 0) / ↑coarse * if trail (digit d) id u = l then 1 else 0
  refine ((E_congr fun d => ?_).trans this).trans (E_congr fun d => ?_) <;> by_cases h : trail (digit d) id u = l <;> simp [trail, h]

theorem walk_law : pr (fun d => walk d id l.length = l) = odds l := by
  have e (d t) : (fines d id t).length = t ∧ walk d id t = trail (digit d) id (fines d id t) := by
    induction t <;> simp [fines, walk, trail, act', *]
  have dep (t) : Dep {j | j % 2 = 1 ∧ j < 2 * (id * 2 ^ 14 + t)} (fines · id t) := by
    induction t with
    --> ⊢ Dep {j | j % 2 = 1 ∧ j < 2 * (id * 2 ^ 14 + 0)} fun x => fines x id 0
    | zero => exact .const []
    --> ih : Dep {j | j % 2 = 1 ∧ j < 2 * (id * 2 ^ 14 + t)} fun x => fines x id t
    --> ⊢ Dep {j | j % 2 = 1 ∧ j < 2 * (id * 2 ^ 14 + (t + 1))} fun x => fines x id (t + 1)
    | succ t ih => exact (dep_randint (by simp; omega) fine_pos).map₂ (ih.mono fun _ => by simp; omega) List.cons
  simp only [e]
  --> ⊢ (pr fun d => trail (digit d) id (fines d id l.length) = l) = odds l
  have this (h) := E_bind h (dep l.length) (fun u e => if trail (digit e) id u = l then 1 else 0) fun _ => trail_dep.map (if · = l then 1 else 0)
  --> this : Disjoint {j | j % 2 = 1 ∧ j < 2 * (id * 2 ^ 14 + l.length)} {j | j % 2 = 0} → (E fun d => if trail (digit d) id (fines d id l.length) = l then 1 else 0) = E fun d => E fun e => if trail (digit e) id (fines d id l.length) = l then 1 else 0
  simp only [pr_eq] at this
  --> this : … → (pr fun d => …) = E fun d => pr fun d_1 => trail (digit d_1) id (fines d id l.length) = l
  rewrite [this (by grind)]
  --> ⊢ (E fun d => pr fun d_1 => trail (digit d_1) id (fines d id l.length) = l) = odds l
  clear * - dep
  induction l with
  --> ⊢ (E fun d => pr fun d_1 => trail (digit d_1) id (fines d id [].length) = []) = odds []
  | nil => simp [trail, fines, odds]
  | cons k l ih =>
    --> k : ℕ;  ih : (E fun d => pr fun d_1 => trail (digit d_1) id (fines d id l.length) = l) = odds l
    --> ⊢ (E fun d => pr fun d_1 => trail (digit d_1) id (fines d id (k :: l).length) = k :: l) = odds (k :: l)
    simp only [List.length, fines, trail_law]
    --> ⊢ (E fun d => given (row l) k (randint d (2 * (id * 2 ^ 14 + l.length) + 1) fine) * pr fun d_1 => trail (digit d_1) id (fines d id l.length) = l) = odds (k :: l)
    rw [E_mul (by simp) ((dep_randint (Set.mem_singleton _) fine_pos).map _) ((dep _).map fun u => pr fun e => trail (digit e) id u = l),
      ih, E_randint _ fine_pos, odds, chance]

def Edge (d : Draw) (id t y : ℕ) : Prop := y / 16 % 2 ^ 18 = row (walk d id t) ∧
  (t % 4 ≠ 0 → y / 2 ^ 22 = randint d (place id t / 4) (2 ^ 56) / (2 ^ 14) ^ (t % 4))

theorem Edge.start (h : y < 16) : Edge d id 0 y := ⟨show _ = 0 by omega, nofun⟩

theorem Edge.step (C : Checked) (h : Edge d id t y) :
    Edge d id (t + 1) (Sadvance d (id * 2 ^ 14 + t) y) ∧ Sadvance d (id * 2 ^ 14 + t) y % 16 = act d id t := by
  have := place.eq_1 id t
  --> this : place id t = (id * 2 ^ 12 + t / 4) * 32 + t % 4
  have := place.eq_1 id (t + 1)
  --> this : place id (t + 1) = (id * 2 ^ 12 + (t + 1) / 4) * 32 + (t + 1) % 4
  have e : (id * 2 ^ 14 + t) % 4 = t % 4 ∧ place id t % 4 = t % 4 := by omega
  simp only [E.Sadvance, E.Srare, ← fine_def, ← move_def, Edge, walk, row, act, act', digit, e, ← h.1]
  rewrite [← C.move_eq (Nat.mod_lt _ (Nat.two_pow_pos 18)),
    ite_eq_iff'.2 ⟨fun e => by rw [e, pow_zero, Nat.div_one]; exact congrArg (randint d · _) (by omega), h.2⟩]
  generalize hx : move _ _ _ = x
  --> x : ℕ
  --> hx : move (y / 16 % 2 ^ 18) (randint d (place id t / 4) (2 ^ 56) / (2 ^ 14) ^ (t % 4) % 2 ^ 14) (randint d (2 * (id * 2 ^ 14 + t - 0) + 1) fine) = x
  --> ⊢ ((x + randint d (place id t / 4) (2 ^ 56) / (2 ^ 14) ^ (t % 4) / 2 ^ 14 * 2 ^ 22) / 16 % 2 ^ 18 = x / 16 ∧ ((t + 1) % 4 ≠ 0 → (x + randint d (place id t / 4) (2 ^ 56) / (2 ^ 14) ^ (t % 4) / 2 ^ 14 * 2 ^ 22) / 2 ^ 22 = randint d (place id (t + 1) / 4) (2 ^ 56) / (2 ^ 14) ^ ((t + 1) % 4))) ∧ (x + randint d (place id t / 4) (2 ^ 56) / (2 ^ 14) ^ (t % 4) / 2 ^ 14 * 2 ^ 22) % 16 = x % 16
  have := hx ▸ (C.move_eq (Nat.mod_lt _ (Nat.two_pow_pos 18)) ..).trans_lt (next_lt ..)
  --> this : x / 16 < 2 ^ 18
  clear hx
  refine ⟨⟨by omega, fun _ => ?_⟩, by omega⟩
  --> x✝ : (t + 1) % 4 ≠ 0
  --> ⊢ (x + randint d (place id t / 4) (2 ^ 56) / (2 ^ 14) ^ (t % 4) / 2 ^ 14 * 2 ^ 22) / 2 ^ 22 = randint d (place id (t + 1) / 4) (2 ^ 56) / (2 ^ 14) ^ ((t + 1) % 4)
  rw [show (t + 1) % 4 = t % 4 + 1 by omega, show place id (t + 1) / 4 = place id t / 4 by omega, pow_succ (2 ^ 14), ← Nat.div_div_eq_div_mul]
  --> ⊢ … = randint d (place id t / 4) (2 ^ 56) / (2 ^ 14) ^ (t % 4) / 2 ^ 14
  omega

/-! ### Leaves -/

def budget (mood : ℕ) : List ℕ → ℕ
  | [] => capital mood + 512
  | k :: l => budget mood l - cost (row (k :: l)) + 2

def wealth (mood : ℕ) (l : List ℕ) : ℕ := budget mood l + cost (row l) + worth (row l)

def arms : List ℕ → Arms
  | [] => ([], [])
  | k :: l => after (cut 63 63 (arms l)) k

def Stops (mood : ℕ) (l : List ℕ) : Prop := l ≠ [] ∧ Halt mood (16381 - l.length) (budget mood l) (row l) (arms l)

def Runs (mood : ℕ) : List ℕ → Prop
  | [] => True
  | k :: l => Runs mood l ∧ ¬Stops mood l ∧ ¬(k = 0 ∨ Dead (cut 63 63 (arms l)) k) ∧ k < 16 ∧ count (row l) k ≠ 0

def Ends (mood : ℕ) (l : List ℕ) : Prop := Runs mood l ∧ Stops mood l

def ratio (b mood : ℕ) (l : List ℕ) : ℝ := Sbase ^ b / Sbase ^ wealth mood l

theorem Runs.suffix (h : Runs mood l) : l' <:+ l → Runs mood l' := by
  rintro ⟨p, rfl⟩
  --> p : List ℕ;  h : Runs mood (p ++ l')
  induction p with
  --> h : Runs mood ([] ++ l')
  | nil => exact h
  --> ih : Runs mood (tail✝ ++ l') → Runs mood l';  h : Runs mood (head✝ :: tail✝ ++ l')
  | cons _ _ ih => exact ih h.1

theorem Runs.unique (h : Runs mood l) (stop : Stops mood l') : l' <:+ l → l' = l := by
  rintro ⟨p, rfl⟩
  --> p : List ℕ;  h : Runs mood (p ++ l')  ⊢ l' = p ++ l'
  obtain rfl | ⟨p, k, rfl⟩ := p.eq_nil_or_concat
  --> h : Runs mood ([] ++ l')  ⊢ l' = [] ++ l'
  exacts [rfl, absurd stop (h.suffix (l' := k :: l') (by simp)).2.1]

theorem solvent (h : ¬Stops mood l) : l.length ≠ 16380 ∧ 512 ≤ budget mood l ∧ 31234 ≤ budget mood l + 2 * (16381 - l.length) := by
  obtain rfl | ne := eq_or_ne l []
  --> h : ¬Stops mood []
  --> ⊢ [].length ≠ 16380 ∧ 512 ≤ budget mood [] ∧ 31234 ≤ budget mood [] + 2 * (16381 - [].length)
  · rewrite [budget]; have := @List.length_nil ℕ; /-> this : [].length = 0  ⊢ [].length ≠ 16380 ∧ 512 ≤ capital mood + 512 ∧ 31234 ≤ capital mood + 512 + 2 * (16381 - [].length) -/ omega
  --> ne : l ≠ []
  · simp only [Stops, Halt, eq_true ne, true_and, not_or] at h; /-> h : ¬budget mood l < 512 ∧ ¬(16381 - l.length ≤ 15360 ∧ (16381 - l.length = 1 ∨ budget mood l + 2 * (16381 - l.length) < 31234)) ∧ ¬(near (Scalm mood (16381 - l.length) (budget mood l)) (arms l) = 1 ∧ 0 < cost (row l)) -/ omega

theorem Runs.invariant (C : Checked) (h : Runs mood l) :
    l.length ≤ 16380 ∧ odds l * ratio (wealth mood []) mood l ∈ Set.Icc (W Slow l) (W Shigh l) := by
  have base : Sbase ≠ 0 := (one_pos.trans_le one_le_base).ne'
  induction l with
  --> h : Runs mood []
  --> ⊢ [].length ≤ 16380 ∧ odds [] * ratio (wealth mood []) mood [] ∈ Set.Icc (W Slow []) (W Shigh [])
  | nil => simp [odds, ratio, W, base]
  | cons k l ih =>
    --> k : ℕ
    --> ih : Runs mood l → l.length ≤ 16380 ∧ odds l * ratio (wealth mood []) mood l ∈ Set.Icc (W Slow l) (W Shigh l)
    --> h : Runs mood (k :: l)
    --> ⊢ (k :: l).length ≤ 16380 ∧ odds (k :: l) * ratio (wealth mood []) mood (k :: l) ∈ Set.Icc (W Slow (k :: l)) (W Shigh (k :: l))
    obtain ⟨h, go, ok, hk, pos⟩ := h
    --> h : Runs mood l;  go : ¬Stops mood l;  ok : ¬(k = 0 ∨ Dead (cut 63 63 (arms l)) k);  hk : k < 16
    --> pos : count (row l) k ≠ 0
    obtain ⟨_, lo, hi⟩ := ih h
    --> left✝ : l.length ≤ 16380;  lo : W Slow l ≤ odds l * ratio (wealth mood []) mood l
    --> hi : odds l * ratio (wealth mood []) mood l ≤ W Shigh l
    have := solvent go
    --> this : l.length ≠ 16380 ∧ 512 ≤ budget mood l ∧ 31234 ≤ budget mood l + 2 * (16381 - l.length)
    have := C.prices (@row_lt (k :: l))
    --> this : worth (row (k :: l)) = 30720 ∧ cost (row (k :: l)) ≤ 512 ∨ worth (row (k :: l)) ≤ 30720 ∧ cost (row (k :: l)) = 0
    obtain ⟨lo', hi'⟩ := C.weight row_lt hk (not_or.1 ok).1 pos (p := wealth mood l) (q := wealth mood (k :: l))
      (by rw [wealth, wealth, budget, ← row]; /-> ⊢ budget mood l - cost (row (k :: l)) + 2 + cost (row (k :: l)) + worth (row (k :: l)) + worth (row l) + cost (row l) = budget mood l + cost (row l) + worth (row l) + worth (row (k :: l)) + 2 -/ omega)
    --> lo' : Kraft.weight Slow k ≤ chance (row l) k * (Sbase ^ wealth mood l / Sbase ^ wealth mood (k :: l))
    --> hi' : chance (row l) k * (Sbase ^ wealth mood l / Sbase ^ wealth mood (k :: l)) ≤ Kraft.weight Shigh k
    rewrite [show W Slow (k :: l) = _ from List.prod_cons, show W Shigh (k :: l) = _ from List.prod_cons, List.length]
    --> ⊢ l.length + 1 ≤ 16380 ∧ … ∈ Set.Icc (Kraft.weight Slow k * (List.map (Kraft.weight Slow) l).prod) (Kraft.weight Shigh k * (List.map (Kraft.weight Shigh) l).prod)
    refine ⟨by omega, Set.mem_of_eq_of_mem ?_ (Set.mem_Icc.2 ⟨mul_le_mul_of_nonneg lo' lo (by simpa [W] using (W_pos low_pos [k]).le)
      ((W_pos low_pos l).le.trans lo), mul_le_mul hi' hi ((W_pos low_pos l).le.trans lo) (by simpa [W] using (W_pos high_pos [k]).le)⟩)⟩
    --> ⊢ … = chance (row l) k * (Sbase ^ wealth mood l / Sbase ^ wealth mood (k :: l)) * (odds l * ratio (wealth mood []) mood l)
    rewrite [ratio, ratio, odds]
    --> ⊢ chance (row l) k * odds l * (Sbase ^ wealth mood [] / Sbase ^ wealth mood (k :: l)) = … * (odds l * (Sbase ^ wealth mood [] / Sbase ^ wealth mood l))
    generalize wealth mood = w, Sbase = x, chance _ k = c at base ⊢
    --> w : List ℕ → ℕ;  x c : ℝ;  base : x ≠ 0
    --> ⊢ c * odds l * (x ^ w [] / x ^ w (k :: l)) = c * (x ^ w l / x ^ w (k :: l)) * (odds l * (x ^ w [] / x ^ w l))
    field_simp

theorem Ends.rich (C : Checked) (h : Ends mood l) : even ≤ wealth mood l := by
  obtain ⟨k, l, rfl⟩ := List.exists_cons_of_ne_nil h.2.1
  --> k : ℕ;  h : Ends mood (k :: l)  ⊢ even ≤ wealth mood (k :: l)
  have := solvent h.1.2.1
  --> this : l.length ≠ 16380 ∧ 512 ≤ budget mood l ∧ 31234 ≤ budget mood l + 2 * (16381 - l.length)
  have := C.prices (@row_lt (k :: l))
  --> this : worth (row (k :: l)) = 30720 ∧ cost (row (k :: l)) ≤ 512 ∨ worth (row (k :: l)) ≤ 30720 ∧ cost (row (k :: l)) = 0
  have := even_def
  --> this : even = 31232
  have := h.2.2
  --> this : Halt mood (16381 - (k :: l).length) (budget mood (k :: l)) (row (k :: l)) (arms (k :: l))
  simp only [Halt, wealth, budget, List.length] at this ⊢
  --> this : budget mood l - cost (row (k :: l)) + 2 < 512 ∨ 16381 - (l.length + 1) ≤ 15360 ∧ (16381 - (l.length + 1) = 1 ∨ budget mood l - cost (row (k :: l)) + 2 + 2 * (16381 - (l.length + 1)) < 31234) ∨ near (Scalm mood (16381 - (l.length + 1)) (budget mood l - cost (row (k :: l)) + 2)) (arms (k :: l)) = 1 ∧ 0 < cost (row (k :: l))
  --> ⊢ even ≤ budget mood l - cost (row (k :: l)) + 2 + cost (row (k :: l)) + worth (row (k :: l))
  omega

theorem near_nil (F : ℕ → ℕ → ℕ → ℕ → ℕ → ℕ → α) : near F ([], []) = F 0 0 0 0 0 0 := by
  simp [near, limb, bits_nil, has]

theorem Runs.complete {l u : List ℕ} {s : Arms} (C : Checked) (h : Runs mood l) (e : Rep (row l) s) (hs : Alive s u) (ha : Alive (arms l) u)
    (long : 16380 ≤ l.length + u.length) : ∃ l', l'.reverse <+: l.reverse ++ u ∧ Ends mood l' := by
  by_cases stop : Stops mood l
  --> stop : Stops mood l
  · exact ⟨l, by simp, h, stop⟩
  --> stop : ¬Stops mood l
  match u with
  --> hs : Alive s [];  ha : Alive (arms l) [];  long : 16380 ≤ l.length + [].length
  --> ⊢ ∃ l', l'.reverse <+: l.reverse ++ [] ∧ Ends mood l'
  | [] => exact ((solvent stop).1 ((h.invariant C).1.antisymm long)).elim
  | k :: u =>
    --> k : ℕ;  hs : Alive s (k :: u);  ha : Alive (arms l) (k :: u)
    --> long : 16380 ≤ l.length + (k :: u).length  ⊢ ∃ l', l'.reverse <+: l.reverse ++ k :: u ∧ Ends mood l'
    have pos := C.allowed row_lt e hs
    --> pos : count (row l) k ≠ 0
    simpa using Runs.complete (l := k :: l) (u := u) C ⟨h, stop, not_or.2 ⟨hs.2.1.1.ne', (ha.cut ..).2.2.1⟩, hs.1, pos⟩
      ((C.edge row_lt hs.1 hs.2.1.1.ne' pos).2.2 s e) ((hs.cut ..).2.2.2.cut ..) (ha.cut ..).2.2.2 (by simp at long ⊢; /-> long : 16380 ≤ l.length + (u.length + 1)  ⊢ 16380 ≤ l.length + 1 + u.length -/ omega)

open Classical in
def leaf (mood : ℕ) (l : List ℕ) : ℝ :=
  if l = [] then 1 else if Ends mood l.reverse then odds l.reverse * ratio (wealth mood []) mood l.reverse else 0

theorem leaf_ne_zero (C : Checked) : leaf mood l ≠ 0 ↔ l = [] ∨ Ends mood l.reverse := by
  have (h : Ends mood l.reverse) := ((W_pos low_pos _).trans_le (h.1.invariant C).2.1).ne'
  --> this : Ends mood l.reverse → odds l.reverse * ratio (wealth mood []) mood l.reverse ≠ 0
  unfold leaf
  --> ⊢ (if l = [] then 1 else if Ends mood l.reverse then odds l.reverse * ratio (wealth mood []) mood l.reverse else 0) ≠ 0 ↔ l = [] ∨ Ends mood l.reverse
  split_ifs <;> simp_all

theorem leaf_code (C : Checked) (mood : ℕ) : Code Slow Shigh (leaf mood) where
  mem l := by
    --> ⊢ leaf mood l ∈ Set.Icc 0 (W Shigh l)
    unfold leaf
    --> ⊢ (if l = [] then 1 else if Ends mood l.reverse then odds l.reverse * ratio (wealth mood []) mood l.reverse else 0) ∈ Set.Icc 0 (W Shigh l)
    split_ifs with e h
    --> e : l = []  ⊢ 1 ∈ Set.Icc 0 (W Shigh l)
    · simp [e, W]
    --> e : ¬l = [];  h : Ends mood l.reverse
    --> ⊢ odds l.reverse * ratio (wealth mood []) mood l.reverse ∈ Set.Icc 0 (W Shigh l)
    · exact (h.1.invariant C).2.imp (W_pos low_pos _).le.trans (by simp [W])
    --> e : ¬l = [];  h : ¬Ends mood l.reverse  ⊢ 0 ∈ Set.Icc 0 (W Shigh l)
    · simp [(W_pos high_pos l).le]
  free ne hl hr pre := List.reverse_inj.1 (((leaf_ne_zero C).1 hr |>.resolve_left (pre.ne_nil ne)).1.unique
    ((leaf_ne_zero C).1 hl |>.resolve_left ne).2 pre.reverse)
  complete := ⟨16380, fun u hu long => by
    --> ⊢ ∃ l, l <+: u ∧ l.length ≤ 16380 ∧ (fun l => l ≠ [] ∧ W Slow l ≤ leaf mood l) l
    obtain ⟨l, pre, h⟩ := Runs.complete (mood := mood) (l := []) C trivial (by simp [Rep, near_nil, row, C.start]) hu hu (by simpa)
    --> l : List ℕ;  pre : l.reverse <+: [].reverse ++ u;  h : Ends mood l
    obtain ⟨short, le, -⟩ := h.1.invariant C
    --> short : l.length ≤ 16380;  le : W Slow l ≤ odds l * ratio (wealth mood []) mood l
    have := h.2.1
    --> this : l ≠ []
    exact ⟨_, pre, by simpa, by simpa, by simpa [leaf, W, this, h] using le⟩⟩

def Wins (mood : ℕ) (d : Draw) (id : ℕ) (l : List ℕ) : Prop := Ends mood l ∧ uniform d (id * 2 ^ 15 + 2) < ratio even mood l

def Result (mood : ℕ) (d : Draw) (id x : ℕ) : Prop :=
  (∃ n, x = id * 2 ^ 14 + n ∧ Wins mood d id (walk d id n)) ∨ x = 0 ∧ ∀ n, ¬Wins mood d id (walk d id n)

theorem attempt_spec (C : Checked) {t y : ℕ} (h : Runs mood (walk d id t)) (go : ¬Stops mood (walk d id t))
    (e : Edge d id (t + 1) y ∧ y % 16 = act d id t) : Result mood d id
    (near (Sattempt (16380 - t) d mood (id * 2 ^ 14 + (t + 1)) y (budget mood (walk d id t) - cost (y / 16 % 2 ^ 18) + 2)) (arms (walk d id t))) := by
  have short := length_walk ▸ (h.invariant C).1.lt_of_ne (solvent go).1
  --> short : t < 16380
  have now {n} (w : Wins mood d id (walk d id n)) : t < n := not_le.1 fun le => go (h.unique w.1.2 (walk_suffix le) ▸ w.1.2)
  have step : act d id t :: walk d id t = walk d id (t + 1) := rfl
  have stops := (Stops.eq_1 mood (walk d id (t + 1))).to_iff.trans (and_iff_right (List.cons_ne_nil _ _))
  --> stops : Stops mood (walk d id (t + 1)) ↔ Halt mood (16381 - (walk d id (t + 1)).length) (budget mood (walk d id (t + 1))) (row (walk d id (t + 1))) (arms (walk d id (t + 1)))
  rewrite [length_walk, show 16381 - (t + 1) = 16380 - t by omega] at stops
  --> stops : Stops mood (walk d id (t + 1)) ↔ Halt mood (16380 - t) (budget mood (walk d id (t + 1))) (row (walk d id (t + 1))) (arms (walk d id (t + 1)))
  rewrite [attempt_eq, if_neg (by omega), accept_eq C, e.2, e.1.1, ← step, ← budget, ← arms, step, ← wealth,
    show (id * 2 ^ 14 + (t + 1)) / 2 ^ 14 = id by omega]
  by_cases dead : act d id t = 0 ∨ Dead (cut 63 63 (arms (walk d id t))) (act d id t)
  --> dead : act d id t = 0 ∨ Dead (cut 63 63 (arms (walk d id t))) (act d id t)  ⊢ (long)
  · exact .inr ⟨if_pos dead, fun n w => (w.1.1.suffix (walk_suffix (now w))).2.2.1 dead⟩
  --> dead : ¬(act d id t = 0 ∨ Dead (cut 63 63 (arms (walk d id t))) (act d id t))  ⊢ (long)
  have runs : Runs mood (walk d id (t + 1)) :=
    ⟨h, go, dead, Nat.mod_lt _ (by simp), C.possible row_lt (digit_iid.lt ..) (randint_lt _ _ fine_pos) (not_or.1 dead).1⟩
  rewrite [if_neg dead]
  by_cases stop : Stops mood (walk d id (t + 1))
  --> stop : Stops mood (walk d id (t + 1))  ⊢ (long)
  · rewrite [if_pos (stops.1 stop), pow_sub₀ _ (one_pos.trans_le one_le_base).ne' (Ends.rich C ⟨runs, stop⟩), ← div_eq_mul_inv, one_div_div]
    --> ⊢ Result mood d id (if uniform d (id * 2 ^ 15 + 2) < Sbase ^ even / Sbase ^ wealth mood (walk d id (t + 1)) then id * 2 ^ 14 + (t + 1) else 0)
    split_ifs with accept
    --> accept : uniform d (id * 2 ^ 15 + 2) < Sbase ^ even / Sbase ^ wealth mood (walk d id (t + 1))
    --> ⊢ Result mood d id (id * 2 ^ 14 + (t + 1))
    exacts [.inl ⟨_, rfl, ⟨runs, stop⟩, accept⟩, .inr ⟨rfl, fun n w => accept (w.1.1.unique stop (walk_suffix (now w)) ▸ w.2)⟩]
  --> stop : ¬Stops mood (walk d id (t + 1))  ⊢ (long)
  · rewrite [if_neg (mt stops.2 stop), Nat.sub_sub, add_assoc]
    --> ⊢ Result mood d id (near (Sattempt (16380 - (t + 1)) d mood (id * 2 ^ 14 + (t + 1 + 1)) (Sadvance d (id * 2 ^ 14 + (t + 1)) y) (budget mood (walk d id (t + 1)) - cost (Sadvance d (id * 2 ^ 14 + (t + 1)) y / 16 % 2 ^ 18) + 2)) (arms (walk d id (t + 1))))
    exact attempt_spec C runs stop (e.1.step C)
termination_by 16380 - t

theorem advance_dep (h : i / 2 ^ 14 = id) : Dep {j | j / 2 ^ 15 = id} (Sadvance · i y) :=
  (((dep_randint (j := 2 * i) (by simp; omega) (Nat.two_pow_pos 56)).map (if i % 4 = 0 then · else y / 2 ^ 22)).map₂
    (dep_randint (j := 2 * i + 1) (by simp; omega) fine_pos) fun u z => move (y / 16 % 2 ^ 18) (u % 2 ^ 14) z + u / 2 ^ 14 * 2 ^ 22).congr
    fun d => by simp only [E.Sadvance, E.Srare, move_def, fine_def, Nat.sub_zero]

theorem attempt_dep (C : Checked) {b : ℕ} (h : i / 2 ^ 14 = id ∧ i % 2 ^ 14 + n ≤ 16381) :
    Dep {j | j / 2 ^ 15 = id} fun d => near (Sattempt n d mood i y b) s := by
  induction n using Nat.strong_induction_on generalizing i y b s with | _ n ih =>
  --> ih : ∀ m < n, ∀ {s : Arms} {i y b : ℕ}, i / 2 ^ 14 = id ∧ i % 2 ^ 14 + m ≤ 16381 → Dep {j | j / 2 ^ 15 = id} fun d => near (Sattempt m d mood i y b) s
  refine .congr ?_ fun _ => attempt_eq
  --> ⊢ Dep {j | j / 2 ^ 15 = id} fun x => if n = 0 then 0 else if y % 16 = 0 ∨ Dead (cut 63 63 s) (y % 16) then 0 else if Halt mood n b (y / 16 % 2 ^ 18) (after (cut 63 63 s) (y % 16)) then Saccept x i y b else near (Sattempt (n - 1) x mood (i + 1) (Sadvance x i y) (b - cost (Sadvance x i y / 16 % 2 ^ 18) + 2)) (after (cut 63 63 s) (y % 16))
  split_ifs
  --> h✝ : n = 0  ⊢ Dep {j | j / 2 ^ 15 = id} fun x => 0
  · exact .const 0
  --> h✝¹ : ¬n = 0;  h✝ : y % 16 = 0 ∨ Dead (cut 63 63 s) (y % 16)  ⊢ Dep {j | j / 2 ^ 15 = id} fun x => 0
  · exact .const 0
  --> h✝² : ¬n = 0;  h✝¹ : ¬(y % 16 = 0 ∨ Dead (cut 63 63 s) (y % 16))
  --> h✝ : Halt mood n b (y / 16 % 2 ^ 18) (after (cut 63 63 s) (y % 16))
  --> ⊢ Dep {j | j / 2 ^ 15 = id} fun x => Saccept x i y b
  · classical
    exact (((uniform_lt (i / 2 ^ 14 * 2 ^ 15 + 2) _).1.mono (by simp; omega)).map fun p => if p then i else 0).congr
      fun d => (accept_eq C).trans (if_congr .rfl rfl rfl)
  --> h✝² : ¬n = 0;  h✝¹ : ¬(y % 16 = 0 ∨ Dead (cut 63 63 s) (y % 16))
  --> h✝ : ¬Halt mood n b (y / 16 % 2 ^ 18) (after (cut 63 63 s) (y % 16))
  --> ⊢ Dep {j | j / 2 ^ 15 = id} fun x => …
  · exact (advance_dep h.1).bind (fun x d => near (Sattempt (n - 1) d mood (i + 1) x (b - cost (x / 16 % 2 ^ 18) + 2)) _)
      fun _ => ih _ (by omega) (by omega)

theorem try_spec (C : Checked) (mood id : ℕ) :
    Dep {j | j / 2 ^ 15 = id} (Stry · mood (id * 2 ^ 14)) ∧ ∀ d, Result mood d id (Stry d mood (id * 2 ^ 14)) := by
  simp only [E.Stry, ← near_nil, ← capital_def, ← cost_def]
  --> ⊢ (Dep {j | j / 2 ^ 15 = id} fun x => near (Sattempt 16380 x mood (id * 2 ^ 14 + 1) (Sadvance x (id * 2 ^ 14) 0) (capital mood + 512 - cost (Sadvance x (id * 2 ^ 14) 0 / 16 % 2 ^ 18) + 2)) ([], [])) ∧ ∀ (d : Draw), Result mood d id (near (Sattempt 16380 d mood (id * 2 ^ 14 + 1) (Sadvance d (id * 2 ^ 14) 0) (capital mood + 512 - cost (Sadvance d (id * 2 ^ 14) 0 / 16 % 2 ^ 18) + 2)) ([], []))
  refine ⟨(advance_dep (by omega)).bind (fun x d => near (Sattempt 16380 d mood _ x (capital mood + 512 - cost (x / 16 % 2 ^ 18) + 2)) _)
    fun _ => attempt_dep C (by omega), fun d => ?_⟩
  --> d : Draw
  have := attempt_spec (mood := mood) (d := d) (id := id) (t := 0) C trivial (·.1 rfl) ((Edge.start (y := 0) (by simp)).step C)
  --> this : Result mood d id (near (Sattempt (16380 - 0) d mood (id * 2 ^ 14 + (0 + 1)) (Sadvance d (id * 2 ^ 14 + 0) 0) (budget mood (walk d id 0) - cost (Sadvance d (id * 2 ^ 14 + 0) 0 / 16 % 2 ^ 18) + 2)) (arms (walk d id 0)))
  rewrite [walk, arms, budget, add_zero, zero_add, Nat.sub_zero] at this
  --> this : Result mood d id (near (Sattempt 16380 d mood (id * 2 ^ 14 + 1) (Sadvance d (id * 2 ^ 14) 0) (capital mood + 512 - cost (Sadvance d (id * 2 ^ 14) 0 / 16 % 2 ^ 18) + 2)) ([], []))
  exact this

def path (d : Draw) (x : ℕ) : List ℕ := (walk d (x / 2 ^ 14) (x % 2 ^ 14)).reverse

theorem length_path {x : ℕ} : (path d x).length = x % 2 ^ 14 := by rw [path, List.length_reverse, length_walk]

theorem path_empty {x : ℕ} : path d x = [] ↔ x % 2 ^ 14 = 0 := by rw [← List.length_eq_zero_iff, length_path]

theorem try_fits (C : Checked) : Fits {j | j / 2 ^ 15 = id} (leaf mood) (· = []) fun d => path d (Stry d mood (id * 2 ^ 14)) := by
  let X (d) := Stry d mood (id * 2 ^ 14)
  have spec (d) : path d (X d) = (walk d id (X d % 2 ^ 14)).reverse ∧ X d % 2 ^ 14 ≤ 16380 ∧
      (Wins mood d id (walk d id (X d % 2 ^ 14)) ∨ X d = 0 ∧ ∀ n, ¬Wins mood d id (walk d id n)) := by
    have := (try_spec C mood id).2 d
    --> this : Result mood d id (Stry d mood (id * 2 ^ 14))
    obtain ⟨n, e : X d = _, w⟩ | ⟨e : X d = 0, w⟩ := this
    --> n : ℕ;  e : X d = id * 2 ^ 14 + n;  w : Wins mood d id (walk d id n)
    · have := length_walk ▸ (w.1.1.invariant C).1
      --> this : n ≤ 16380
      rw [path, show X d % 2 ^ 14 = n by omega]
      --> ⊢ (walk d (X d / 2 ^ 14) n).reverse = (walk d id n).reverse ∧ n ≤ 16380 ∧ (Wins mood d id (walk d id n) ∨ …)
      exact ⟨by congr; omega, this, .inl w⟩
    --> e : X d = 0;  w : ∀ (n : ℕ), ¬Wins mood d id (walk d id n)
    · simp [e, w, path, walk]
  have iff {d l} (ne : l ≠ []) : path d (X d) = l ↔ walk d id l.reverse.length = l.reverse ∧ Wins mood d id l.reverse := by
    rw [(spec d).1, List.reverse_eq_iff]
    --> ⊢ walk d id (X d % 2 ^ 14) = l.reverse ↔ walk d id l.reverse.length = l.reverse ∧ Wins mood d id l.reverse
    obtain w | ⟨e, w⟩ := (spec d).2.2
    --> w : Wins mood d id (walk d id (X d % 2 ^ 14))
    · refine ⟨fun e => by simpa [← e, length_walk], fun ⟨e, w'⟩ => ?_⟩
      --> x✝ : walk d id l.reverse.length = l.reverse ∧ Wins mood d id l.reverse
      --> e : walk d id l.reverse.length = l.reverse;  w' : Wins mood d id l.reverse
      --> ⊢ walk d id (X d % 2 ^ 14) = l.reverse
      rw [← e] at w' ⊢
      --> w' : Wins mood d id (walk d id l.reverse.length)
      --> ⊢ walk d id (X d % 2 ^ 14) = walk d id l.reverse.length
      exact (le_total ..).elim (w'.1.1.unique w.1.2 ∘ walk_suffix) fun le => (w.1.1.unique w'.1.2 (walk_suffix le)).symm
    --> e : X d = 0;  w : ∀ (n : ℕ), ¬Wins mood d id (walk d id n)
    · exact iff_of_false (by simpa [e, walk]) fun h => w _ (h.1.symm ▸ h.2)
  refine ⟨((try_spec C mood id).1.bind (fun x d => (walk d id (x % 2 ^ 14)).reverse)
    fun e => ((walk_dep (spec e).2.1).mono fun _ => And.left).map _).congr fun d => (spec d).1,
    fun d => (leaf_ne_zero C).2 (or_iff_not_imp_left.2 fun ne => ((iff ne).1 rfl).2.1), fun a => ?_⟩
  --> a : List ℕ
  --> ⊢ ∃ c, ∀ (b : List ℕ), (b = []) = (a = []) → (pr fun x => path x (Stry x mood (id * 2 ^ 14)) = b) = c * leaf mood b
  obtain rfl | ha := eq_or_ne a []
  --> ⊢ ∃ c, ∀ (b : List ℕ), (b = []) = ([] = []) → …
  · exact ⟨pr fun d => path d (X d) = [], by simp [leaf, X]⟩
  --> ha : a ≠ []
  refine ⟨ratio even mood [], fun l e => ?_⟩
  --> l : List ℕ;  e : (l = []) = (a = [])
  --> ⊢ (pr fun x => path x (Stry x mood (id * 2 ^ 14)) = l) = ratio even mood [] * leaf mood l
  have ne := mt e.mp ha
  --> ne : ¬l = []
  rw [pr_congr fun _ => iff ne, leaf, if_neg ne]
  --> ⊢ (pr fun x => walk x id l.reverse.length = l.reverse ∧ Wins mood x id l.reverse) = ratio even mood [] * if Ends mood l.reverse then odds l.reverse * ratio (wealth mood []) mood l.reverse else 0
  by_cases h : Ends mood l.reverse
  swap; /-> h : ¬Ends mood l.reverse -/ · simp [Wins, h]
  --> h : Ends mood l.reverse
  have := one_le_base
  --> this : 1 ≤ Sbase
  obtain ⟨dep, law⟩ := uniform_lt (id * 2 ^ 15 + 2) (ratio even mood l.reverse)
  --> dep : Dep {id * 2 ^ 15 + 2} fun x => uniform x (id * 2 ^ 15 + 2) < ratio even mood l.reverse
  --> law : 0 ≤ ratio even mood l.reverse → ratio even mood l.reverse ≤ 1 → (pr fun x => uniform x (id * 2 ^ 15 + 2) < ratio even mood l.reverse) = ratio even mood l.reverse
  simp only [Wins, h, true_and, if_true]
  --> ⊢ (pr fun x => … ∧ uniform x (id * 2 ^ 15 + 2) < ratio even mood l.reverse) = ratio even mood [] * (odds l.reverse * …)
  rw [pr_and (by simp; omega) ((walk_dep (h.1.invariant C).1).map (· = l.reverse)) dep, walk_law,
    law (by unfold ratio; positivity) (div_le_one_of_le₀ (pow_le_pow_right₀ this (h.rich C)) (by positivity))]
  --> ⊢ odds l.reverse * ratio even mood l.reverse = …
  unfold ratio
  --> ⊢ odds l.reverse * (Sbase ^ even / Sbase ^ wealth mood l.reverse) = Sbase ^ even / Sbase ^ wealth mood [] * (odds l.reverse * (Sbase ^ wealth mood [] / Sbase ^ wealth mood l.reverse))
  field_simp

theorem leaf_fits (C : Checked) (h : n < 2 ^ 7) :
    Fits {j | j / 2 ^ 22 = t ∧ j / 2 ^ 15 % 2 ^ 7 ≤ n} (leaf mood) (· = []) fun d => path d (Sleaf n d mood t) := by
  induction n with
  --> h : 0 < 2 ^ 7
  --> ⊢ Fits {j | j / 2 ^ 22 = t ∧ j / 2 ^ 15 % 2 ^ 7 ≤ 0} (leaf mood) (fun x => x = []) fun d => path d (Sleaf 0 d mood t)
  | zero => exact (Fits.const (o := []) (if_pos rfl) (by simp)).congr subset_rfl fun d => by rw [E.Sleaf]; /-> d : Draw  ⊢ path d (if 0 = 0 then 0 else have i := Stry d mood ((t * 2 ^ 7 + 0) * 2 ^ 14); if i % 2 ^ 14 ≠ 0 then i else Sleaf (0 - 1) d mood t) = [] -/ rfl
  | succ n ih =>
    --> ih : n < 2 ^ 7 → Fits {j | j / 2 ^ 22 = t ∧ j / 2 ^ 15 % 2 ^ 7 ≤ n} (leaf mood) (fun x => x = []) fun d => path d (Sleaf n d mood t)
    --> h : n + 1 < 2 ^ 7
    --> ⊢ Fits {j | j / 2 ^ 22 = t ∧ j / 2 ^ 15 % 2 ^ 7 ≤ n + 1} (leaf mood) (fun x => x = []) fun d => path d (Sleaf (n + 1) d mood t)
    refine ((try_fits (id := t * 2 ^ 7 + (n + 1)) C).retry (ih (by omega))
      (Set.disjoint_left.2 fun _ => by simp; omega)).congr (fun _ => by simp; omega) fun d => ?_
    --> d : Draw
    --> ⊢ path d (Sleaf (n + 1) d mood t) = if path d (Stry d mood ((t * 2 ^ 7 + (n + 1)) * 2 ^ 14)) = [] then path d (Sleaf n d mood t) else path d (Stry d mood ((t * 2 ^ 7 + (n + 1)) * 2 ^ 14))
    rw [E.Sleaf, if_neg n.succ_ne_zero]
    --> ⊢ path d (have i := Stry d mood ((t * 2 ^ 7 + (n + 1)) * 2 ^ 14); if i % 2 ^ 14 ≠ 0 then i else Sleaf (n + 1 - 1) d mood t) = …
    simp only [path_empty, ite_not, apply_ite (path d), Nat.add_sub_cancel]

theorem leaf_time (C : Checked) (h : n < 2 ^ 7) : Sleaf n d mood t % 2 ^ 14 = 0 ∨ Sleaf n d mood t / 2 ^ 21 = t := by
  induction n using Nat.strong_induction_on with | _ n ih =>
  --> ih : ∀ m < n, m < 2 ^ 7 → Sleaf m d mood t % 2 ^ 14 = 0 ∨ Sleaf m d mood t / 2 ^ 21 = t
  rewrite [E.Sleaf]
  --> ⊢ (if n = 0 then 0 else have i := Stry d mood ((t * 2 ^ 7 + n) * 2 ^ 14); if i % 2 ^ 14 ≠ 0 then i else Sleaf (n - 1) d mood t) % 2 ^ 14 = 0 ∨ (if n = 0 then 0 else have i := Stry d mood ((t * 2 ^ 7 + n) * 2 ^ 14); if i % 2 ^ 14 ≠ 0 then i else Sleaf (n - 1) d mood t) / 2 ^ 21 = t
  dsimp only
  --> ⊢ (if n = 0 then 0 else if … % 2 ^ 14 ≠ 0 then … else Sleaf (n - 1) d mood t) % 2 ^ 14 = 0 ∨ (if n = 0 then 0 else if Stry d mood ((t * 2 ^ 7 + n) * 2 ^ 14) % 2 ^ 14 ≠ 0 then Stry d mood ((t * 2 ^ 7 + n) * 2 ^ 14) else Sleaf (n - 1) d mood t) / 2 ^ 21 = t
  split_ifs
  --> h✝ : n = 0  ⊢ 0 % 2 ^ 14 = 0 ∨ 0 / 2 ^ 21 = t
  · exact .inl rfl
  --> h✝¹ : ¬n = 0;  h✝ : Stry d mood ((t * 2 ^ 7 + n) * 2 ^ 14) % 2 ^ 14 ≠ 0
  --> ⊢ Stry d mood ((t * 2 ^ 7 + n) * 2 ^ 14) % 2 ^ 14 = 0 ∨ Stry d mood ((t * 2 ^ 7 + n) * 2 ^ 14) / 2 ^ 21 = t
  · obtain ⟨k, e, w⟩ | ⟨e, -⟩ := (try_spec C mood (t * 2 ^ 7 + n)).2 d
    --> k : ℕ;  e : Stry d mood ((t * 2 ^ 7 + n) * 2 ^ 14) = (t * 2 ^ 7 + n) * 2 ^ 14 + k
    --> w : Wins mood d (t * 2 ^ 7 + n) (walk d (t * 2 ^ 7 + n) k)
    exacts [by have := length_walk ▸ (w.1.1.invariant C).1; omega, by omega]
  --> h✝¹ : ¬n = 0;  h✝ : ¬Stry d mood ((t * 2 ^ 7 + n) * 2 ^ 14) % 2 ^ 14 ≠ 0
  --> ⊢ Sleaf (n - 1) d mood t % 2 ^ 14 = 0 ∨ Sleaf (n - 1) d mood t / 2 ^ 21 = t
  · exact ih _ (by omega) (by omega)

/-! ### Scans -/

/-- Checks the action `k`, and then the leaves `L` from step `t` on. -/
def scan : ℕ → (ℕ → List ℕ) → ℕ → Arms → ℕ → ℕ
  | 0, _, _, _, _ => 0
  | n + 1, L, t, s, k => if t = (L 0).length then if L 1 = [] then 0 else scan n (fun j => L (j + 1)) 0 s k
    else if Dead (cut 126 126 s) k then 1 else scan n L (t + 1) (after (cut 126 126 s) k) ((L 0).getD t 0)

theorem scanner_spec (C : Checked) {D : ℕ → ℕ} (zero : ∀ j ≥ 32, D j = 0) (e : Edge d (D 0 / 2 ^ 14) t y)
    (h : i = D 0 / 2 ^ 14 * 2 ^ 14 + t ∧ t ≤ D 0 % 2 ^ 14) : scanner n d i y s D = scan n (fun j => path d (D j)) t s (y % 16) := by
  induction n generalizing D t y i s with
  --> ⊢ scanner 0 d i y s D = scan 0 (fun j => path d (D j)) t s (y % 16)
  | zero => rw [scanner_eq (zero 32 le_rfl), if_pos rfl, scan]
  | succ n ih =>
    --> ih : ∀ {s : Arms} {t i y : ℕ} {D : ℕ → ℕ}, (∀ j ≥ 32, D j = 0) → Edge d (D 0 / 2 ^ 14) t y → i = D 0 / 2 ^ 14 * 2 ^ 14 + t ∧ t ≤ D 0 % 2 ^ 14 → scanner n d i y s D = scan n (fun j => path d (D j)) t s (y % 16)
    --> ⊢ scanner (n + 1) d i y s D = scan (n + 1) (fun j => path d (D j)) t s (y % 16)
    rewrite [scanner_eq (zero 32 le_rfl), if_neg n.succ_ne_zero, scan, Nat.add_sub_cancel, length_path]
    refine if_ctx_congr (by omega) (fun _ => if_congr path_empty.symm rfl ?_) fun _ => if_congr .rfl rfl ?_
    --> x✝ : t = D 0 % 2 ^ 14
    --> ⊢ (scanner n d (D 1 / 2 ^ 14 * 2 ^ 14) (y % 16) s fun j => D (j + 1)) = scan n (fun j => path d (D (j + 1))) 0 s (y % 16)
    · rw [ih (fun _ _ => zero _ (by omega)) (.start (by omega)) (by rw [zero_add]; omega), Nat.mod_mod]
    --> x✝ : ¬t = D 0 % 2 ^ 14
    --> ⊢ scanner n d (i + 1) (Sadvance d i y) (after (cut 126 126 s) (y % 16)) D = scan n (fun j => path d (D j)) (t + 1) (after (cut 126 126 s) (y % 16)) ((path d (D 0)).getD t 0)
    · rewrite [h.1, ih zero (e.step C).1 (by omega), (e.step C).2]
      --> ⊢ scan n (fun j => path d (D j)) (t + 1) (after (cut 126 126 s) (y % 16)) (act d (D 0 / 2 ^ 14) t) = …
      refine congrArg _ ?_
      --> ⊢ act d (D 0 / 2 ^ 14) t = (path d (D 0)).getD t 0
      rewrite [path, reverse_walk, List.getD_eq_getElem _ _ (by simp; /-> ⊢ t < D 0 % 2 ^ 14 -/ omega)]
      --> ⊢ act d (D 0 / 2 ^ 14) t = (List.map (act d (D 0 / 2 ^ 14)) (List.range (D 0 % 2 ^ 14)))[t]
      simp

theorem scan_sound {L U : ℕ → List ℕ} (e : ∀ j, L j ≠ [] → U j = L j ++ U (j + 1)) (ok : ¬Dead (cut 126 126 s) k)
    (h : Alive (after (cut 126 126 s) k) ((L 0).drop t ++ U 1)) (ht : t ≤ (L 0).length) : scan n L t s k = 0 := by
  fun_induction scan n L t s k generalizing U with
  | case1 | case2 => rfl
  --> ne : ¬L✝ 1 = []
  --> ih : ∀ {U : ℕ → List ℕ}, (∀ (j : ℕ), (fun j => L✝ (j + 1)) j ≠ [] → U j = (fun j => L✝ (j + 1)) j ++ U (j + 1)) → ¬Dead (cut 126 126 s✝) k✝ → Alive (after (cut 126 126 s✝) k✝) (List.drop 0 ((fun j => L✝ (j + 1)) 0) ++ U 1) → 0 ≤ ((fun j => L✝ (j + 1)) 0).length → scan n✝ (fun j => L✝ (j + 1)) 0 s✝ k✝ = 0
  --> e : ∀ (j : ℕ), L✝ j ≠ [] → U j = L✝ j ++ U (j + 1);  ok : ¬Dead (cut 126 126 s✝) k✝
  --> h : Alive (after (cut 126 126 s✝) k✝) (List.drop (L✝ 0).length (L✝ 0) ++ U 1)
  --> ht : (L✝ 0).length ≤ (L✝ 0).length  ⊢ scan n✝ (fun j => L✝ (j + 1)) 0 s✝ k✝ = 0
  | case3 _ _ _ _ ne ih => exact ih (U := fun j => U (j + 1)) (fun _ => e _) ok (by simpa [e 1 ne] using h) (Nat.zero_le _)
  --> h✝¹ : ¬t✝ = (L✝ 0).length;  h✝ : Dead (cut 126 126 s✝) k✝
  --> e : ∀ (j : ℕ), L✝ j ≠ [] → U j = L✝ j ++ U (j + 1);  ok : ¬Dead (cut 126 126 s✝) k✝
  --> h : Alive (after (cut 126 126 s✝) k✝) (List.drop t✝ (L✝ 0) ++ U 1);  ht : t✝ ≤ (L✝ 0).length  ⊢ 1 = 0
  | case4 => contradiction
  | case5 _ _ _ _ _ ne _ ih =>
    --> ne : ¬t✝ = (L✝ 0).length;  h✝ : ¬Dead (cut 126 126 s✝) k✝
    --> ih : ∀ {U : ℕ → List ℕ}, (∀ (j : ℕ), L✝ j ≠ [] → U j = L✝ j ++ U (j + 1)) → ¬Dead (cut 126 126 (after (cut 126 126 s✝) k✝)) ((L✝ 0).getD t✝ 0) → Alive (after (cut 126 126 (after (cut 126 126 s✝) k✝)) ((L✝ 0).getD t✝ 0)) (List.drop (t✝ + 1) (L✝ 0) ++ U 1) → t✝ + 1 ≤ (L✝ 0).length → scan n✝ L✝ (t✝ + 1) (after (cut 126 126 s✝) k✝) ((L✝ 0).getD t✝ 0) = 0
    --> e : ∀ (j : ℕ), L✝ j ≠ [] → U j = L✝ j ++ U (j + 1);  ok : ¬Dead (cut 126 126 s✝) k✝
    --> h : Alive (after (cut 126 126 s✝) k✝) (List.drop t✝ (L✝ 0) ++ U 1);  ht : t✝ ≤ (L✝ 0).length
    --> ⊢ scan n✝ L✝ (t✝ + 1) (after (cut 126 126 s✝) k✝) ((L✝ 0).getD t✝ 0) = 0
    have lt := ht.lt_of_ne ne
    --> lt : t✝ < (L✝ 0).length
    rw [List.drop_eq_getElem_cons lt, ← List.getD_eq_getElem _ 0] at h
    --> h : Alive (after (cut 126 126 s✝) k✝) ((L✝ 0).getD t✝ 0 :: List.drop (t✝ + 1) (L✝ 0) ++ U 1)
    exact ih e (h.cut ..).2.2.1 (h.cut ..).2.2.2 lt

abbrev Inside (j i : ℕ) : Prop := i < 32 ∧ Swindow j 0 + i < Swindow j 1

def window (j : ℕ) (A : Stack) (i : ℕ) : List ℕ := if Inside j i then A.getD (Swindow j 0 + i) [] else []

def Fails (h j : ℕ) (A : Stack) : Prop := j % 4 = 0 ∧ 2 ^ 19 % j = 0 ∧ h % j = 0 ∧ scan (Swindow j 2) (window j A) 0 ([], []) 0 ≠ 0

theorem window_sound {A : Stack} (j : ℕ) (h : Canonical A.flatten) : scan n (window j A) 0 ([], []) 0 = 0 := by
  let U (i : ℕ) := (A.drop (Swindow j 0 + i)).flatten
  have alive (i : ℕ) : Canonical (U i) := by
    rw [← A.take_append_drop (Swindow j 0 + i), List.flatten_append] at h
    --> h : Canonical ((List.take (Swindow j 0 + i) A).flatten ++ (List.drop (Swindow j 0 + i) A).flatten)
    exact h.right
  have e (i) (ne : window j A i ≠ []) : U i = window j A i ++ U (i + 1) := by
    obtain ⟨inside, ne⟩ := ite_ne_right_iff.1 ne
    --> inside : Inside j i;  ne : List.getD A (Swindow j 0 + i) [] ≠ []
    have lt := not_le.1 (mt (List.getD_eq_default _ _) ne)
    --> lt : Swindow j 0 + i < List.length A
    unfold U
    --> ⊢ (List.drop (Swindow j 0 + i) A).flatten = window j A i ++ (List.drop (Swindow j 0 + (i + 1)) A).flatten
    rw [window, if_pos inside, List.drop_eq_getElem_cons lt, List.getD_eq_getElem _ _ lt, List.flatten_cons, add_assoc]
  refine scan_sound e (by decide) ?_ (Nat.zero_le _)
  --> ⊢ Alive (after (cut 126 126 ([], [])) 0) (List.drop 0 (window j A 0) ++ U 1)
  by_cases ne : window j A 0 = []
  --> ne : window j A 0 = []
  exacts [by rw [ne]; exact alive 1, (e 0 ne ▸ alive 0 :)]

def rule (m : ℕ) : Rule where
  ν h := leaf (Smood m h)
  cut h j A := j = 1 ∧ A = [[]] ∨ j ≤ Sspan h ∧ Fails h j A
  size := by
    --> ⊢ ∀ {h j : ℕ} {A : Stack}, j = 1 ∧ A = [[]] ∨ j ≤ Sspan h ∧ Fails h j A → ∃ k, j = 2 ^ k ∧ j ∣ h
    rintro h j A (⟨rfl, -⟩ | ⟨-, -, pow, dvd, -⟩)
    --> h : ℕ;  A : Stack  ⊢ ∃ k, 1 = 2 ^ k ∧ 1 ∣ h
    · exact ⟨0, by simp⟩
    --> h j : ℕ;  A : Stack;  pow : 2 ^ 19 % j = 0;  dvd : h % j = 0
    · exact ((Nat.dvd_prime_pow Nat.prime_two).1 (Nat.dvd_of_mod_eq_zero pow)).imp fun _ e => ⟨e.2, Nat.dvd_of_mod_eq_zero dvd⟩
  empty _ := .inl ⟨rfl, rfl⟩
  sound c h := by simp [c.resolve_right (·.2.2.2.2 (window_sound _ h))]

/-! ### The tape -/

def Holds (d : Draw) (T : ℕ → ℕ) (t v : ℕ) : Stack → Prop
  | [] => v % 2 ^ 20 = 0
  | l :: A => v % 2 ^ 20 = A.length + 1 ∧ l = path d (v / 2 ^ 20) ∧ l ≠ [] ∧ ∃ p < t, v / 2 ^ 41 = p + 1 ∧ T (p + 1) = v ∧ Holds d T p (T p) A

variable {T before : ℕ → ℕ} {v j m : ℕ} {A : Stack}

theorem Holds.height (h : Holds d T t v A) : v % 2 ^ 20 = A.length := by cases A; /-> h : Holds d T t v []  ⊢ v % 2 ^ 20 = [].length -/ exacts [h, h.1]

theorem Holds.mono (h : Holds d T t v A) (le : t ≤ n) : Holds d T n v A := by
  cases A
  --> h : Holds d T t v []  ⊢ Holds d T n v []
  exacts [h, ⟨h.1, h.2.1, h.2.2.1, h.2.2.2.imp fun _ => .imp_left (by omega)⟩]

def pop (before : ℕ → ℕ) (v : ℕ) : ℕ := before (v / 2 ^ 41)

theorem Holds.pops (e : ∀ p ≤ t, before (p + 1) = T p) (h : Holds d T t (pop before v) A) (le : j ≤ A.length) :
    (path d (v / 2 ^ 20) :: A)[j]? = path d ((pop before)^[j] v / 2 ^ 20) ∧ Holds d T t ((pop before)^[j + 1] v) (A.drop j) := by
  induction j generalizing v A with
  | zero =>
    --> le : 0 ≤ List.length A
    --> ⊢ (path d (v / 2 ^ 20) :: A)[0]? = some (path d ((pop before)^[0] v / 2 ^ 20)) ∧ Holds d T t ((pop before)^[0 + 1] v) (List.drop 0 A)
    rewrite [Function.iterate_succ_apply, Function.iterate_zero_apply, Function.iterate_zero_apply, List.drop_zero]
    --> ⊢ (path d (v / 2 ^ 20) :: A)[0]? = some (path d (v / 2 ^ 20)) ∧ Holds d T t (pop before v) A
    exact ⟨List.getElem?_cons_zero, h⟩
  | succ j ih =>
    --> ih : ∀ {v : ℕ} {A : Stack}, Holds d T t (pop before v) A → j ≤ List.length A → (path d (v / 2 ^ 20) :: A)[j]? = some (path d ((pop before)^[j] v / 2 ^ 20)) ∧ Holds d T t ((pop before)^[j + 1] v) (List.drop j A)
    --> le : j + 1 ≤ List.length A
    --> ⊢ (path d (v / 2 ^ 20) :: A)[j + 1]? = some (path d ((pop before)^[j + 1] v / 2 ^ 20)) ∧ Holds d T t ((pop before)^[j + 1 + 1] v) (List.drop (j + 1) A)
    obtain _ | ⟨l, A⟩ := A
    --> h : Holds d T t (pop before v) [];  le : j + 1 ≤ [].length
    --> ⊢ [path d (v / 2 ^ 20)][j + 1]? = … ∧ Holds d T t ((pop before)^[j + 1 + 1] v) (List.drop (j + 1) [])
    · cases le
    --> l : List ℕ;  A : List (List ℕ);  h : Holds d T t (pop before v) (l :: A)
    --> le : j + 1 ≤ (l :: A).length
    --> ⊢ (path d (v / 2 ^ 20) :: l :: A)[j + 1]? = … ∧ Holds d T t ((pop before)^[j + 1 + 1] v) (List.drop (j + 1) (l :: A))
    obtain ⟨-, rfl, -, p, lt, time, -, h⟩ := h
    -- Without the rewriting, nanoda takes ten minutes.
    --> le : j + 1 ≤ (path d (pop before v / 2 ^ 20) :: A).length;  p : ℕ;  lt : p < t
    --> time : pop before v / 2 ^ 41 = p + 1;  h : Holds d T p (T p) A
    --> ⊢ (path d (v / 2 ^ 20) :: path d (pop before v / 2 ^ 20) :: A)[j + 1]? = … ∧ Holds d T t ((pop before)^[j + 1 + 1] v) (List.drop (j + 1) (path d (pop before v / 2 ^ 20) :: A))
    rewrite [List.getElem?_cons_succ, Function.iterate_succ_apply, Function.iterate_succ_apply, List.drop_succ_cons]
    --> ⊢ …[j]? = some (path d ((pop before)^[j] (pop before v) / 2 ^ 20)) ∧ Holds d T t ((pop before)^[j + 1] (pop before v)) (List.drop j A)
    exact @ih (pop before v) A (by rw [pop, time, e p lt.le]; exact h.mono lt.le) (Nat.le_of_succ_le_succ le)

def verdict := inner% block.Stape.Slink.eq_def Sverdict d Sj Sat

theorem verdict_eq (C : Checked) {F : ℕ → ℕ} (h : ∀ i, path d (F i / 2 ^ 21) = A.getD i []) :
    verdict d j F (Swindow j 0) (Swindow j 1) = scan (Swindow j 2) (window j A) 0 ([], []) 0 := by
  let D (i : ℕ) := if i < 32 then if Swindow j 0 + i < Swindow j 1 then F (Swindow j 0 + i) / 2 ^ 21 else 0 else 0
  have e : verdict d j F (Swindow j 0) (Swindow j 1) = scanner (Swindow j 2) d (D 0 / 2 ^ 14 * 2 ^ 14) 0 ([], []) D := by
    rewrite [scanner, List.drop_nil, near_nil, near_nil]
    --> ⊢ … = queue (Sscan (Swindow j 2) d (D 0 / 2 ^ 14 * 2 ^ 14) 0 0 0 0 0 0 0 0 0 0 0 0 0) D
    simp only [queue, D, Nat.reduceLT, if_true]
    kernel_rfl
  rewrite [e, scanner_spec (D := D) C (fun j _ => if_neg (by omega)) (.start (by omega)) ⟨(add_zero _).symm, Nat.zero_le _⟩]
  --> ⊢ scan (Swindow j 2) (fun j => path d (D j)) 0 ([], []) (0 % 16) = scan (Swindow j 2) (window j A) 0 ([], []) 0
  refine congrArg (scan _ · 0 _ 0) (funext fun i => ?_)
  --> i : ℕ  ⊢ path d (D i) = window j A i
  simp only [window, D, ite_and, apply_ite (path d), h, (@path_empty d 0).2 rfl]

theorem link_eq (d : Draw) (before : ℕ → ℕ) (h v j : ℕ) : block.Stape.Slink d before h v j =
    let F (i : ℕ) := if i < j then block.Stape.Slink d before h v i else 0
    if j = 0 then 2 * v else if F (j - 1) % 2 = 1 then F (j - 1) else 2 * before (F (j - 1) / 2 ^ 42) +
      if j % 4 = 0 ∧ 2 ^ 19 % j = 0 ∧ (h + 1) % j = 0 ∧ verdict d j F (Swindow j 0) (Swindow j 1) ≠ 0 then 1 else 0 := by
  kernel_trans block.Stape.Slink.eq_def d before h v j; kernel_rfl

theorem link_spec (C : Checked) (e : ∀ i ≤ A.length, (l :: A)[i]? = path d ((pop before)^[i] v / 2 ^ 20)) (ne : l ≠ [])
    (hc : (rule m).depth (l :: A) = c) (le : j ≤ Sspan (A.length + 1)) :
    block.Stape.Slink d before A.length v j = if 0 < c ∧ c ≤ j then 2 * (pop before)^[c] v + 1 else 2 * (pop before)^[j] v := by
  induction j using Nat.strong_induction_on with | _ j ih =>
  --> ih : ∀ m < j, m ≤ Sspan (List.length A + 1) → block.Stape.Slink d before (List.length A) v m = if 0 < c ∧ c ≤ m then 2 * (pop before)^[c] v + 1 else 2 * (pop before)^[m] v
  rewrite [link_eq]
  --> ⊢ (have F := fun i => if i < j then block.Stape.Slink d before (List.length A) v i else 0; if j = 0 then 2 * v else if F (j - 1) % 2 = 1 then F (j - 1) else 2 * before (F (j - 1) / 2 ^ 42) + if j % 4 = 0 ∧ 2 ^ 19 % j = 0 ∧ (List.length A + 1) % j = 0 ∧ verdict d j F (Swindow j 0) (Swindow j 1) ≠ 0 then 1 else 0) = …
  extract_lets F
  --> F : ℕ → ℕ  ⊢ (if j = 0 then 2 * v else …) = …
  obtain _ | j := j
  --> ih : ∀ m < 0, m ≤ Sspan (List.length A + 1) → block.Stape.Slink d before (List.length A) v m = if 0 < c ∧ c ≤ m then 2 * (pop before)^[c] v + 1 else 2 * (pop before)^[m] v
  --> le : 0 ≤ Sspan (List.length A + 1)
  --> ⊢ (if 0 = 0 then 2 * v else if F (0 - 1) % 2 = 1 then F (0 - 1) else 2 * before (F (0 - 1) / 2 ^ 42) + if 0 % 4 = 0 ∧ 2 ^ 19 % 0 = 0 ∧ (List.length A + 1) % 0 = 0 ∧ verdict d 0 F (Swindow 0 0) (Swindow 0 1) ≠ 0 then 1 else 0) = if 0 < c ∧ c ≤ 0 then 2 * (pop before)^[c] v + 1 else 2 * (pop before)^[0] v
  · rw [if_pos rfl, if_neg (by omega), Function.iterate_zero_apply]
  --> ih : ∀ m < j + 1, …;  le : j + 1 ≤ Sspan (List.length A + 1)
  --> ⊢ (if j + 1 = 0 then 2 * v else if F (j + 1 - 1) % 2 = 1 then F (j + 1 - 1) else 2 * before (F (j + 1 - 1) / 2 ^ 42) + if (j + 1) % 4 = 0 ∧ 2 ^ 19 % (j + 1) = 0 ∧ (List.length A + 1) % (j + 1) = 0 ∧ verdict d (j + 1) F (Swindow (j + 1) 0) (Swindow (j + 1) 1) ≠ 0 then 1 else 0) = if 0 < c ∧ c ≤ j + 1 then 2 * (pop before)^[c] v + 1 else 2 * (pop before)^[j + 1] v
  rewrite [if_neg j.succ_ne_zero, Nat.add_sub_cancel, show F j = _ from (if_pos (by omega)).trans (ih j (by omega) (by omega))]
  --> ⊢ (if (if 0 < c ∧ c ≤ j then 2 * (pop before)^[c] v + 1 else 2 * (pop before)^[j] v) % 2 = 1 then if 0 < c ∧ c ≤ j then 2 * (pop before)^[c] v + 1 else 2 * (pop before)^[j] v else 2 * before ((if 0 < c ∧ c ≤ j then 2 * (pop before)^[c] v + 1 else 2 * (pop before)^[j] v) / 2 ^ 42) + …) = …
  by_cases done : 0 < c ∧ c ≤ j
  --> done : 0 < c ∧ c ≤ j
  · rw [if_pos done, if_pos (by omega), if_pos (by omega)]
  --> done : ¬(0 < c ∧ c ≤ j)
  have test : (j + 1) % 4 = 0 ∧ 2 ^ 19 % (j + 1) = 0 ∧ (A.length + 1) % (j + 1) = 0 ∧ verdict d (j + 1) F (Swindow (j + 1) 0) (Swindow (j + 1) 1) ≠ 0 ↔
      (rule m).cut (l :: A).length (j + 1) ((l :: A).take (j + 1)) := by
    refine .trans (and_congr_right fun _ => and_congr_right fun _ => and_congr_right fun dvd => ?_)
      ((or_iff_right (by simp [ne])).trans (and_iff_right le)).symm
    --> x✝¹ : (j + 1) % 4 = 0;  x✝ : 2 ^ 19 % (j + 1) = 0;  dvd : (List.length A + 1) % (j + 1) = 0
    --> ⊢ … ↔ scan (Swindow (j + 1) 2) (window (j + 1) (List.take (j + 1) (l :: A))) 0 ([], []) 0 ≠ 0
    have := Nat.le_of_dvd (by omega) (Nat.dvd_of_mod_eq_zero dvd)
    --> this : j + 1 ≤ List.length A + 1
    refine (verdict_eq C fun i => ?_).congr_left.not
    --> i : ℕ  ⊢ path d (F i / 2 ^ 21) = (List.take (j + 1) (l :: A)).getD i []
    simp only [F, List.getD_eq_getElem?_getD, List.getElem?_take]
    --> ⊢ path d ((if i < j + 1 then block.Stape.Slink d before (List.length A) v i else 0) / 2 ^ 21) = (if i < j + 1 then (l :: A)[i]? else none).getD []
    split
    --> h✝ : i < j + 1
    --> ⊢ path d (block.Stape.Slink d before (List.length A) v i / 2 ^ 21) = (l :: A)[i]?.getD []
    · rw [ih i ‹_› (by omega), if_neg (by omega), e i (by omega)]; /-> ⊢ path d (2 * (pop before)^[i] v / 2 ^ 21) = (some (path d ((pop before)^[i] v / 2 ^ 20))).getD [] -/ exact congrArg _ (by omega)
    --> h✝ : ¬i < j + 1  ⊢ path d (0 / 2 ^ 21) = none.getD []
    · rfl
  rewrite [if_neg done, if_neg (by omega), show 2 * (pop before)^[j] v / 2 ^ 42 = (pop before)^[j] v / 2 ^ 41 by omega, ← pop.eq_1 before,
    ← Function.iterate_succ_apply' (pop before)]
  --> ⊢ (2 * (pop before)^[j.succ] v + …) = …
  obtain rfl | other := eq_or_ne c (j + 1)
  --> hc : (rule m).depth (l :: A) = j + 1
  --> ih : ∀ m < j + 1, m ≤ Sspan (List.length A + 1) → … = if 0 < j + 1 ∧ j + 1 ≤ m then 2 * (pop before)^[j + 1] v + 1 else 2 * (pop before)^[m] v
  --> done : ¬(0 < j + 1 ∧ j + 1 ≤ j)
  --> ⊢ … = if 0 < j + 1 ∧ j + 1 ≤ j + 1 then 2 * (pop before)^[j + 1] v + 1 else 2 * (pop before)^[j + 1] v
  · rw [if_pos (test.2 (hc ▸ Rule.depth_cut (by omega))), if_pos (by omega)]
  --> other : c ≠ j + 1
  · rw [if_neg fun h => by have := Rule.depth_le (test.1 h); omega, if_neg (by omega), add_zero]

theorem tape_eq (d : Draw) (m t : ℕ) : block.Stape d m t =
    let before (i : ℕ) := if i - 1 < t then block.Stape d m (i - 1) else 0
    let h := before t % 2 ^ 20
    let x := if t = 0 ∨ m ≤ h then 0 else Sleaf 127 d (Smood m h) t
    let w := block.Stape.Slink d before h (x * 2 ^ 20 + h + 1) (Sspan (h + 1))
    if x % 2 ^ 14 = 0 then before t else if w % 2 = 1 then w / 2 else x * 2 ^ 20 + h + 1 := by
  kernel_trans block.Stape.eq_def d m t; kernel_rfl

def fresh (d : Draw) (m t h : ℕ) : ℕ := if m ≤ h then 0 else Sleaf 127 d (Smood m h) t

def stack (d : Draw) (m : ℕ) : ℕ → Stack
  | 0 => []
  | t + 1 => (rule m).settle (path d (fresh d m (t + 1) (stack d m t).length) :: stack d m t)

theorem stack_fits (C : Checked) (m t : ℕ) : Fits {j | j / 2 ^ 22 ≤ t} (rule m).mass List.length (stack · m t) := by
  induction t with
  --> ⊢ Fits {j | j / 2 ^ 22 ≤ 0} (rule m).mass List.length fun x => stack x m 0
  | zero => exact .const (o := []) rfl (by simp)
  | succ t ih =>
    --> ih : Fits {j | j / 2 ^ 22 ≤ t} (rule m).mass List.length fun x => stack x m t
    --> ⊢ Fits {j | j / 2 ^ 22 ≤ t + 1} (rule m).mass List.length fun x => stack x m (t + 1)
    refine (Rule.step (J' := {j | j / 2 ^ 22 = t + 1}) (X := fun h d => path d (fresh d m (t + 1) h)) ih (fun h => ?_)
      (Set.disjoint_left.2 fun _ => by simp; omega)).congr (fun _ => by simp; omega) fun _ => rfl
    --> h : ℕ
    --> ⊢ Fits {j | j / 2 ^ 22 = t + 1} ((rule m).ν h) (fun x => x = []) fun d => path d (fresh d m (t + 1) h)
    unfold fresh
    --> ⊢ Fits {j | j / 2 ^ 22 = t + 1} ((rule m).ν h) (fun x => x = []) fun d => path d (if m ≤ h then 0 else Sleaf 127 d (Smood m h) (t + 1))
    split_ifs
    --> h✝ : m ≤ h  ⊢ Fits {j | j / 2 ^ 22 = t + 1} ((rule m).ν h) (fun x => x = []) fun d => path d 0
    exacts [(Fits.const (o := []) ((leaf.eq_1 ..).trans (if_pos rfl)) (by simp)).congr subset_rfl fun _ => rfl, (leaf_fits (n := 127) C (by decide)).congr (fun _ => And.left) fun _ => rfl]

theorem stack_holds (C : Checked) (hm : m ≤ 2 ^ 19) (d : Draw) (t : ℕ) : Holds d (block.Stape d m) t (block.Stape d m t) (stack d m t) := by
  have tape := tape_eq d m
  --> tape : ∀ (t : ℕ), block.Stape d m t = have before := fun i => if i - 1 < t then block.Stape d m (i - 1) else 0; have h := before t % 2 ^ 20; have x := if t = 0 ∨ m ≤ h then 0 else Sleaf 127 d (Smood m h) t; have w := block.Stape.Slink d before h (x * 2 ^ 20 + h + 1) (Sspan (h + 1)); if x % 2 ^ 14 = 0 then before t else if w % 2 = 1 then w / 2 else x * 2 ^ 20 + h + 1
  generalize block.Stape d m = T at *
  --> T : ℕ → ℕ;  tape : ∀ (t : ℕ), T t = have before := fun i => if i - 1 < t then T (i - 1) else 0; …
  --> ⊢ Holds d T t (T t) (stack d m t)
  induction t with
  --> ⊢ Holds d T 0 (T 0) (stack d m 0)
  | zero => rw [tape]; /-> ⊢ Holds d T 0 (have before := fun i => if i - 1 < 0 then T (i - 1) else 0; have h := before 0 % 2 ^ 20; have x := if 0 = 0 ∨ m ≤ h then 0 else Sleaf 127 d (Smood m h) 0; have w := block.Stape.Slink d before h (x * 2 ^ 20 + h + 1) (Sspan (h + 1)); if x % 2 ^ 14 = 0 then before 0 else if w % 2 = 1 then w / 2 else x * 2 ^ 20 + h + 1) (stack d m 0) -/ simp [stack, Holds]
  | succ t ih =>
    --> ih : Holds d T t (T t) (stack d m t)  ⊢ Holds d T (t + 1) (T (t + 1)) (stack d m (t + 1))
    have e := tape (t + 1)
    --> e : T (t + 1) = have before := fun i => if i - 1 < t + 1 then T (i - 1) else 0; have h := before (t + 1) % 2 ^ 20; have x := if t + 1 = 0 ∨ m ≤ h then 0 else Sleaf 127 d (Smood m h) (t + 1); have w := block.Stape.Slink d before h (x * 2 ^ 20 + h + 1) (Sspan (h + 1)); if x % 2 ^ 14 = 0 then before (t + 1) else if w % 2 = 1 then w / 2 else x * 2 ^ 20 + h + 1
    clear tape
    extract_lets before h x w at e
    --> before : ℕ → ℕ;  h x w : ℕ
    --> e : T (t + 1) = if x % 2 ^ 14 = 0 then before (t + 1) else if w % 2 = 1 then w / 2 else x * 2 ^ 20 + h + 1
    have past (p) (le : p ≤ t) : before (p + 1) = T p := if_pos (by omega)
    rewrite [stack]
    --> ⊢ Holds d T (t + 1) (T (t + 1)) ((rule m).settle (path d (fresh d m (t + 1) (List.length (stack d m t))) :: stack d m t))
    generalize stack d m t = A at *
    --> A : Stack;  ih : Holds d T t (T t) A
    --> ⊢ Holds d T (t + 1) (T (t + 1)) ((rule m).settle (path d (fresh d m (t + 1) (List.length A)) :: A))
    have height : h = A.length := (past t le_rfl ▸ ih.height : before _ % _ = _)
    rewrite [show fresh d m (t + 1) A.length = x by simp [fresh, x, height], Rule.settle]
    --> ⊢ Holds d T (t + 1) (T (t + 1)) (List.drop ((rule m).depth (path d x :: A)) (path d x :: A))
    by_cases empty : x % 2 ^ 14 = 0
    --> empty : x % 2 ^ 14 = 0
    · rewrite [e, if_pos empty, path_empty.2 empty, Rule.depth_empty, past t le_rfl]
      --> ⊢ Holds d T (t + 1) (T t) (List.drop 1 ([] :: A))
      exact ih.mono t.le_succ
    --> empty : ¬x % 2 ^ 14 = 0
    have new : h < m ∧ x / 2 ^ 21 = t + 1 := by
      have := @leaf_time 127 (t + 1) (Smood m h) d C (by decide)
      --> this : Sleaf 127 d (Smood m h) (t + 1) % 2 ^ 14 = 0 ∨ Sleaf 127 d (Smood m h) (t + 1) / 2 ^ 21 = t + 1
      unfold x at empty ⊢
      --> empty : ¬(if t + 1 = 0 ∨ m ≤ h then 0 else Sleaf 127 d (Smood m h) (t + 1)) % 2 ^ 14 = 0
      --> ⊢ h < m ∧ (if t + 1 = 0 ∨ m ≤ h then 0 else Sleaf 127 d (Smood m h) (t + 1)) / 2 ^ 21 = t + 1
      split_ifs at empty ⊢ <;> omega
    unfold w at e
    --> e : T (t + 1) = if x % 2 ^ 14 = 0 then before (t + 1) else if block.Stape.Slink d before h (x * 2 ^ 20 + h + 1) (Sspan (h + 1)) % 2 = 1 then block.Stape.Slink d before h (x * 2 ^ 20 + h + 1) (Sspan (h + 1)) / 2 else x * 2 ^ 20 + h + 1
    clear w
    clear_value x h before
    subst height
    --> e : T (t + 1) = if x % 2 ^ 14 = 0 then before (t + 1) else if block.Stape.Slink d before (List.length A) (x * 2 ^ 20 + List.length A + 1) (Sspan (List.length A + 1)) % 2 = 1 then block.Stape.Slink d before (List.length A) (x * 2 ^ 20 + List.length A + 1) (Sspan (List.length A + 1)) / 2 else x * 2 ^ 20 + List.length A + 1
    --> new : List.length A < m ∧ x / 2 ^ 21 = t + 1
    generalize hv : x * 2 ^ 20 + A.length + 1 = v at e
    --> v : ℕ;  hv : x * 2 ^ 20 + List.length A + 1 = v
    --> e : T (t + 1) = if x % 2 ^ 14 = 0 then before (t + 1) else if block.Stape.Slink d before (List.length A) v (Sspan (List.length A + 1)) % 2 = 1 then block.Stape.Slink d before (List.length A) v (Sspan (List.length A + 1)) / 2 else v
    obtain rfl : v / 2 ^ 20 = x := by omega
    --> ⊢ Holds d T (t + 1) (T (t + 1)) (List.drop ((rule m).depth (path d (v / 2 ^ 20) :: A)) (path d (v / 2 ^ 20) :: A))
    have ne := mt (@path_empty d _).1 empty
    --> ne : ¬path d (v / 2 ^ 20) = []
    have pops {j} := Holds.pops (j := j) (v := v) past (by rw [pop, show v / 2 ^ 41 = t + 1 by omega, past t le_rfl]; /-> j : ℕ  ⊢ Holds ?m.415 T t (T t) ?m.416 -/ exact ih)
    --> pops : ∀ {j : ℕ}, j ≤ List.length A → (path d (v / 2 ^ 20) :: A)[j]? = some (path d ((pop before)^[j] v / 2 ^ 20)) ∧ Holds d T t ((pop before)^[j + 1] v) (List.drop j A)
    rcases hc : (rule m).depth (path d (v / 2 ^ 20) :: A) with _ | c <;>
      rewrite [if_neg empty, link_spec C (fun _ le => (pops le).1) ne hc le_rfl] at e
    --> e : T (t + 1) = if (if 0 < 0 ∧ 0 ≤ Sspan (List.length A + 1) then 2 * (pop before)^[0] v + 1 else 2 * (pop before)^[Sspan (List.length A + 1)] v) % 2 = 1 then (if 0 < 0 ∧ 0 ≤ Sspan (List.length A + 1) then 2 * (pop before)^[0] v + 1 else 2 * (pop before)^[Sspan (List.length A + 1)] v) / 2 else v
    --> hc : (rule m).depth (path d (v / 2 ^ 20) :: A) = 0
    --> ⊢ Holds d T (t + 1) (T (t + 1)) (List.drop 0 (path d (v / 2 ^ 20) :: A))
    · replace e : T (t + 1) = v := e.trans (if_neg (by simp))
      rewrite [e]
      --> ⊢ Holds d T (t + 1) v (List.drop 0 (path d (v / 2 ^ 20) :: A))
      exact ⟨by omega, rfl, ne, t, by omega, by omega, e, ih⟩
    --> c : ℕ
    --> e : T (t + 1) = if (if 0 < c + 1 ∧ c + 1 ≤ Sspan (List.length A + 1) then 2 * (pop before)^[c + 1] v + 1 else 2 * (pop before)^[Sspan (List.length A + 1)] v) % 2 = 1 then (if 0 < c + 1 ∧ c + 1 ≤ Sspan (List.length A + 1) then 2 * (pop before)^[c + 1] v + 1 else 2 * (pop before)^[Sspan (List.length A + 1)] v) / 2 else v
    --> hc : (rule m).depth (path d (v / 2 ^ 20) :: A) = c + 1
    --> ⊢ Holds d T (t + 1) (T (t + 1)) (List.drop (c + 1) (path d (v / 2 ^ 20) :: A))
    have cut := Rule.depth_cut (c.succ_pos.trans_eq hc.symm)
    --> cut : (rule m).cut (path d (v / 2 ^ 20) :: A).length ((rule m).depth (path d (v / 2 ^ 20) :: A)) (List.take ((rule m).depth (path d (v / 2 ^ 20) :: A)) (path d (v / 2 ^ 20) :: A))
    rewrite [hc, List.length_cons] at cut
    --> cut : (rule m).cut (List.length A + 1) (c + 1) (List.take (c + 1) (path d (v / 2 ^ 20) :: A))
    have := (cut.resolve_left (by simp [ne])).1
    --> this : c + 1 ≤ Sspan (List.length A + 1)
    rewrite [show T (t + 1) = (pop before)^[c + 1] v by split_ifs at e <;> omega]
    --> ⊢ Holds d T (t + 1) ((pop before)^[c + 1] v) (List.drop (c + 1) (path d (v / 2 ^ 20) :: A))
    exact (pops (Nat.le_of_succ_le_succ (Nat.le_of_dvd (Nat.succ_pos _) ((rule m).size cut).choose_spec.2))).2.mono t.le_succ

section
variable (C : Checked) {L I Y : ℕ → ℕ} (list : ∀ j, L (j + 1) = T (L j / 2 ^ 21 - 1) / 2 ^ 20)
  (index : ∀ t, I (t + 1) = if I t + 1 < T (I t / 2 ^ 21) / 2 ^ 20 then I t + 1 else T (I t / 2 ^ 21 - 1) / 2 ^ 34 * 2 ^ 14)
  (edge : ∀ t, Y t = Sadvance d (I t) (if t = 0 ∨ I t % 2 ^ 14 = 0 then 0 else Y (t - 1)))
include C index edge

theorem replay (e : T (v / 2 ^ 41) = v) (start : I n = v / 2 ^ 34 * 2 ^ 14) (lt : t < v / 2 ^ 20 % 2 ^ 14) :
    I (n + t) = v / 2 ^ 34 * 2 ^ 14 + t ∧ Edge d (v / 2 ^ 34) (t + 1) (Y (n + t)) ∧ Y (n + t) % 16 = act d (v / 2 ^ 34) t := by
  induction t with
  | zero =>
    --> lt : 0 < v / 2 ^ 20 % 2 ^ 14
    --> ⊢ I (n + 0) = v / 2 ^ 34 * 2 ^ 14 + 0 ∧ Edge d (v / 2 ^ 34) (0 + 1) (Y (n + 0)) ∧ Y (n + 0) % 16 = act d (v / 2 ^ 34) 0
    rewrite [← add_zero n, ← add_zero (_ * _)] at start
    --> start : I (n + 0) = v / 2 ^ 34 * 2 ^ 14 + 0
    rewrite [edge, if_pos (by omega), start]
    --> ⊢ v / 2 ^ 34 * 2 ^ 14 + 0 = v / 2 ^ 34 * 2 ^ 14 + 0 ∧ Edge d (v / 2 ^ 34) (0 + 1) (Sadvance d (v / 2 ^ 34 * 2 ^ 14 + 0) 0) ∧ Sadvance d (v / 2 ^ 34 * 2 ^ 14 + 0) 0 % 16 = act d (v / 2 ^ 34) 0
    exact ⟨rfl, (Edge.start (by simp)).step C⟩
  | succ t ih =>
    --> ih : t < v / 2 ^ 20 % 2 ^ 14 → I (n + t) = v / 2 ^ 34 * 2 ^ 14 + t ∧ Edge d (v / 2 ^ 34) (t + 1) (Y (n + t)) ∧ Y (n + t) % 16 = act d (v / 2 ^ 34) t
    --> lt : t + 1 < v / 2 ^ 20 % 2 ^ 14
    --> ⊢ I (n + (t + 1)) = v / 2 ^ 34 * 2 ^ 14 + (t + 1) ∧ Edge d (v / 2 ^ 34) (t + 1 + 1) (Y (n + (t + 1))) ∧ Y (n + (t + 1)) % 16 = act d (v / 2 ^ 34) (t + 1)
    obtain ⟨i, y, -⟩ := ih (by omega)
    --> i : I (n + t) = v / 2 ^ 34 * 2 ^ 14 + t;  y : Edge d (v / 2 ^ 34) (t + 1) (Y (n + t))
    have : I (n + t + 1) = v / 2 ^ 34 * 2 ^ 14 + (t + 1) := by
      rw [index, show I (n + t) / 2 ^ 21 = v / 2 ^ 41 by omega, e, if_pos (by omega), i, add_assoc]
    rewrite [← add_assoc, edge, if_neg (by omega), this, Nat.add_sub_cancel]
    --> ⊢ v / 2 ^ 34 * 2 ^ 14 + (t + 1) = v / 2 ^ 34 * 2 ^ 14 + (t + 1) ∧ Edge d (v / 2 ^ 34) (t + 1 + 1) (Sadvance d (v / 2 ^ 34 * 2 ^ 14 + (t + 1)) (Y (n + t))) ∧ Sadvance d (v / 2 ^ 34 * 2 ^ 14 + (t + 1)) (Y (n + t)) % 16 = act d (v / 2 ^ 34) (t + 1)
    exact ⟨rfl, y.step C⟩

include list in
theorem Holds.output (h : Holds d T t v A) (first : L j = v / 2 ^ 20) (start : I n = v / 2 ^ 34 * 2 ^ 14) :
    ∑ i ∈ range A.length, L (j + i) % 2 ^ 14 = A.flatten.length ∧ (List.range A.flatten.length).map (fun t => Y (n + t) % 16) = A.flatten := by
  induction A generalizing t v j n with
  --> h : Holds d T t v []
  --> ⊢ ∑ i ∈ range [].length, L (j + i) % 2 ^ 14 = [].flatten.length ∧ List.map (fun t => Y (n + t) % 16) (List.range [].flatten.length) = [].flatten
  | nil => exact ⟨rfl, rfl⟩
  | cons l A ih =>
    --> l : List ℕ;  A : List (List ℕ)
    --> ih : ∀ {n t v j : ℕ}, Holds d T t v A → L j = v / 2 ^ 20 → I n = v / 2 ^ 34 * 2 ^ 14 → ∑ i ∈ range A.length, L (j + i) % 2 ^ 14 = A.flatten.length ∧ List.map (fun t => Y (n + t) % 16) (List.range A.flatten.length) = A.flatten
    --> h : Holds d T t v (l :: A)
    --> ⊢ ∑ i ∈ range (l :: A).length, L (j + i) % 2 ^ 14 = (l :: A).flatten.length ∧ List.map (fun t => Y (n + t) % 16) (List.range (l :: A).flatten.length) = (l :: A).flatten
    obtain ⟨-, rfl, ne, p, -, time, e, h⟩ := h
    --> ne : path d (v / 2 ^ 20) ≠ [];  p : ℕ;  time : v / 2 ^ 41 = p + 1;  e : T (p + 1) = v
    --> h : Holds d T p (T p) A
    --> ⊢ ∑ i ∈ range (path d (v / 2 ^ 20) :: A).length, L (j + i) % 2 ^ 14 = (path d (v / 2 ^ 20) :: A).flatten.length ∧ List.map (fun t => Y (n + t) % 16) (List.range (path d (v / 2 ^ 20) :: A).flatten.length) = (path d (v / 2 ^ 20) :: A).flatten
    obtain ⟨k, hk⟩ := Nat.exists_eq_add_one_of_ne_zero (mt path_empty.2 ne)
    --> k : ℕ;  hk : v / 2 ^ 20 % 2 ^ 14 = k + 1
    have inner (t) := replay (t := t) C index edge (time ▸ e) start
    --> inner : ∀ t < v / 2 ^ 20 % 2 ^ 14, I (n + t) = v / 2 ^ 34 * 2 ^ 14 + t ∧ Edge d (v / 2 ^ 34) (t + 1) (Y (n + t)) ∧ Y (n + t) % 16 = act d (v / 2 ^ 34) t
    have last := (inner k (by omega)).1
    --> last : I (n + k) = v / 2 ^ 34 * 2 ^ 14 + k
    obtain ⟨sum, rest⟩ := ih (j := j + 1) (n := n + k + 1) h (by rw [list, show L j / 2 ^ 21 - 1 = p by omega])
      (by rw [index, show I (n + k) / 2 ^ 21 = p + 1 by omega, e, if_neg (by omega), Nat.add_sub_cancel])
    --> sum : ∑ i ∈ range A.length, L (j + 1 + i) % 2 ^ 14 = A.flatten.length
    --> rest : List.map (fun t => Y (n + k + 1 + t) % 16) (List.range A.flatten.length) = A.flatten
    rewrite [List.flatten_cons, List.length_append, length_path, List.length_cons, sum_range_succ', List.range_add, List.map_append, List.map_map]
    --> ⊢ ∑ k ∈ range A.length, L (j + (k + 1)) % 2 ^ 14 + L (j + 0) % 2 ^ 14 = v / 2 ^ 20 % 2 ^ 14 + A.flatten.length ∧ List.map (fun t => Y (n + t) % 16) (List.range (v / 2 ^ 20 % 2 ^ 14)) ++ List.map ((fun t => Y (n + t) % 16) ∘ fun x => v / 2 ^ 20 % 2 ^ 14 + x) (List.range A.flatten.length) = path d (v / 2 ^ 20) ++ A.flatten
    refine ⟨by rw [← sum, add_zero, first, add_comm]; simp only [add_assoc, add_comm 1], congrArg₂ _ ?_ (by simpa only [hk, Function.comp_def, add_assoc] using rest)⟩
    --> ⊢ List.map (fun t => Y (n + t) % 16) (List.range (v / 2 ^ 20 % 2 ^ 14)) = path d (v / 2 ^ 20)
    rewrite [path, reverse_walk, Nat.div_div_eq_div_mul, ← pow_add]
    --> ⊢ … = List.map (act d (v / 2 ^ (20 + 14))) (List.range (v / 2 ^ 20 % 2 ^ 14))
    exact List.map_congr_left fun t ht => (inner t (List.mem_range.1 ht)).2.2

end

def steps := inner% block steps d n
def tie := inner% block tie d n

theorem sample {U : ℝ} (hU : ¬Upper U) (low : Slow = Real.exp (-U / 2) / 3) (C : Checked) (n : ℕ) :
    Kraft.Sample Shigh fun d => (List.range (steps d n)).map (tie d n) := by
  obtain ⟨m, last, hm, e⟩ : ∃ m last, m = min (2 ^ n) (2 ^ 19) ∧ ∀ d, tie d n = (block.Sedge d m last · % 16) ∧
      steps d n = if block.Stape d m last % 2 ^ 20 = m then ∑ j ∈ range m, block.Slist d m last j % 2 ^ 14 else 0 :=
    ⟨_, (inner% block Slast n) n, rfl, fun _ => ⟨by kernel_rfl, by kernel_rfl⟩⟩
  refine (congrArg _ (funext fun d => ?_)).mpr (Rule.sample (m := m) (fun _ => leaf_code C _) hU low (by simp [hm]) (stack_fits C m last))
  --> d : Draw  ⊢ … = if List.length (stack d m last) = m then List.flatten (stack d m last) else []
  have h := stack_holds C (hm ▸ min_le_right ..  : m ≤ _) d last
  --> h : Holds d (block.Stape d m) last (block.Stape d m last) (stack d m last)
  have zero : block.Stape d m 0 = 0 := by rw [tape_eq]; /-> ⊢ (have before := fun i => if i - 1 < 0 then block.Stape d m (i - 1) else 0; have h := before 0 % 2 ^ 20; have x := if 0 = 0 ∨ m ≤ h then 0 else Sleaf 127 d (Smood m h) 0; have w := block.Stape.Slink d before h (x * 2 ^ 20 + h + 1) (Sspan (h + 1)); if x % 2 ^ 14 = 0 then before 0 else if w % 2 = 1 then w / 2 else x * 2 ^ 20 + h + 1) = 0 -/ simp
  have list (j) : block.Slist d m last j = block.Stape d m (if j = 0 then last else block.Slist d m last (j - 1) / 2 ^ 21 - 1) / 2 ^ 20 := by
    kernel_trans block.Slist.eq_def d m last j; /-> ⊢ block.Stape d m (if j = 0 then last else block.Slist d m last (j - 1) / 2097152 - 1) / 1048576 = … -/ kernel_rfl
  have index (t) : block.Sindex d m last t = let i := if t = 0 then 0 else block.Sindex d m last (t - 1)
      if i + 1 < block.Stape d m (i / 2 ^ 21) / 2 ^ 20 then i + 1 else block.Stape d m (if t = 0 then last else i / 2 ^ 21 - 1) / 2 ^ 34 * 2 ^ 14 := by
    kernel_trans block.Sindex.eq_def d m last t; /-> ⊢ (have Si := …; if Si + 1 < block.Stape d m (Si / 2097152) / 1048576 then Si + 1 else block.Stape d m (if t = 0 then last else Si / 2097152 - 1) / 17179869184 * 16384) = let i := if t = 0 then 0 else block.Sindex d m last (t - 1); … -/ kernel_rfl
  obtain ⟨sum, out⟩ := h.output (L := block.Slist d m last) (I := block.Sindex d m last) (Y := block.Sedge d m last) (j := 0) (n := 0) C
    (fun j => by rw [list]; simp) (fun t => by rw [index]; simp) (fun t => by kernel_trans block.Sedge.eq_def d m last t; /-> t : ℕ  ⊢ (have Si := block.Sindex d m last t; Sadvance d Si (if t = 0 ∨ Si % 16384 = 0 then 0 else block.Sedge d m last (t - 1))) = Sadvance d (block.Sindex d m last t) (if t = 0 ∨ block.Sindex d m last t % 2 ^ 14 = 0 then 0 else block.Sedge d m last (t - 1)) -/ kernel_rfl)
    (by rw [list]; simp) (by rw [index]; /-> ⊢ (let i := if 0 = 0 then 0 else block.Sindex d m last (0 - 1); if i + 1 < block.Stape d m (i / 2 ^ 21) / 2 ^ 20 then i + 1 else block.Stape d m (if 0 = 0 then last else i / 2 ^ 21 - 1) / 2 ^ 34 * 2 ^ 14) = block.Stape d m last / 2 ^ 34 * 2 ^ 14 -/ simp [zero])
  --> sum : ∑ i ∈ range (List.length (stack d m last)), block.Slist d m last (0 + i) % 2 ^ 14 = (List.flatten (stack d m last)).length
  --> out : List.map (fun t => block.Sedge d m last (0 + t) % 16) (List.range (List.flatten (stack d m last)).length) = List.flatten (stack d m last)
  rewrite [(e d).1, (e d).2, h.height]
  --> ⊢ List.map (fun x => block.Sedge d m last x % 16) (List.range (if List.length (stack d m last) = m then ∑ j ∈ range m, block.Slist d m last j % 2 ^ 14 else 0)) = …
  simp only [zero_add] at sum out
  --> sum : ∑ x ∈ …, block.Slist d m last x % 2 ^ 14 = …
  --> out : List.map (fun t => block.Sedge d m last t % 16) … = List.flatten (stack d m last)
  split_ifs with full
  --> full : List.length (stack d m last) = m
  --> ⊢ List.map … (List.range (∑ j ∈ range m, block.Slist d m last j % 2 ^ 14)) = List.flatten (stack d m last)
  · rewrite [full] at sum; /-> sum : ∑ x ∈ range m, block.Slist d m last x % 2 ^ 14 = (List.flatten (stack d m last)).length -/ exact sum ▸ out
  --> full : ¬List.length (stack d m last) = m
  --> ⊢ List.map (fun x => block.Sedge d m last x % 16) (List.range 0) = []
  · rfl

end
end Exact

end

section -- Common.Tail


namespace Bits
open Lean Meta Elab Tactic

partial def lastCall (values : Array Expr) : Expr → MetaM Expr
  | .letE _ _ v b _ => lastCall (values.push (v.instantiateRev values)) b
  | .mdata _ e => lastCall values e
  | e => do
    let e := e.instantiateRev values
    if e.isHeadBetaTarget false then return ← lastCall #[] e.headBeta
    let some body ← delta? e (·.toString.contains "_part") | return e
    lastCall #[] body

partial def witnesses (goal : Expr) (count := 0) : MetaM (List Expr) := do
  if let some (_, p) := goal.app2? ``Exists then
    return ← lambdaTelescope p fun _ body => witnesses body (count + 1)
  forallTelescope goal fun _ e => do
    let some body ← delta? (e.getArg! 1) | throwError "not a definition"
    return (← lastCall #[] body).getAppArgs.toList.rtake count

def introduce (goal : Expr) : List Expr → MetaM Expr
  | w :: rest => return mkApp4 (.const ``Exists.intro [1]) Nat.mkType goal.appArg! w (← introduce (goal.appArg!.beta #[w]) rest)
  | [] => forallTelescope goal fun xs e => mkLambdaFVars xs (mkApp2 (.const ``Eq.refl [1]) Nat.mkType (e.getArg! 1))

/-- Proves `∃ q₀ q₁ …, ∀ u …, f u … s … = g u … q₀ q₁ …` if `f` is a list of assignments that don't read `u`, then a call of `g` or of a similar `f_partN`. -/
elab "exists_rfl" : tactic => liftMetaFinishingTactic fun g => do
  let goal := (← instantiateMVars (← g.getType)).cleanupAnnotations
  g.assign (← introduce goal (← witnesses goal))

end Bits

end

section -- Generated.Upper.Main



-- Generated by lean/Kraft/gen.py.
namespace Kraft
open Numerics Prob Chance Finset
noncomputable section

theorem choose_eq (q0 q1 q2 q3 q4 q5 q6 q7 q8 c c0 c1 c2 c3 c4 c5 c6 c7 c8 u : ℕ) (d : Draw) : Kchoose u d q0 q1 q2 q3 q4 q5 q6 q7 q8 c c0 c1 c2 c3 c4 c5 c6 c7 c8 = answer (c % 268435456)
    [(1, c0 % 268435456), (2, c1 % 268435456), (3, c2 % 268435456), (4, c3 % 268435456), (8, c4 % 268435456), (12, c5 % 268435456), (5, c6 % 268435456), (10, c7 % 268435456), (15, c8 % 268435456)]
    [(1, q0 % 268435456 - c0 % 268435456), (2, q1 % 268435456 - c1 % 268435456), (3, q2 % 268435456 - c2 % 268435456), (4, q3 % 268435456 - c3 % 268435456), (8, q4 % 268435456 - c4 % 268435456), (12, q5 % 268435456 - c5 % 268435456), (5, q6 % 268435456 - c6 % 268435456), (10, q7 % 268435456 - c7 % 268435456), (15, q8 % 268435456 - c8 % 268435456)] u d := by
  simp only [E.Kchoose, E.Kback, E.Kselect, answer, back, lookup, select, mass, List.map, List.sum_eq_foldl, List.foldl, zero_add]

theorem cheap_eq (flags ah al ag bh bl bg : ℕ) : ∃ c c0 c1 c2 c3 c4 c5 c6 c7 c8, ∀ u d q0 q1 q2 q3 q4 q5 q6 q7 q8,
    cheap u d flags ah al ag bh bl bg q0 q1 q2 q3 q4 q5 q6 q7 q8 = Kchoose u d q0 q1 q2 q3 q4 q5 q6 q7 q8 c c0 c1 c2 c3 c4 c5 c6 c7 c8 := by
  exists_rfl

theorem policy_eq (ah al ag bh bl bg : ℕ) : ∃ q0 q1 q2 q3 q4 q5 q6 q7 q8, ∀ u d flags,
    policy u d flags ah al ag bh bl bg = cheap u d flags ah al ag bh bl bg q0 q1 q2 q3 q4 q5 q6 q7 q8 := by
  exists_rfl

attribute [local irreducible] Numerics.policy Numerics.cheap

def ratio := inner% block Kratio steps tie
def offsets := inner% ratio Koffsets
def derived := inner% block.KB.eq_def Kderived Koffsets Ki Kpast
def leak := inner% ratio Kleak Ksteps Kown Kend Kold
def decoded := inner% ratio Kdecoded Kwords Kcode Kread
def newer := inner% ratio Kend1 Ksteps Kown Ksize Kforced
def older := inner% ratio Kold1 Ksteps Kown Ksize Kforced
def alive := inner% ratio Kalive Kwords Ktrace
def xs := inner% ratio Kxs Ksteps Kown
def ys := inner% ratio Kys Ksteps Kown
def word := inner% ratio Kword Kforced

variable (sorted : ∀ u < 1048575, Kbelow 20 0 (Ksegment u) ≤ u ∧ u < Kbelow 20 0 (Ksegment u + 1))

def coder : Coder where
  policy flags s u d := Kpolicy u d flags (s 5) (s 4) (s 3) (s 2) (s 1) (s 0)
  next := advance Kcross Kholes
  walk d n u f w s := Kwalk n d u f w (s 5) (s 4) (s 3) (s 2) (s 1) (s 0)
  score d n r t f b s := Kscore n d r t f b (s 5) (s 4) (s 3) (s 2) (s 1) (s 0)
  table d := block.KB d offsets
  derived i s := derived offsets i fun _ _ _ _ _ _ _ _ _ _ _ _ _ _ _ _ _ _ _ _ _ _ _ _ _ _ _ _ _ _ _ _ _ _ _ _ _ _ _ _ _ _ _ _ _ _ _ _ _ _ _ _ _ _ _ _ _ _ _ _ _ _ _ _ _ _ _ _ _ _ n => if n < i then s (i - 1 - n) else 0
  decoded W code := decoded W code fun _ _ _ _ _ _ _ _ _ _ _ _ _ _ _ _ _ _ _ _ _ _ _ _ _ _ _ _ _ _ _ _ _ _ _ _ _ _ _ _ _ _ _ _ _ _ _ _ _ _ _ _ _ _ _ _ _ _ _ _ _ _ _ _ _ _ _ _ _ _ => code
  scored := block.KS
  sure := Klabelled
  warm W := Klabelled W - 64
  trace := block.KE
  segment := Ksegment
  segments := 1048575
  copies := Kcopies
  count f c := f (8 * c + 0) * f (8 * c + 1) * f (8 * c + 2) * f (8 * c + 3) * f (8 * c + 4) * f (8 * c + 5) * f (8 * c + 6) * f (8 * c + 7)
  leak; newer; older; alive; xs; ys; word
  honest a := (card_le_card (by grind)).trans (Nat.card_Ico (Kbelow 20 0 a) (Kbelow 20 0 (a + 1))).le
  word_eq := by simp [word, sum_range_succ]
  count_eq := by simp [prod_range_succ]
  pos := by decide
  policy_eq flags s := by
    --> ⊢ ∃ c x y, (fun u d => Kpolicy u d flags (s 5) (s 4) (s 3) (s 2) (s 1) (s 0)) = answer c x y
    obtain ⟨c, c0, c1, c2, c3, c4, c5, c6, c7, c8, hc⟩ := cheap_eq flags (s 5) (s 3) (s 1) (s 4) (s 2) (s 0)
    --> c c0 c1 c2 c3 c4 c5 c6 c7 c8 : ℕ
    --> hc : ∀ (u : ℕ) (d : Draw) (q0 q1 q2 q3 q4 q5 q6 q7 q8 : ℕ), cheap u d flags (s 5) (s 3) (s 1) (s 4) (s 2) (s 0) q0 q1 q2 q3 q4 q5 q6 q7 q8 = Kchoose u d q0 q1 q2 q3 q4 q5 q6 q7 q8 c c0 c1 c2 c3 c4 c5 c6 c7 c8
    obtain ⟨q0, q1, q2, q3, q4, q5, q6, q7, q8, hq⟩ := policy_eq (s 5) (s 3) (s 1) (s 4) (s 2) (s 0)
    --> q0 q1 q2 q3 q4 q5 q6 q7 q8 : ℕ
    --> hq : ∀ (u : ℕ) (d : Draw) (flags : ℕ), policy u d flags (s 5) (s 3) (s 1) (s 4) (s 2) (s 0) = cheap u d flags (s 5) (s 3) (s 1) (s 4) (s 2) (s 0) q0 q1 q2 q3 q4 q5 q6 q7 q8
    simp only [E.Kpolicy, hq, hc, choose_eq, answer_lazy]
    split_ifs <;> exact ⟨_, _, _, rfl⟩
  walk_eq d n u f w s := by
    --> ⊢ Kwalk n d u f w (s 5) (s 4) (s 3) (s 2) (s 1) (s 0) = if n = 0 then w else let a := (if f = 0 then Kpolicy (32 * u) d 0 (s 5) (s 4) (s 3) (s 2) (s 1) (s 0) else f) % 16; Kwalk (n - 1) d (u + 1) (f / 16) (w / 16 + a * 1152921504606846976) (advance Kcross Kholes a s 5) (advance Kcross Kholes a s 4) (advance Kcross Kholes a s 3) (advance Kcross Kholes a s 2) (advance Kcross Kholes a s 1) (advance Kcross Kholes a s 0)
    kernel_trans E.Kwalk n d u f w (s 5) (s 4) (s 3) (s 2) (s 1) (s 0)
    simp only [advance, List.getD_cons_succ, List.getD_cons_zero]
  score_eq d n r t f b s := by
    kernel_trans E.Kscore n d r t f b (s 5) (s 4) (s 3) (s 2) (s 1) (s 0)
    simp only [advance, List.getD_cons_succ, List.getD_cons_zero, E.Ktimes, times]
  scored_eq := block.KS.eq_def
  table_eq d o F i := by
    have e (T n) : (if n < i then past T i (i - 1 - n) else 0) = if n < i ∨ n < i ∨ n < i ∨ n < i then T n else 0 := by grind [past]
    simp only [e]
    kernel_trans block.KB.eq_def d offsets o F i; kernel_rfl
  trace_eq e back i := by
    --> ⊢ block.KE e back i = pick (back (if i = 0 then 0 else block.KE e back (i - 1))) (randint e (i + 2) 100)
    have (v u : ℕ) : pick v u = Kpick (if v % 128 < 100 then u else 0) v := (E.Kpick ..).symm
    rw [this]; /-> ⊢ block.KE e back i = Kpick (if back … % 128 < 100 then randint e (i + 2) 100 else 0) (back (if i = 0 then 0 else block.KE e back (i - 1))) -/ exact block.KE.eq_def e back i

include sorted in
theorem block_fair (hb : ¬Upper 1.0176962092) (checked : Exact.Checked) (n : ℕ) :
    Fair fun d => block (part (part d 0) 0) (part d 0) (randint d 1 1009) n := by
  refine (coder sorted |>.rehearsed Exact.high_pos (Exact.sample hb rfl checked n) (ratio := ratio) (fun _ _ _ _ _ _ => ?_)
    (Klength n) 200 25 8 1009 fun g => Kwinner (g ⟨0, by omega⟩) (g ⟨1, by omega⟩) (g ⟨2, by omega⟩) (g ⟨3, by omega⟩) (g ⟨4, by omega⟩) (g ⟨5, by omega⟩) (g ⟨6, by omega⟩) (g ⟨7, by omega⟩)).congr fun d => by kernel_rfl
  --> x✝⁴ : Table;  x✝¹ x✝ : Draw
  --> ⊢ ratio x✝⁵ x✝⁴ x✝³ x✝² x✝¹ x✝ = (coder sorted).block x✝² Shigh (x✝⁵ - x✝³) (fun t => if t < x✝⁵ - x✝³ then x✝⁴ (x✝³ + t) else 0) x✝¹ x✝
  unfold Coder.block Coder.ratio Model.run
  rewrite [show unpack = Kreal by ext; /-> ⊢ unpack x✝ = Kreal x✝ -/ simp only [unpack, E.Kreal, E.Kunit]]
  kernel_rfl

theorem not_facts (hb : ¬Upper 1.0176962092) : ¬Facts := fun ⟨f, sorted, likely, _⟩ => by
  --> ⊢ False
  refine likely.not_ge (game (bet := Kbet) (fun n => ?_) (plan <| Kcell ·) E.Kplay _)
  --> n : ℕ  ⊢ Fair fun x => Kbet x n
  simp only [E.Kbet]
  --> ⊢ Fair fun x => if n = 0 then 1 else 1 + min 1 (max 0 0.999) * (block (part (part x 0) 0) (part x 0) (randint x 1 1009) n - 1)
  split
  --> h✝ : n = 0  ⊢ Fair fun x => 1
  exacts [⟨.const 1, by simp, by simp⟩, (block_fair sorted hb ⟨f.1, f.2.1, f.2.2⟩ n).mix (by simp) (by simp)]

end
end Kraft

theorem main : Facts → Upper (1.0176962092) := not_imp_not.1 Kraft.not_facts

end
```
